# Inverse correlation length of an Ising paramagnet in three dimensions: bounds proved in Lean

## Problem

Spins ±1 on the cubic lattice have weight exp((3/20) Σ σ(x) σ(y)), summed over the bonds, which is above the critical temperature. Let G(r) be the mean of σ(0,0,0) σ(r,0,0) on the infinite lattice. The number is the inverse correlation length along an axis: the limit of −log G(r) / r, which is also its infimum.

## Result

The exact value is between 1.167859722012582000237 and 1.167859722012582910573. The gap is 7.8e-16 of its size. This result is probabilistic: some of the numerical facts use random numbers, and the proof shows that the chance of a false bound passing is at most 10⁻⁹.

## The claim in Lean 4

```lean
import Mathlib

namespace Problem

noncomputable section

abbrev Site := Fin 3 → ℤ

def box (n : ℕ) : Finset Site := Fintype.piFinset fun _ => Finset.Icc (-(n : ℤ)) n

/-- A configuration is given by its set `S` of minus spins. Spins outside `box n` count as 0, so the
boundary is free. -/
def spin (n : ℕ) (S : Finset Site) (x : Site) : ℝ :=
  if x ∈ box n then (if x ∈ S then -1 else 1) else 0

def weight (n : ℕ) (S : Finset Site) : ℝ :=
  Real.exp (3 / 20 * ∑ x ∈ box n, ∑ i : Fin 3, spin n S x * spin n S (x + Pi.single i 1))

def boxCorrelation (n : ℕ) (x : Site) : ℝ :=
  (∑ S ∈ (box n).powerset, spin n S 0 * spin n S x * weight n S)
    / ∑ S ∈ (box n).powerset, weight n S

/-- Correlations increase with the box, so their supremum is their limit. -/
def correlation (r : ℕ) : ℝ := ⨆ n : ℕ, boxCorrelation n (Pi.single 0 (r : ℤ))

end

end Problem

noncomputable def value : ℝ :=
  ⨅ r : ℕ, -Real.log (Problem.correlation (r + 1)) / ((r : ℝ) + 1)

def Lower (b : ℝ) : Prop := b ≤ value

def Upper (b : ℝ) : Prop := value ≤ b
```

## Numerical facts for the lower bound

The proof assumes some finite numerical facts, as the proposition `Facts`, with their definitions in the namespace `Numerics`. They were checked in ball arithmetic by a generated program, which isn't shown.

Some assertions are random. `Passes d` says that those hold for a draw `d` of independent uniform numbers, whose law is `Chance.law`. Of them, `Facts` says only that they hold with probability above 10⁻⁹.

## Proof for the lower bound

Comments that start with `-->` or `/->` are Lean's own output: what is new in the first goal and its hypotheses before the next tactic, apart from very long entries. In them, … is a subterm that hasn't changed since that goal or hypothesis was last shown.

```lean
section -- I.Basic

/-! Finite Gibbs averages. -/
open Finset Real Function
noncomputable section
namespace Is
variable {ι α : Type} [DecidableEq ι] {Λ Λ' A : Finset ι} {σ σ' τ : ι → Bool}

def sp (b : Bool) : ℝ := if b then -1 else 1
@[simp] lemma sp_false : sp false = 1 := rfl
@[simp] lemma sp_true : sp true = -1 := rfl
@[simp] lemma abs_sp (b) : |sp b| = 1 := by cases b <;> simp
@[simp] lemma sp_mul_self (b) : sp b * sp b = 1 := by cases b <;> simp
@[simp] lemma sp_not (b) : sp (!b) = -sp b := by cases b <;> simp
lemma sp_xor (a b) : sp (a ^^ b) = sp a * sp b := by cases a <;> cases b <;> simp

open Classical in
/-- The configurations that agree with `σ` off `Λ`. -/
def cfgs (Λ : Finset ι) (σ : ι → Bool) : Finset (ι → Bool) :=
  Λ.powerset.image fun U x => if x ∈ Λ then decide (x ∈ U) else σ x

@[simp, grind =] lemma mem_cfgs : τ ∈ cfgs Λ σ ↔ ∀ x ∉ Λ, τ x = σ x := by
  simp only [cfgs, mem_image, mem_powerset]
  --> ⊢ (∃ a ⊆ Λ, (fun x => if x ∈ Λ then decide (x ∈ a) else σ x) = τ) ↔ ∀ x ∉ Λ, τ x = σ x
  exact ⟨by grind, fun h => ⟨Λ.filter (τ ·), filter_subset _ _, by ext; /-> h : ∀ x ∉ Λ, τ x = σ x;  x✝ : ι  ⊢ (if x✝ ∈ Λ then decide (x✝ ∈ {x ∈ Λ | τ x = true}) else σ x✝) = τ x✝ -/ grind⟩⟩
@[simp] lemma cfgs_ne : (cfgs Λ σ).Nonempty := ⟨σ, by simp⟩
@[simp] lemma cfgs_empty : cfgs ∅ σ = {σ} := by ext; /-> ⊢ a✝ ∈ cfgs ∅ σ ↔ a✝ ∈ {σ} -/ simp [funext_iff]
lemma cfgs_congr (h : ∀ x ∉ Λ, τ x = σ x) : cfgs Λ τ = cfgs Λ σ := by ext; /-> ⊢ a✝ ∈ cfgs Λ τ ↔ a✝ ∈ cfgs Λ σ -/ grind

lemma sum_cfgs_split (h : Λ' ⊆ Λ) (F : (ι → Bool) → ℝ) :
    ∑ τ ∈ cfgs Λ σ, F τ = ∑ τ ∈ cfgs (Λ \ Λ') σ, ∑ υ ∈ cfgs Λ' τ, F υ := by
  rw [sum_comm' (t' := cfgs Λ σ) (s' := fun υ => {Λ'.piecewise σ υ})]
  --> ⊢ ∑ τ ∈ cfgs Λ σ, F τ = ∑ y ∈ cfgs Λ σ, ∑ x ∈ {Λ'.piecewise σ y}, F y
  · simp
  --> ⊢ ∀ (x y : ι → Bool), x ∈ cfgs (Λ \ Λ') σ ∧ y ∈ cfgs Λ' x ↔ x ∈ {Λ'.piecewise σ y} ∧ y ∈ cfgs Λ σ
  · intro a b; simp only [mem_singleton, funext_iff, piecewise, mem_cfgs]; /-> a b : ι → Bool  ⊢ ((∀ x ∉ Λ \ Λ', a x = σ x) ∧ ∀ x ∉ Λ', b x = a x) ↔ (∀ (x : ι), a x = if x ∈ Λ' then σ x else b x) ∧ ∀ x ∉ Λ, b x = σ x -/ grind

lemma sum_cfgs_move (σ σ' : ι → Bool) (F : (ι → Bool) → ℝ) :
    ∑ τ ∈ cfgs Λ σ', F τ = ∑ τ ∈ cfgs Λ σ, F (Λ.piecewise τ σ') := by
  symm
  --> ⊢ ∑ τ ∈ cfgs Λ σ, F (Λ.piecewise τ σ') = ∑ τ ∈ cfgs Λ σ', F τ
  apply sum_nbij' (Λ.piecewise · σ') (Λ.piecewise · σ) <;>
    simp only [funext_iff, piecewise, mem_cfgs] <;> grind

lemma sum_cfgs_pw (h : Disjoint A Λ) (F : (ι → Bool) → ℝ) :
    ∑ τ ∈ cfgs Λ (A.piecewise σ' σ), F τ = ∑ τ ∈ cfgs Λ σ, F (A.piecewise σ' τ) := by
  rw [sum_cfgs_move σ]; rw [disjoint_left] at h
  --> h : ∀ ⦃a : ι⦄, a ∈ A → a ∉ Λ
  --> ⊢ ∑ τ ∈ cfgs Λ σ, F (Λ.piecewise τ (A.piecewise σ' σ)) = ∑ τ ∈ cfgs Λ σ, F (A.piecewise σ' τ)
  refine sum_congr rfl fun τ hτ => congrArg F ?_
  --> τ : ι → Bool;  hτ : τ ∈ cfgs Λ σ  ⊢ Λ.piecewise τ (A.piecewise σ' σ) = A.piecewise σ' τ
  ext; simp only [piecewise]; /-> x✝ : ι  ⊢ (if x✝ ∈ Λ then τ x✝ else if x✝ ∈ A then σ' x✝ else σ x✝) = if x✝ ∈ A then σ' x✝ else τ x✝ -/ grind

lemma osc_sum {f : (ι → Bool) → ℝ} {δ : ι → ℝ} (h : ∀ y ∈ A, ∀ σ a, |f (update σ y a) - f σ| ≤ δ y)
    (hτ : ∀ x ∉ A, τ x = σ x) : |f τ - f σ| ≤ ∑ y ∈ A, δ y := by
  induction A using Finset.induction generalizing σ with
  --> h : ∀ y ∈ ∅, ∀ (σ : ι → Bool) (a : Bool), |f (update σ y a) - f σ| ≤ δ y;  hτ : ∀ x ∉ ∅, τ x = σ x
  --> ⊢ |f τ - f σ| ≤ ∑ y ∈ ∅, δ y
  | empty => simp [show τ = σ by ext; /-> x✝ : ι  ⊢ τ x✝ = σ x✝ -/ grind]
  | insert y A hy ih =>
    --> y : ι;  hy : y ∉ A
    --> ih : ∀ {σ : ι → Bool}, (∀ y ∈ A, ∀ (σ : ι → Bool) (a : Bool), |f (update σ y a) - f σ| ≤ δ y) → (∀ x ∉ A, τ x = σ x) → |f τ - f σ| ≤ ∑ y ∈ A, δ y
    --> h : ∀ y_1 ∈ insert y A, ∀ (σ : ι → Bool) (a : Bool), |f (update σ y_1 a) - f σ| ≤ δ y_1
    --> hτ : ∀ x ∉ insert y A, τ x = σ x  ⊢ |f τ - f σ| ≤ ∑ y ∈ insert y A, δ y
    rw [sum_insert hy, add_comm]
    --> ⊢ |f τ - f σ| ≤ ∑ x ∈ A, δ x + δ y
    exact (abs_sub_le _ (f (update σ y (τ y))) _).trans
      (add_le_add (ih (by grind) (by grind)) (h y (by simp) _ _))

def Zs (s : Finset α) (H : α → ℝ) : ℝ := ∑ x ∈ s, exp (H x)
def av (s : Finset α) (H f : α → ℝ) : ℝ := (∑ x ∈ s, exp (H x) * f x) / Zs s H
def cov (s : Finset α) (H f g : α → ℝ) : ℝ := av s H fun x => (f x - av s H f) * g x

variable {s : Finset α} {H H' f g : α → ℝ} {c K : ℝ}
lemma Zs_pos (hs : s.Nonempty) (H) : 0 < Zs s H := sum_pos (fun _ _ => exp_pos _) hs
lemma av_const (hs : s.Nonempty) : av s H (fun _ => c) = c := by
  rw [av, ← sum_mul]; /-> ⊢ (∑ i ∈ s, rexp (H i)) * c / Zs s H = c -/ exact mul_div_cancel_left₀ _ (Zs_pos hs H).ne'
lemma av_add : av s H (fun x => f x + g x) = av s H f + av s H g := by
  simp [av, mul_add, sum_add_distrib, add_div]
lemma av_sub : av s H (fun x => f x - g x) = av s H f - av s H g := by simp [av, mul_sub, sub_div]
lemma av_mul : av s H (fun x => f x * c) = av s H f * c := by
  simp [av, ← mul_assoc, ← sum_mul, mul_div_right_comm]
lemma mul_av : av s H (fun x => c * f x) = c * av s H f := by simp [mul_comm c, av_mul]
lemma av_sum {β : Type} (t : Finset β) (F : β → α → ℝ) :
    av s H (fun x => ∑ e ∈ t, F e x) = ∑ e ∈ t, av s H (F e) := by
  simp only [av, mul_sum]; /-> ⊢ (∑ x ∈ s, ∑ i ∈ t, rexp (H x) * F i x) / Zs s H = ∑ e ∈ t, (∑ x ∈ s, rexp (H x) * F e x) / Zs s H -/ rw [sum_comm, sum_div]
lemma av_mono (h : ∀ x ∈ s, f x ≤ g x) : av s H f ≤ av s H g := by
  unfold av Zs; gcongr with x hx; /-> x : α;  hx : x ∈ s  ⊢ f x ≤ g x -/ exact h x hx
lemma av_congr (h : ∀ x ∈ s, f x = g x) : av s H f = av s H g :=
  (av_mono fun x hx => (h x hx).le).antisymm (av_mono fun x hx => (h x hx).ge)
lemma av_shift (c) (h : ∀ x ∈ s, H x = c + H' x) : av s H f = av s H' f := by
  simp +contextual [av, Zs, h, exp_add, mul_assoc, ← mul_sum, mul_div_mul_left]
lemma abs_av (h : ∀ x ∈ s, |f x| ≤ g x) : |av s H f| ≤ av s H g := by
  rw [abs_le, ← neg_one_mul, ← mul_av]; /-> ⊢ (av s H fun x => -1 * g x) ≤ av s H f ∧ av s H f ≤ av s H g -/ constructor <;> apply av_mono <;> grind
lemma abs_av_le (hs : s.Nonempty) (h : ∀ x ∈ s, |f x| ≤ c) : |av s H f| ≤ c :=
  (abs_av h).trans_eq (av_const hs)

lemma abs_cov_le (hs : s.Nonempty) (hf : ∀ x ∈ s, ∀ y ∈ s, |f x - f y| ≤ c) (hg : ∀ x, |g x| ≤ 2 * K) :
    |cov s H f g| ≤ K * c := by
  have ⟨z, hz⟩ := hs
  --> z : α;  hz : z ∈ s
  have hc : 0 ≤ c := (abs_nonneg _).trans (hf z hz z hz)
  obtain rfl | hK := (show 0 ≤ K by linarith [abs_nonneg (g z), hg z]).eq_or_lt
  --> hg : ∀ (x : α), |g x| ≤ 2 * 0  ⊢ |cov s H f g| ≤ 0 * c
  · simp_all [cov, av]
  --> hK : 0 < K
  have : |av s H fun x => av s H fun y => K * (f x * g x - f x * g y - f y * g x + f y * g y)| ≤
      av s H fun x => av s H fun y => c / 2 * (4 * K ^ 2 - g x * g y) := by
    refine abs_av fun x hx => abs_av fun y hy => ?_
    --> x : α;  hx : x ∈ s;  y : α;  hy : y ∈ s
    --> ⊢ |K * (f x * g x - f x * g y - f y * g x + f y * g y)| ≤ c / 2 * (4 * K ^ 2 - g x * g y)
    have a := abs_le.1 (hg x); have b := abs_le.1 (hg y)
    --> a : -(2 * K) ≤ g x ∧ g x ≤ 2 * K;  b : -(2 * K) ≤ g y ∧ g y ≤ 2 * K
    calc _ = |(f x - f y) * (K * (g x - g y))| := by ring_nf
      _ ≤ c * ((4 * K ^ 2 - g x * g y) / 2) := by
        rw [abs_mul]; gcongr; /-> ⊢ |f x - f y| ≤ c -/ exact hf x hx y hy
        --> ⊢ |K * (g x - g y)| ≤ (4 * K ^ 2 - g x * g y) / 2
        rw [abs_le]; /-> ⊢ -((4 * K ^ 2 - g x * g y) / 2) ≤ K * (g x - g y) ∧ K * (g x - g y) ≤ (4 * K ^ 2 - g x * g y) / 2 -/ constructor <;> nlinarith
      _ = _ := by ring
  simp only [mul_av, av_add, av_sub, av_const hs] at this
  --> this : |K * ((((av s H fun x => f x * g x) - av s H fun x => f x * av s H g) - av s H fun x => av s H fun x_1 => f x_1 * g x) + av s H fun x => f x * g x)| ≤ c / 2 * (4 * K ^ 2 - av s H fun x => g x * av s H g)
  simp only [av_mul, mul_av, abs_le] at this
  --> this : -(c / 2 * (4 * K ^ 2 - av s H g * av s H g)) ≤ K * ((av s H fun x => f x * g x) - av s H f * av s H g - av s H f * av s H g + av s H fun x => f x * g x) ∧ K * ((av s H fun x => f x * g x) - av s H f * av s H g - av s H f * av s H g + av s H fun x => f x * g x) ≤ c / 2 * (4 * K ^ 2 - av s H g * av s H g)
  simp only [cov, sub_mul, av_sub, mul_av, abs_le]
  --> ⊢ -(K * c) ≤ (av s H fun x => f x * g x) - av s H f * av s H g ∧ (av s H fun x => f x * g x) - av s H f * av s H g ≤ K * c
  have := mul_nonneg hc (mul_self_nonneg (av s H g))
  --> this : 0 ≤ c * (av s H g * av s H g)
  constructor <;> apply le_of_mul_le_mul_left _ hK <;> linarith

lemma deriv_sum_exp (s : Finset α) (H g f : α → ℝ) (u : ℝ) :
    HasDerivAt (fun u => ∑ x ∈ s, exp (H x + u * g x) * f x) (∑ x ∈ s, exp (H x + u * g x) * (f x * g x)) u :=
  .fun_sum fun x _ => (((hasDerivAt_mul_const _).const_add _).exp.mul_const _).congr_deriv (by ring)

lemma deriv_Zs (s : Finset α) (H g : α → ℝ) (u : ℝ) :
    HasDerivAt (fun u => Zs s fun x => H x + u * g x) (∑ x ∈ s, exp (H x + u * g x) * g x) u := by
  simpa [Zs] using deriv_sum_exp s H g 1 u

lemma mvt {F F' : ℝ → ℝ} (h : ∀ u, HasDerivAt F (F' u) u) (hc : ∀ u, 0 ≤ u → u ≤ 1 → |F' u| ≤ c) :
    |F 1 - F 0| ≤ c :=
  norm_image_sub_le_of_norm_deriv_le_segment_01' (fun u _ => (h u).hasDerivWithinAt) fun u hu => hc u hu.1 hu.2.le

lemma av_mvt (hs : s.Nonempty)
    (h : ∀ u, 0 ≤ u → u ≤ 1 → |cov s (fun x => H x + u * (H' x - H x)) f fun x => H' x - H x| ≤ c) :
    |av s H' f - av s H f| ≤ c := by
  refine le_trans (by simp) (mvt (F := fun u => av s (fun x => H x + u * (H' x - H x)) f) (fun u => ?_) h)
  --> u : ℝ
  --> ⊢ HasDerivAt (fun u => av s (fun x => H x + u * (H' x - H x)) f) (cov s (fun x => H x + u * (H' x - H x)) f fun x => H' x - H x) u
  have := Zs_pos hs fun x => H x + u * (H' x - H x)
  --> this : 0 < Zs s fun x => H x + u * (H' x - H x)
  refine ((deriv_sum_exp s H _ f u).div (deriv_Zs s H _ u) this.ne').congr_deriv ?_
  --> ⊢ (((∑ x ∈ s, rexp (H x + u * (H' x - H x)) * (f x * (H' x - H x))) * Zs s fun x => H x + u * (H' x - H x)) - (∑ x ∈ s, rexp (H x + u * (H' x - H x)) * f x) * ∑ x ∈ s, rexp (H x + u * (H' x - H x)) * (H' x - H x)) / (Zs s fun x => H x + u * (H' x - H x)) ^ 2 = cov s (fun x => H x + u * (H' x - H x)) f fun x => H' x - H x
  simp only [cov, sub_mul (f _)]; rw [av_sub, mul_av]
  --> ⊢ … = (av s (fun x => H x + u * (H' x - H x)) fun x => f x * (H' x - H x)) - av s (fun x => H x + u * (H' x - H x)) f * av s (fun x => H x + u * (H' x - H x)) fun x => H' x - H x
  unfold av; generalize Zs s _ = z at *; /-> z : ℝ;  this : 0 < z  ⊢ (… * z - …) / z ^ 2 = (∑ x ∈ s, rexp ((fun x => H x + u * (H' x - H x)) x) * (fun x => f x * (H' x - H x)) x) / z - (∑ x ∈ s, rexp ((fun x => H x + u * (H' x - H x)) x) * f x) / z * ((∑ x ∈ s, rexp ((fun x => H x + u * (H' x - H x)) x) * (fun x => H' x - H x) x) / z) -/ field_simp

lemma logZ_mvt {t : Finset α} (hs : s.Nonempty) (ht : t.Nonempty)
    (h : ∀ u, 0 ≤ u → u ≤ 1 → |av s (fun x => H x + u * (H' x - H x)) (fun x => H' x - H x) -
      av t (fun x => H x + u * (H' x - H x)) fun x => H' x - H x| ≤ c) :
    |log (Zs s H') - log (Zs s H) - (log (Zs t H') - log (Zs t H))| ≤ c := by
  rw [sub_sub_sub_comm]
  --> ⊢ |log (Zs s H') - log (Zs t H') - (log (Zs s H) - log (Zs t H))| ≤ c
  simpa using mvt (fun u => ((deriv_Zs s H _ u).log (Zs_pos hs _).ne').sub ((deriv_Zs t H _ u).log (Zs_pos ht _).ne')) h

lemma av_tower (h : Λ' ⊆ Λ) (H f : (ι → Bool) → ℝ) :
    av (cfgs Λ σ) H (fun τ => av (cfgs Λ' τ) H f) = av (cfgs Λ σ) H f := by
  rw [av, av, sum_cfgs_split h, sum_cfgs_split h]
  --> ⊢ (∑ τ ∈ cfgs (Λ \ Λ') σ, ∑ υ ∈ cfgs Λ' τ, rexp (H υ) * av (cfgs Λ' υ) H f) / Zs (cfgs Λ σ) H = (∑ τ ∈ cfgs (Λ \ Λ') σ, ∑ υ ∈ cfgs Λ' τ, rexp (H υ) * f υ) / Zs (cfgs Λ σ) H
  congr 2 with τ
  --> τ : ι → Bool  ⊢ ∑ υ ∈ cfgs Λ' τ, rexp (H υ) * av (cfgs Λ' υ) H f = ∑ υ ∈ cfgs Λ' τ, rexp (H υ) * f υ
  rw [sum_congr rfl fun υ hυ => by rw [cfgs_congr (mem_cfgs.1 hυ)], ← sum_mul]
  --> ⊢ (∑ i ∈ cfgs Λ' τ, rexp (H i)) * av (cfgs Λ' τ) H f = ∑ υ ∈ cfgs Λ' τ, rexp (H υ) * f υ
  exact mul_div_cancel₀ _ (Zs_pos cfgs_ne H).ne'

lemma av_update {z a} (h : z ∉ Λ) (H f : (ι → Bool) → ℝ) : av (cfgs Λ (update σ z a)) H f =
    av (cfgs Λ σ) (fun τ => H (update τ z a)) fun τ => f (update τ z a) := by
  have := sum_cfgs_pw (σ := σ) (σ' := fun _ => a) (disjoint_singleton_left.2 h)
  --> this : ∀ (F : (ι → Bool) → ℝ), ∑ τ ∈ cfgs Λ ({z}.piecewise (fun x => a) σ), F τ = ∑ τ ∈ cfgs Λ σ, F ({z}.piecewise (fun x => a) τ)
  simp only [piecewise_singleton] at this
  --> this : ∀ (F : (ι → Bool) → ℝ), ∑ x ∈ cfgs Λ (update σ z a), F x = ∑ x ∈ cfgs Λ σ, F (update x z a)
  simp only [av, Zs, this]

/-- Sites that don't interact with `Λ'` can be dropped. -/
lemma av_factor (h : Λ' ⊆ Λ) {H G f : (ι → Bool) → ℝ} (hG : ∀ τ, ∀ υ ∈ cfgs Λ' τ, G υ = G τ)
    (hH : ∀ τ, ∀ υ ∈ cfgs (Λ \ Λ') τ, H υ = H τ ∧ f υ = f τ) :
    av (cfgs Λ σ) (fun τ => G τ + H τ) f = av (cfgs Λ' σ) H f := by
  rw [← av_tower h]
  --> ⊢ (av (cfgs Λ σ) (fun τ => G τ + H τ) fun τ => av (cfgs Λ' τ) (fun τ => G τ + H τ) f) = av (cfgs Λ' σ) H f
  refine (av_congr fun τ hτ => ?_).trans (av_const cfgs_ne)
  --> τ : ι → Bool;  hτ : τ ∈ cfgs Λ σ  ⊢ av (cfgs Λ' τ) (fun τ => G τ + H τ) f = av (cfgs Λ' σ) H f
  rw [av_shift (H' := H) (G τ) fun υ hυ => by rw [hG τ υ hυ]]
  --> ⊢ av (cfgs Λ' τ) H f = av (cfgs Λ' σ) H f
  have (υ) (hυ : υ ∈ cfgs Λ' σ) := hH υ (Λ'.piecewise υ τ) (by simp only [mem_cfgs, piecewise]; /-> υ : ι → Bool;  hυ : υ ∈ cfgs Λ' σ  ⊢ ∀ x ∉ Λ \ Λ', (if x ∈ Λ' then υ x else τ x) = υ x -/ grind)
  --> this : ∀ υ ∈ cfgs Λ' σ, H (Λ'.piecewise υ τ) = H υ ∧ f (Λ'.piecewise υ τ) = f υ
  simp +contextual only [av, Zs, sum_cfgs_move σ τ, this]

end Is
end
end

section -- I.A1

/-! Decay of influence, from a supersolution of the cavity equations. -/
open Finset Real Function Matrix
noncomputable section
namespace Is
variable {ι κ E : Type} [DecidableEq ι] [DecidableEq κ] {Λ A B : Finset ι}

def Loc (s : Finset ι) (K : ℝ) (V : (ι → Bool) → ℝ) : Prop :=
  (∀ σ τ, (∀ x ∈ s, σ x = τ x) → V σ = V τ) ∧ ∀ σ, |V σ| ≤ K

section
variable {s : Finset ι} {K u : ℝ} {V V' : (ι → Bool) → ℝ}
lemma Loc.nonneg (h : Loc s K V) : 0 ≤ K := (abs_nonneg _).trans (h.2 default)
lemma Loc.mix (h : Loc s K V) (h' : Loc s K V') (h0 : 0 ≤ u) (h1 : u ≤ 1) :
    Loc s K fun σ => V σ + u * (V' σ - V σ) := by
  refine ⟨fun σ τ e => by simp only [h.1 σ τ e, h'.1 σ τ e], fun σ => ?_⟩
  --> σ : ι → Bool  ⊢ |(fun σ => V σ + u * (V' σ - V σ)) σ| ≤ K
  have a := abs_le.1 (h.2 σ); have b := abs_le.1 (h'.2 σ)
  --> a : -K ≤ V σ ∧ V σ ≤ K;  b : -K ≤ V' σ ∧ V' σ ≤ K
  rw [abs_le]; /-> ⊢ -K ≤ (fun σ => V σ + u * (V' σ - V σ)) σ ∧ (fun σ => V σ + u * (V' σ - V σ)) σ ≤ K -/ constructor <;> nlinarith
lemma Loc.comp (h : Loc s K V) (p : (ι → Bool) → ι → Bool) (hp : ∀ σ τ x, σ x = τ x → p σ x = p τ x) :
    Loc s K fun σ => V (p σ) := ⟨fun σ τ e => h.1 _ _ (by grind), fun σ => h.2 _⟩
end

section
variable (𝓔 : Finset E) (s : E → Finset ι) (K : E → ℝ) (c : E → ι → ℝ) (f : (ι → Bool) → ℝ) {δ : ι → ℝ}
def Pert (Λ : Finset ι) : Prop := ∀ (V V' : E → (ι → Bool) → ℝ) σ, ∀ 𝓒 ⊆ 𝓔, (∀ e, Loc (s e) (K e) (V e)) →
  (∀ e, Loc (s e) (K e) (V' e)) → (∀ e ∈ 𝓔, e ∉ 𝓒 → ∀ τ, V' e τ = V e τ) →
  |av (cfgs Λ σ) (fun τ => ∑ e ∈ 𝓔, V' e τ) f - av (cfgs Λ σ) (fun τ => ∑ e ∈ 𝓔, V e τ) f| ≤
    ∑ e ∈ 𝓒, K e * ∑ z ∈ s e ∩ Λ, c e z
variable {𝓔 s K c f}

lemma Pert.infl (h : Pert 𝓔 s K c f Λ) (hf : ∀ y σ a, |f (update σ y a) - f σ| ≤ δ y)
    {V : E → (ι → Bool) → ℝ} (hV : ∀ e, Loc (s e) (K e) (V e)) {z} (hz : z ∉ Λ) (σ a) :
    |av (cfgs Λ (update σ z a)) (fun τ => ∑ e ∈ 𝓔, V e τ) f - av (cfgs Λ σ) (fun τ => ∑ e ∈ 𝓔, V e τ) f| ≤
      δ z + ∑ e ∈ 𝓔 with z ∈ s e, K e * ∑ y ∈ s e ∩ Λ, c e y := by
  refine (abs_sub_le _ _ _).trans (add_le_add ?_ (h V (fun e τ => V e (update τ z a)) σ _ (filter_subset _ _) hV
    (fun e => (hV e).comp _ (by grind)) fun e _ _ τ => (hV e).1 _ _ (by grind)))
  --> ⊢ |… - av (cfgs Λ σ) (fun τ => ∑ e ∈ 𝓔, V e (update τ z a)) f| ≤ δ z
  rw [av_update hz, ← av_sub]
  --> ⊢ |av (cfgs Λ σ) (fun τ => ∑ e ∈ 𝓔, V e (update τ z a)) fun x => f (update x z a) - f x| ≤ δ z
  exact abs_av_le cfgs_ne fun _ _ => hf _ _ _

theorem pert [DecidableEq E] (hf : ∀ y σ a, |f (update σ y a) - f σ| ≤ δ y) (h0 : ∀ e z, 0 ≤ c e z)
    (hc : ∀ e ∈ 𝓔, ∀ z ∈ s e ∩ Λ,
      δ z + ∑ d ∈ (𝓔.filter (z ∈ s ·)).erase e, K d * ∑ y ∈ (s d ∩ Λ).erase z, c d y ≤ c e z) :
    Pert 𝓔 s K c f Λ := by
  suffices ∀ A ⊆ Λ, Pert 𝓔 s K c f A from this _ le_rfl
  --> ⊢ ∀ A ⊆ Λ, Pert 𝓔 s K c f A
  intro A
  --> A : Finset ι  ⊢ A ⊆ Λ → Pert 𝓔 s K c f A
  induction A using Finset.strongInduction with | H A ih =>
  --> ih : ∀ t ⊂ A, t ⊆ Λ → Pert 𝓔 s K c f t
  intro hA V V' σ 𝓒 h𝓒 hV hV' he
  --> hA : A ⊆ Λ;  V V' : E → (ι → Bool) → ℝ;  σ : ι → Bool;  𝓒 : Finset E;  h𝓒 : 𝓒 ⊆ 𝓔
  --> hV : ∀ (e : E), Loc (s e) (K e) (V e);  hV' : ∀ (e : E), Loc (s e) (K e) (V' e)
  --> he : ∀ e ∈ 𝓔, e ∉ 𝓒 → ∀ (τ : ι → Bool), V' e τ = V e τ
  --> ⊢ |av (cfgs A σ) (fun τ => ∑ e ∈ 𝓔, V' e τ) f - av (cfgs A σ) (fun τ => ∑ e ∈ 𝓔, V e τ) f| ≤ ∑ e ∈ 𝓒, K e * ∑ z ∈ s e ∩ A, c e z
  refine av_mvt cfgs_ne fun u u0 u1 => ?_
  --> u : ℝ;  u0 : 0 ≤ u;  u1 : u ≤ 1
  --> ⊢ |cov (cfgs A σ) (fun x => ∑ e ∈ 𝓔, V e x + u * (∑ e ∈ 𝓔, V' e x - ∑ e ∈ 𝓔, V e x)) f fun x => ∑ e ∈ 𝓔, V' e x - ∑ e ∈ 𝓔, V e x| ≤ ∑ e ∈ 𝓒, K e * ∑ z ∈ s e ∩ A, c e z
  simp only [← sum_sub_distrib, mul_sum _ _ u, ← sum_add_distrib]
  --> ⊢ |cov (cfgs A σ) (fun x => ∑ x_1 ∈ 𝓔, (V x_1 x + u * (V' x_1 x - V x_1 x))) f fun x => ∑ x_1 ∈ 𝓔, (V' x_1 x - V x_1 x)| ≤ ∑ e ∈ 𝓒, K e * ∑ z ∈ s e ∩ A, c e z
  simp only [cov, mul_sum 𝓔]
  --> ⊢ |av (cfgs A σ) … fun x => ∑ i ∈ 𝓔, (f x - av (cfgs A σ) (fun x => ∑ x_1 ∈ 𝓔, (V x_1 x + u * (V' x_1 x - V x_1 x))) f) * (V' i x - V i x)| ≤ ∑ e ∈ 𝓒, K e * ∑ z ∈ s e ∩ A, c e z
  rw [av_sum, ← sum_subset h𝓒 fun e a b => by simp [he e a b, av]]
  --> ⊢ |∑ x ∈ 𝓒, av (cfgs A σ) … fun x_1 => (f x_1 - av (cfgs A σ) (fun x => ∑ x_2 ∈ 𝓔, (V x_2 x + u * (V' x_2 x - V x_2 x))) f) * (V' x x_1 - V x x_1)| ≤ ∑ e ∈ 𝓒, K e * ∑ z ∈ s e ∩ A, c e z
  refine (abs_sum_le_sum_abs _ _).trans (sum_le_sum fun e he => ?_)
  --> e : E;  he : e ∈ 𝓒
  --> ⊢ |av (cfgs A σ) … fun x => (f x - av (cfgs A σ) (fun x => ∑ x_1 ∈ 𝓔, (V x_1 x + u * (V' x_1 x - V x_1 x))) f) * (V' e x - V e x)| ≤ K e * ∑ z ∈ s e ∩ A, c e z
  set H := fun τ => ∑ e ∈ 𝓔, (V e τ + u * (V' e τ - V e τ))
  --> ⊢ |av (cfgs A σ) H fun x => (f x - av (cfgs A σ) H f) * (V' e x - V e x)| ≤ K e * ∑ z ∈ s e ∩ A, c e z
  refine le_trans (le_of_eq ?_) (abs_cov_le (s := cfgs A σ) (H := H) (f := fun τ => av (cfgs (A \ s e) τ) H f)
    (g := fun τ => V' e τ - V e τ) cfgs_ne (fun τ hτ υ hυ => ?_) fun τ => ?_)
  --> ⊢ … = |cov (cfgs A σ) H (fun τ => av (cfgs (A \ s e) τ) H f) fun τ => V' e τ - V e τ|
  · rw [cov, av_tower sdiff_subset, ← av_tower (sdiff_subset (t := s e))]
    --> ⊢ |av (cfgs A σ) H fun τ => av (cfgs (A \ s e) τ) H …| = |av (cfgs A σ) H fun x => (av (cfgs (A \ s e) x) H f - av (cfgs A σ) H f) * (V' e x - V e x)|
    refine congrArg _ (av_congr fun τ _ => ?_)
    --> τ : ι → Bool;  x✝ : τ ∈ cfgs A σ
    --> ⊢ (av (cfgs (A \ s e) τ) H …) = (av (cfgs (A \ s e) τ) H f - av (cfgs A σ) H f) * (V' e τ - V e τ)
    rw [av_congr fun υ hυ => by rw [(hV e).1 υ τ (by grind), (hV' e).1 υ τ (by grind)],
      av_mul, av_sub, av_const cfgs_ne]
  --> τ : ι → Bool;  hτ : τ ∈ cfgs A σ;  υ : ι → Bool;  hυ : υ ∈ cfgs A σ
  --> ⊢ |av (cfgs (A \ s e) τ) H f - av (cfgs (A \ s e) υ) H f| ≤ ∑ z ∈ s e ∩ A, c e z
  · rw [cfgs_congr (τ := τ) (σ := (s e).piecewise τ υ) (by simp only [piecewise]; /-> ⊢ ∀ x ∉ A \ s e, τ x = if x ∈ s e then τ x else υ x -/ grind)]
    --> ⊢ |av (cfgs (A \ s e) ((s e).piecewise τ υ)) H f - av (cfgs (A \ s e) υ) H f| ≤ ∑ z ∈ s e ∩ A, c e z
    refine osc_sum (f := fun τ => av (cfgs (A \ s e) τ) H f) (fun z hz τ a => ?_) (by simp only [piecewise]; /-> ⊢ ∀ x ∉ s e ∩ A, (if x ∈ s e then τ x else υ x) = υ x -/ grind)
    --> hτ : τ✝ ∈ cfgs A σ;  z : ι;  hz : z ∈ s e ∩ A;  a : Bool
    --> ⊢ |av (cfgs (A \ s e) (update τ z a)) H f - av (cfgs (A \ s e) τ) H f| ≤ c e z
    refine ((ih (A \ s e) (by grind) (by grind)).infl hf (fun e => (hV e).mix (hV' e) u0 u1) (by grind) τ a).trans
      (le_trans ?_ (hc e (h𝓒 he) z (by grind)))
    --> ⊢ δ z + ∑ e_1 ∈ 𝓔 with z ∈ s e_1, K e_1 * ∑ y ∈ s e_1 ∩ (A \ s e), c e_1 y ≤ δ z + ∑ d ∈ {x ∈ 𝓔 | z ∈ s x}.erase e, K d * ∑ y ∈ (s d ∩ Λ).erase z, c d y
    rw [← sum_erase (a := e) _ (by simp)]
    --> ⊢ δ z + ∑ x ∈ {e ∈ 𝓔 | z ∈ s e}.erase e, K x * ∑ y ∈ s x ∩ (A \ s e), c x y ≤ …
    gcongr with d
    --> d : E;  a✝ : d ∈ {e ∈ 𝓔 | z ∈ s e}.erase e  ⊢ 0 ≤ K d
    exacts [(hV d).nonneg, fun _ _ _ => h0 _ _, by grind]
  --> τ : ι → Bool  ⊢ |V' e τ - V e τ| ≤ 2 * K e
  · linarith [abs_sub (V' e τ) (V e τ), (hV e).2 τ, (hV' e).2 τ]
end

def Ok (T : ι → ℝ) (V : (ι → Bool) → ℝ) (m : ι → ℝ) : Prop := ∃ s K,
  Loc s K V ∧ K * #s ≤ 1 ∧ (∀ y, 0 ≤ m y) ∧ ∀ y ∈ s, K * ∑ z ∈ s.erase y, (T z - m z) ≤ m y

/-- `H` is a sum of local terms, whose messages add up to at most `ld`. -/
def Good (T : ι → ℝ) (H : (ι → Bool) → ℝ) (ld : ι → ℝ) : Prop :=
  ∃ (E : Type) (_ : Fintype E) (V : E → (ι → Bool) → ℝ) (m : E → ι → ℝ),
    (∀ e, Ok T (V e) (m e)) ∧ H = (fun σ => ∑ e, V e σ) ∧ ∀ y, ∑ e, m e y ≤ ld y

variable {T ld ld' : ι → ℝ} {H H' : (ι → Bool) → ℝ}
theorem Good.cross (h : Good T H ld) (hT : ∀ y, ld y ≤ T y) (hB : ∀ y ∈ B, ld y + 8 ≤ T y) (hBΛ : Disjoint B Λ)
    (hA : ∀ y ∈ A, y ∉ Λ ∧ y ∉ B) {σ σ' : ι → Bool} (hσ : ∀ x ∉ A, σ' x = σ x) (η : ι → Bool) :
    |log (Zs (cfgs Λ (B.piecewise η σ')) H) - log (Zs (cfgs Λ σ') H) -
      (log (Zs (cfgs Λ (B.piecewise η σ)) H) - log (Zs (cfgs Λ σ) H))| ≤ ∑ y ∈ A, T y := by
  have e1 (σ) : Zs (cfgs Λ (B.piecewise η σ)) H = Zs (cfgs Λ σ) fun τ => H (B.piecewise η τ) := sum_cfgs_pw hBΛ _
  rw [e1, e1]
  --> ⊢ |log (Zs (cfgs Λ σ') fun τ => H (B.piecewise η τ)) - log (Zs (cfgs Λ σ') H) - (log (Zs (cfgs Λ σ) fun τ => H (B.piecewise η τ)) - log (Zs (cfgs Λ σ) H))| ≤ ∑ y ∈ A, T y
  obtain ⟨E, _, V, m, h, rfl, hm⟩ := h
  --> E : Type;  w✝ : Fintype E;  V : E → (ι → Bool) → ℝ;  m : E → ι → ℝ;  h : ∀ (e : E), Ok T (V e) (m e)
  --> hm : ∀ (y : ι), ∑ e, m e y ≤ ld y
  --> e1 : ∀ (σ : ι → Bool), (Zs (cfgs Λ (B.piecewise η σ)) fun σ => ∑ e, V e σ) = Zs (cfgs Λ σ) fun τ => (fun σ => ∑ e, V e σ) (B.piecewise η τ)
  --> ⊢ |log (Zs (cfgs Λ σ') fun τ => (fun σ => ∑ e, V e σ) (B.piecewise η τ)) - log (Zs (cfgs Λ σ') fun σ => ∑ e, V e σ) - (log (Zs (cfgs Λ σ) fun τ => (fun σ => ∑ e, V e σ) (B.piecewise η τ)) - log (Zs (cfgs Λ σ) fun σ => ∑ e, V e σ))| ≤ ∑ y ∈ A, T y
  choose s K hV hK m0 h using h
  --> s : E → Finset ι;  K : E → ℝ;  hV : ∀ (e : E), Loc (s e) (K e) (V e)
  --> hK : ∀ (e : E), K e * ↑(#(s e)) ≤ 1;  m0 : ∀ (e : E) (y : ι), 0 ≤ m e y
  --> h : ∀ (e : E), ∀ y ∈ s e, K e * ∑ z ∈ (s e).erase y, (T z - m e z) ≤ m e y
  classical
  have K0 (e) := (hV e).nonneg
  --> K0 : ∀ (e : E), 0 ≤ K e
  have hV' (e) := (hV e).comp (B.piecewise η ·) (by simp +contextual [piecewise])
  --> hV' : ∀ (e : E), Loc (s e) (K e) fun σ => V e (B.piecewise η σ)
  let k (e) := if Disjoint (s e) B then 0 else 4 * K e
  let c (e z) := T z - m e z + k e
  have hl (e y) : m e y ≤ ld y := (single_le_sum (fun e _ => m0 e y) (mem_univ e)).trans (hm y)
  have c0 (e z) : 0 ≤ T z - m e z := by linarith [hl e z, hT z]
  have hs (z) : ∑ e with z ∈ s e, m e z ≤ T z := (sum_le_univ_sum_of_nonneg (m0 · z)).trans ((hm z).trans (hT z))
  have key (e z) (hz : z ∉ B) (hze : z ∈ s e) : k e + K e * ∑ y ∈ (s e ∩ Λ).erase z, c e y ≤ m e z := by
    refine le_trans ?_ (h e z hze)
    --> ⊢ k e + K e * ∑ y ∈ (s e ∩ Λ).erase z, c e y ≤ K e * ∑ z ∈ (s e).erase z, (T z - m e z)
    have := K0 e
    --> this : 0 ≤ K e
    simp only [c, k]; split_ifs with hd
    --> hd : Disjoint (s e) B
    --> ⊢ 0 + K e * ∑ x ∈ (s e ∩ Λ).erase z, (T x - m e x + 0) ≤ K e * ∑ z ∈ (s e).erase z, (T z - m e z)
    · simp only [add_zero, zero_add]; gcongr; /-> ⊢ ∀ i ∈ (s e).erase z, i ∉ (s e ∩ Λ).erase z → 0 ≤ T i - m e i -/ exacts [fun _ _ _ => c0 _ _, inter_subset_left]
    --> hd : ¬Disjoint (s e) B
    --> ⊢ 4 * K e + K e * ∑ x ∈ (s e ∩ Λ).erase z, (T x - m e x + 4 * K e) ≤ K e * ∑ z ∈ (s e).erase z, (T z - m e z)
    obtain ⟨b, hb, hb'⟩ := not_disjoint_iff.1 hd
    --> b : ι;  hb : b ∈ s e;  hb' : b ∈ B
    have h1 := sum_le_sum_of_subset_of_nonneg (show insert b ((s e ∩ Λ).erase z) ⊆ (s e).erase z by grind) fun z _ _ => c0 e z
    --> h1 : ∑ i ∈ insert b ((s e ∩ Λ).erase z), (T i - m e i) ≤ ∑ i ∈ (s e).erase z, (T i - m e i)
    rw [sum_insert (by simp [disjoint_left.1 hBΛ hb'])] at h1
    --> h1 : T b - m e b + ∑ x ∈ (s e ∩ Λ).erase z, (T x - m e x) ≤ ∑ i ∈ (s e).erase z, (T i - m e i)
    have h2 : K e * #((s e ∩ Λ).erase z) ≤ 1 := le_trans (by gcongr; grind) (hK e)
    rw [sum_add_distrib, sum_const, nsmul_eq_mul, mul_comm 4, ← mul_add]
    --> ⊢ K e * (4 + (∑ x ∈ (s e ∩ Λ).erase z, (T x - m e x) + ↑(#((s e ∩ Λ).erase z)) * (K e * 4))) ≤ …
    gcongr; /-> ⊢ 4 + … ≤ ∑ z ∈ (s e).erase z, (T z - m e z) -/ linarith [hB b hb', hl e b]
  have hf (y τ a) : |(∑ e, V e (B.piecewise η (update τ y a)) - ∑ e, V e (update τ y a)) -
      (∑ e, V e (B.piecewise η τ) - ∑ e, V e τ)| ≤ ∑ e with y ∈ s e, k e := by
    simp only [← sum_sub_distrib, sum_filter, k]
    --> ⊢ |∑ x, (V x (B.piecewise η (update τ y a)) - V x (update τ y a) - (V x (B.piecewise η τ) - V x τ))| ≤ ∑ a, if y ∈ s a then if Disjoint (s a) B then 0 else 4 * K a else 0
    refine (abs_sum_le_sum_abs _ _).trans (sum_le_sum fun e _ => ?_)
    --> e : E;  x✝ : e ∈ univ
    --> ⊢ |V e (B.piecewise η (update τ y a)) - V e (update τ y a) - (V e (B.piecewise η τ) - V e τ)| ≤ if y ∈ s e then if Disjoint (s e) B then 0 else 4 * K e else 0
    split_ifs with h1 h2
    --> h1 : y ∈ s e;  h2 : Disjoint (s e) B
    --> ⊢ |V e (B.piecewise η (update τ y a)) - V e (update τ y a) - (V e (B.piecewise η τ) - V e τ)| ≤ 0
    · have this (τ) := (hV e).1 (B.piecewise η τ) τ fun x hx => by simp [disjoint_left.1 h2 hx]
      --> this : ∀ (τ : ι → Bool), V e (B.piecewise η τ) = V e τ
      simp [this]
    --> h1 : y ∈ s e;  h2 : ¬Disjoint (s e) B
    --> ⊢ |V e (B.piecewise η (update τ y a)) - V e (update τ y a) - (V e (B.piecewise η τ) - V e τ)| ≤ 4 * K e
    · grw [abs_sub, abs_sub, abs_sub, (hV e).2, (hV e).2, (hV e).2, (hV e).2]; /-> ⊢ K e + K e + (K e + K e) ≤ 4 * K e -/ linarith
    --> h1 : y ∉ s e
    --> ⊢ |V e (B.piecewise η (update τ y a)) - V e (update τ y a) - (V e (B.piecewise η τ) - V e τ)| ≤ 0
    · have : ∀ x ∈ s e, update τ y a x = τ x := by grind
      simp [(hV e).1 _ _ this, (hV' e).1 _ _ this]
  have P := pert (𝓔 := univ) (s := s) (K := K) (c := c) (Λ := Λ) (f := fun τ => ∑ e, V e (B.piecewise η τ) - ∑ e, V e τ) hf
    (fun e z => add_nonneg (c0 e z) (by have := K0 e; positivity)) fun e _ z hz => by
      --> e : E;  x✝ : e ∈ univ;  z : ι;  hz : z ∈ s e ∩ Λ
      --> ⊢ ∑ e with z ∈ s e, k e + ∑ d ∈ {x | z ∈ s x}.erase e, K d * ∑ y ∈ (s d ∩ Λ).erase z, c d y ≤ c e z
      have hz' := mem_inter.1 hz
      --> hz' : z ∈ s e ∧ z ∈ Λ
      have he : e ∈ univ.filter (z ∈ s ·) := by simp [hz']
      have h1 := hs z
      --> h1 : ∑ e with z ∈ s e, m e z ≤ T z
      have h2 := sum_le_sum (s := (univ.filter (z ∈ s ·)).erase e) fun d hd => key d z (disjoint_right.1 hBΛ hz'.2)
        (mem_filter.1 (mem_of_mem_erase hd)).2
      --> h2 : ∑ i ∈ {x | z ∈ s x}.erase e, (k i + K i * ∑ y ∈ (s i ∩ Λ).erase z, c i y) ≤ ∑ i ∈ {x | z ∈ s x}.erase e, m i z
      rw [← add_sum_erase _ _ he] at h1 ⊢
      --> h1 : m e z + ∑ x ∈ {x | z ∈ s x}.erase e, m x z ≤ T z
      --> ⊢ k e + ∑ x ∈ {x | z ∈ s x}.erase e, k x + … ≤ c e z
      rw [sum_add_distrib] at h2
      --> h2 : ∑ x ∈ {x | z ∈ s x}.erase e, k x + ∑ x ∈ {x | z ∈ s x}.erase e, K x * ∑ y ∈ (s x ∩ Λ).erase z, c x y ≤ ∑ i ∈ {x | z ∈ s x}.erase e, m i z
      linarith [show c e z = T z - m e z + k e from rfl]
  --> P : Pert univ s K c (fun τ => ∑ e, V e (B.piecewise η τ) - ∑ e, V e τ) Λ
  refine logZ_mvt cfgs_ne cfgs_ne fun u u0 u1 => osc_sum (f := fun σ => av (cfgs Λ σ) _ _) (fun z hz σ a => ?_) hσ
  --> hσ : ∀ x ∉ A, σ' x = σ✝ x;  u : ℝ;  u0 : 0 ≤ u;  u1 : u ≤ 1;  z : ι;  hz : z ∈ A;  a : Bool
  --> ⊢ |(av (cfgs Λ (update σ z a)) (fun x => ∑ e, V e x + u * ((fun σ => ∑ e, V e σ) (B.piecewise η x) - ∑ e, V e x)) fun x => (fun σ => ∑ e, V e σ) (B.piecewise η x) - ∑ e, V e x) - av (cfgs Λ σ) (fun x => ∑ e, V e x + u * ((fun σ => ∑ e, V e σ) (B.piecewise η x) - ∑ e, V e x)) fun x => (fun σ => ∑ e, V e σ) (B.piecewise η x) - ∑ e, V e x| ≤ T z
  have := P.infl hf (fun e => (hV e).mix (hV' e) u0 u1) (hA z hz).1 σ a
  --> this : |(av (cfgs Λ (update σ z a)) (fun τ => ∑ e, (V e τ + u * (V e (B.piecewise η τ) - V e τ))) fun τ => ∑ e, V e (B.piecewise η τ) - ∑ e, V e τ) - av (cfgs Λ σ) (fun τ => ∑ e, (V e τ + u * (V e (B.piecewise η τ) - V e τ))) fun τ => ∑ e, V e (B.piecewise η τ) - ∑ e, V e τ| ≤ ∑ e with z ∈ s e, k e + ∑ e with z ∈ s e, K e * ∑ y ∈ s e ∩ Λ, c e y
  simp only [sum_add_distrib, ← mul_sum _ _ u, sum_sub_distrib] at this
  --> this : |(av (cfgs Λ (update σ z a)) (fun τ => ∑ x, V x τ + u * (∑ x, V x (B.piecewise η τ) - ∑ x, V x τ)) …) - av (cfgs Λ σ) (fun τ => ∑ x, V x τ + u * (∑ x, V x (B.piecewise η τ) - ∑ x, V x τ)) …| ≤ …
  refine this.trans (le_trans ?_ (hs z))
  --> ⊢ ∑ e with z ∈ s e, k e + ∑ e with z ∈ s e, K e * ∑ y ∈ s e ∩ Λ, c e y ≤ ∑ e with z ∈ s e, m e z
  rw [← sum_add_distrib]
  --> ⊢ ∑ x with z ∈ s x, (k x + K x * ∑ y ∈ s x ∩ Λ, c x y) ≤ ∑ e with z ∈ s e, m e z
  exact sum_le_sum fun e he => by simpa [(hA z hz).1] using key e z (hA z hz).2 (mem_filter.1 he).2

lemma Ok.good (h : Ok T H ld) : Good T H ld := ⟨Unit, inferInstance, fun _ => H, fun _ => ld, by simp [h]⟩
lemma Good.mono (h : Good T H ld) (h1 : ∀ σ, H' σ = H σ) (h2 : ∀ y, ld y ≤ ld' y) : Good T H' ld' := by
  obtain ⟨E, i, V, m, h, rfl, hm⟩ := h
  --> E : Type;  i : Fintype E;  V : E → (ι → Bool) → ℝ;  m : E → ι → ℝ;  h : ∀ (e : E), Ok T (V e) (m e)
  --> hm : ∀ (y : ι), ∑ e, m e y ≤ ld y;  h1 : ∀ (σ : ι → Bool), H' σ = (fun σ => ∑ e, V e σ) σ
  exact ⟨E, i, V, m, h, funext h1, fun y => (hm y).trans (h2 y)⟩
lemma Good.zero : Good T (fun _ => 0) fun _ => 0 := ⟨Empty, inferInstance, 0, 0, by simp⟩
lemma Good.add (h : Good T H ld) (h' : Good T H' ld') : Good T (fun σ => H σ + H' σ) fun y => ld y + ld' y := by
  obtain ⟨E, _, V, m, h, rfl, hm⟩ := h
  --> E : Type;  w✝ : Fintype E;  V : E → (ι → Bool) → ℝ;  m : E → ι → ℝ;  h : ∀ (e : E), Ok T (V e) (m e)
  --> hm : ∀ (y : ι), ∑ e, m e y ≤ ld y
  --> ⊢ Good T (fun σ => (fun σ => ∑ e, V e σ) σ + H' σ) fun y => ld y + ld' y
  obtain ⟨E', _, V', m', h', rfl, hm'⟩ := h'
  --> E' : Type;  w✝ : Fintype E';  V' : E' → (ι → Bool) → ℝ;  m' : E' → ι → ℝ
  --> h' : ∀ (e : E'), Ok T (V' e) (m' e);  hm' : ∀ (y : ι), ∑ e, m' e y ≤ ld' y
  --> ⊢ Good T (fun σ => (fun σ => ∑ e, V e σ) σ + (fun σ => ∑ e, V' e σ) σ) fun y => ld y + ld' y
  exact ⟨E ⊕ E', inferInstance, Sum.elim V V', Sum.elim m m', by simp [*, add_le_add]⟩
lemma Good.sum (t : Finset E) {H : E → (ι → Bool) → ℝ} {ld : E → ι → ℝ} (h : ∀ e ∈ t, Good T (H e) (ld e)) :
    Good T (fun σ => ∑ e ∈ t, H e σ) fun y => ∑ e ∈ t, ld e y := by
  induction t using cons_induction with
  --> h : ∀ e ∈ ∅, Good T (H e) (ld e)  ⊢ Good T (fun σ => ∑ e ∈ ∅, H e σ) fun y => ∑ e ∈ ∅, ld e y
  | empty => exact .zero
  --> a : E;  h✝ : a ∉ t
  --> ih : (∀ e ∈ t, Good T (H e) (ld e)) → Good T (fun σ => ∑ e ∈ t, H e σ) fun y => ∑ e ∈ t, ld e y
  --> h : ∀ e ∈ cons a t h✝, Good T (H e) (ld e)
  --> ⊢ Good T (fun σ => ∑ e ∈ cons a t h✝, H e σ) fun y => ∑ e ∈ cons a t h✝, ld e y
  | cons a t _ ih => simpa only [Finset.sum_cons] using (h a (by simp)).add (ih (by grind))
lemma Good.nonneg (h : Good T H ld) (y) : 0 ≤ ld y := by
  obtain ⟨E, _, V, m, h, rfl, hm⟩ := h
  --> E : Type;  w✝ : Fintype E;  V : E → (ι → Bool) → ℝ;  m : E → ι → ℝ;  h : ∀ (e : E), Ok T (V e) (m e)
  --> hm : ∀ (y : ι), ∑ e, m e y ≤ ld y
  choose s K hV hK m0 h using h
  --> s : E → Finset ι;  K : E → ℝ;  hV : ∀ (e : E), Loc (s e) (K e) (V e)
  --> hK : ∀ (e : E), K e * ↑(#(s e)) ≤ 1;  m0 : ∀ (e : E) (y : ι), 0 ≤ m e y
  --> h : ∀ (e : E), ∀ y ∈ s e, K e * ∑ z ∈ (s e).erase y, (T z - m e z) ≤ m e y
  exact (sum_nonneg fun e _ => m0 e y).trans (hm y)

lemma Good.push (h : Good T H ld) (j : ι → κ) (c : ℝ) (T' ld' : κ → ℝ) (hj : Injective j) (hc : 0 ≤ c)
    (hT : ∀ x, T' (j x) = c * T x ∧ ld' (j x) = c * ld x) (h0 : ∀ y, 0 ≤ ld' y) :
    Good T' (fun σ => H fun x => σ (j x)) ld' := by
  obtain ⟨E, i, V, m, h, rfl, hm⟩ := h
  --> E : Type;  i : Fintype E;  V : E → (ι → Bool) → ℝ;  m : E → ι → ℝ;  h : ∀ (e : E), Ok T (V e) (m e)
  --> hm : ∀ (y : ι), ∑ e, m e y ≤ ld y  ⊢ Good T' (fun σ => (fun σ => ∑ e, V e σ) fun x => σ (j x)) ld'
  refine ⟨E, i, _, fun e => extend j (c * m e ·) 0, fun e => ?_, rfl, fun y => ?_⟩
  --> e : E  ⊢ Ok T' (fun σ => V e fun x => σ (j x)) ((fun e => extend j (fun x => c * m e x) 0) e)
  · obtain ⟨s, K, hV, hK, m0, h⟩ := h e
    --> s : Finset ι;  K : ℝ;  hV : Loc s K (V e);  hK : K * ↑(#s) ≤ 1;  m0 : ∀ (y : ι), 0 ≤ m e y
    --> h : ∀ y ∈ s, K * ∑ z ∈ s.erase y, (T z - m e z) ≤ m e y
    refine ⟨s.image j, K, ⟨fun σ τ e => hV.1 _ _ (by grind), fun _ => hV.2 _⟩,
      by rwa [card_image_of_injective _ hj], extend_nonneg (fun x => mul_nonneg hc (m0 x)) le_rfl, forall_mem_image.2 fun y hy => ?_⟩
    --> y : ι;  hy : y ∈ s
    --> ⊢ K * ∑ z ∈ (image j s).erase (j y), (T' z - … e z) ≤ (fun e => extend j (fun x => c * m e x) 0) e (j y)
    simp only [← image_erase hj, sum_image hj.injOn, hj.extend_apply, hT, ← mul_sub, ← mul_sum, mul_left_comm K]
    --> ⊢ c * (K * ∑ i ∈ s.erase y, (T i - m e i)) ≤ c * m e y
    grw [h y hy]
  --> y : κ  ⊢ ∑ e, (fun e => extend j (fun x => c * m e x) 0) e y ≤ ld' y
  · by_cases hy : ∃ x, j x = y
    --> hy : ∃ x, j x = y
    · obtain ⟨x, rfl⟩ := hy
      --> x : ι  ⊢ ∑ e, (fun e => extend j (fun x => c * m e x) 0) e (j x) ≤ ld' (j x)
      simp only [hj.extend_apply, hT, ← mul_sum]; /-> ⊢ c * ∑ i, m i x ≤ c * ld x -/ grw [hm]
    --> hy : ¬∃ x, j x = y
    · simp [extend_apply' _ _ _ hy, h0]

end Is
end
end

section -- I.Strip

/-! Powers of the diagonal transfer matrix of a slab are nearly of rank one. -/
open Finset Real Function Matrix
noncomputable section
namespace Is
variable {R Q Q' : Type} [Fintype R] [DecidableEq R] [Fintype Q] [DecidableEq Q] {μ C : ℝ}

def lay (σ : ℤ × R → Bool) (i : ℕ) (x : R) : Bool := σ (i, x)
def rows (M : ℕ) : Finset (ℤ × R) := Ioc 0 (M : ℤ) ×ˢ univ
@[simp, grind =] lemma mem_rows {M} {p : ℤ × R} : p ∈ rows M ↔ 0 < p.1 ∧ p.1 ≤ M := by simp [rows]
abbrev Sq (Q : Type) := Matrix Q Q ℝ
def pathW (t : Sq (R → Bool)) (M : ℕ) (τ : ℤ × R → Bool) := ∏ i ∈ range M, t (lay τ i) (lay τ (i + 1))

lemma sum_lay (i : ℕ) (σ) (F : (R → Bool) → ℝ) : ∑ τ ∈ cfgs ({(i : ℤ)} ×ˢ univ) σ, F (lay τ i) = ∑ a, F a := by
  apply sum_nbij' (lay · i) (fun a p => if p.1 = i then a p.2 else σ p) <;> simp [funext_iff, lay] <;> grind

lemma lay_eq {σ τ : ℤ × R → Bool} {Λ} {i : ℕ} (h : τ ∈ cfgs Λ σ) (hi : ∀ x, ((i : ℤ), x) ∉ Λ) : lay τ i = lay σ i :=
  funext fun x => mem_cfgs.1 h _ (hi x)

lemma peelRows (t : Sq (R → Bool)) (K M : ℕ) (σ) (G : (ℤ × R → Bool) → ℝ) (F)
    (hG : ∀ τ υ, (∀ i ≤ K, lay υ i = lay τ i) → G υ = G τ) :
    ∑ τ ∈ cfgs (rows (K + M)) σ, pathW t (K + M) τ * (G τ * F (lay τ (K + M))) =
    ∑ τ ∈ cfgs (rows K) σ, pathW t K τ * (G τ * (t ^ M *ᵥ F) (lay τ K)) := by
  induction M generalizing F with
  --> ⊢ ∑ τ ∈ cfgs (rows (K + 0)) σ, pathW t (K + 0) τ * (G τ * F (lay τ (K + 0))) = ∑ τ ∈ cfgs (rows K) σ, pathW t K τ * (G τ * (t ^ 0 *ᵥ F) (lay τ K))
  | zero => simp
  | succ M ih =>
    --> ih : ∀ (F : (R → Bool) → ℝ), ∑ τ ∈ cfgs (rows (K + M)) σ, pathW t (K + M) τ * (G τ * F (lay τ (K + M))) = ∑ τ ∈ cfgs (rows K) σ, pathW t K τ * (G τ * (t ^ M *ᵥ F) (lay τ K))
    --> ⊢ ∑ τ ∈ cfgs (rows (K + (M + 1))) σ, pathW t (K + (M + 1)) τ * (G τ * F (lay τ (K + (M + 1)))) = ∑ τ ∈ cfgs (rows K) σ, pathW t K τ * (G τ * (t ^ (M + 1) *ᵥ F) (lay τ K))
    rw [pow_succ, ← mulVec_mulVec, ← ih, ← add_assoc, sum_cfgs_split (Λ' := {((K + M + 1 : ℕ) : ℤ)} ×ˢ univ) (by grind)]
    --> ⊢ ∑ τ ∈ cfgs (rows (K + M + 1) \ {↑(K + M + 1)} ×ˢ univ) σ, ∑ υ ∈ cfgs ({↑(K + M + 1)} ×ˢ univ) τ, pathW t (K + M + 1) υ * (G υ * F (lay υ (K + M + 1))) = ∑ τ ∈ cfgs (rows (K + M)) σ, pathW t (K + M) τ * (G τ * (t *ᵥ F) (lay τ (K + M)))
    refine sum_congr (by congr 1; grind) fun τ _ => ?_
    --> τ : ℤ × R → Bool;  x✝ : τ ∈ cfgs (rows (K + M)) σ
    --> ⊢ ∑ υ ∈ cfgs ({↑(K + M + 1)} ×ˢ univ) τ, pathW t (K + M + 1) υ * (G υ * F (lay υ (K + M + 1))) = pathW t (K + M) τ * (G τ * (t *ᵥ F) (lay τ (K + M)))
    rw [mulVec, dotProduct, mul_sum, mul_sum, ← sum_lay (K + M + 1) τ]
    --> ⊢ … = ∑ τ_1 ∈ cfgs ({↑(K + M + 1)} ×ˢ univ) τ, pathW t (K + M) τ * (G τ * (t (lay τ (K + M)) (lay τ_1 (K + M + 1)) * F (lay τ_1 (K + M + 1))))
    refine sum_congr rfl fun υ hυ => ?_
    --> υ : ℤ × R → Bool;  hυ : υ ∈ cfgs ({↑(K + M + 1)} ×ˢ univ) τ
    --> ⊢ … = pathW t (K + M) τ * (G τ * (t (lay τ (K + M)) (lay υ (K + M + 1)) * F (lay υ (K + M + 1))))
    have e (i) (hi : i ≤ K + M) : lay υ i = lay τ i := lay_eq hυ (by grind)
    rw [pathW, prod_range_succ, hG τ υ (by grind), e _ le_rfl, prod_congr rfl fun i hi => by rw [e i (by grind), e _ (by grind)], pathW]
    --> ⊢ (∏ i ∈ range (K + M), t (lay τ i) (lay τ (i + 1))) * … * (G τ * F (lay υ (K + M + 1))) = (∏ i ∈ range (K + M), t (lay τ i) (lay τ (i + 1))) * (G τ * (t (lay τ (K + M)) (lay υ (K + M + 1)) * F (lay υ (K + M + 1))))
    ring

lemma peelAll (t : Sq (R → Bool)) (M : ℕ) (σ F) :
    ∑ τ ∈ cfgs (rows M) σ, pathW t M τ * F (lay τ M) = (t ^ M *ᵥ F) (lay σ 0) := by
  simpa [pathW, rows] using peelRows t 0 M σ 1 F (by simp)

def Good2 (μ : ℝ) (τ : R → ℝ) (h : (R → Bool) → (R → Bool) → ℝ) (m1 m2 : R → ℝ) :=
  Good (Sum.elim (μ * τ ·) τ) (fun σ => h (fun x => σ (.inl x)) fun x => σ (.inr x)) (Sum.elim (μ * m1 ·) m2)

def MixOK (W : Sq Q) (d μ C : ℝ) : Prop := ∃ (R : Type) (_ : Fintype R) (_ : DecidableEq R) (q : (R → Bool) ≃ Q)
  (h g τ m0 m1 m2 : _), (∀ a b, W (q a) (q b) = exp (h a b + (g a + g b) / (2 * d))) ∧ Good τ g m0 ∧ Good2 μ τ h m1 m2 ∧
    (∀ x, m0 x + d * m1 x + d * m2 x ≤ τ x ∧ d * m2 x + 8 ≤ τ x) ∧ ∑ x, τ x ≤ C

def CR (t : Sq Q) (c : ℝ) := ∀ a b a' b', t a b * t a' b' ≤ exp c * (t a b' * t a' b)

theorem MixOK.cr {W : Sq Q} (H : MixOK W 1 μ C) (hμ : 0 < μ) (M : ℕ) : CR (W ^ (M + 1)) (μ ^ (M + 1) * C) := by
  obtain ⟨R, _, _, q, h, g, τ, m0, m1, m2, hW, hg, hh, hτ, hC⟩ := H
  --> R : Type;  w✝¹ : Fintype R;  w✝ : DecidableEq R;  q : (R → Bool) ≃ Q;  h : (R → Bool) → (R → Bool) → ℝ
  --> g : (R → Bool) → ℝ;  τ m0 m1 m2 : R → ℝ
  --> hW : ∀ (a b : R → Bool), W (q a) (q b) = rexp (h a b + (g a + g b) / (2 * 1));  hg : Good τ g m0
  --> hh : Good2 μ τ h m1 m2;  hτ : ∀ (x : R), m0 x + 1 * m1 x + 1 * m2 x ≤ τ x ∧ 1 * m2 x + 8 ≤ τ x
  --> hC : ∑ x, τ x ≤ C
  have p0 := hg.nonneg
  --> p0 : ∀ (y : R), 0 ≤ m0 y
  have p1 (x) : 0 ≤ m1 x := by simpa [hμ] using hh.nonneg (.inl x)
  have p2 (x) : 0 ≤ m2 x := hh.nonneg (.inr x)
  obtain ⟨w, w0, w1, w2, w3⟩ : ∃ w : ℤ → ℝ, (∀ i, 0 < w i) ∧ (∀ i, w i = w (i + 1) * μ) ∧ w 0 = μ ^ (M + 1) ∧ w (M + 1) = 1 :=
    ⟨fun i => μ ^ (M + 1 - i), fun _ => by positivity, fun i => by rw [← zpow_add_one₀ hμ.ne']; grind, by norm_cast, by simp⟩
  let H (k σ) := ∑ i ∈ range k, (h (lay σ i) (lay σ (i + 1)) + g (lay σ i))
  have G (k : ℕ) : Good (fun p => w p.1 * τ p.2) (H k) fun p =>
      w p.1 * ((if p.1 < k then m0 p.2 + m1 p.2 else 0) + if p.1 ≤ k then m2 p.2 else 0) := by
    induction k with
    --> ⊢ Good (fun p => w p.1 * τ p.2) (H 0) fun p => w p.1 * ((if p.1 < ↑0 then m0 p.2 + m1 p.2 else 0) + if p.1 ≤ ↑0 then m2 p.2 else 0)
    | zero => exact Good.zero.mono (by simp [H]) fun y => mul_nonneg (w0 _).le (by grind)
    | succ k ih =>
      --> ih : Good (fun p => w p.1 * τ p.2) (H k) fun p => w p.1 * ((if p.1 < ↑k then m0 p.2 + m1 p.2 else 0) + if p.1 ≤ ↑k then m2 p.2 else 0)
      --> ⊢ Good (fun p => w p.1 * τ p.2) (H (k + 1)) fun p => w p.1 * ((if p.1 < ↑(k + 1) then m0 p.2 + m1 p.2 else 0) + if p.1 ≤ ↑(k + 1) then m2 p.2 else 0)
      refine (ih.add ((hh.push (Sum.elim ((k : ℤ), ·) (k + 1, ·)) (w (k + 1)) _
        (fun p => w p.1 * if p.1 = k then m1 p.2 else if p.1 = k + 1 then m2 p.2 else 0) ?_ (w0 _).le ?_ ?_).add
        (hg.push ((k : ℤ), ·) (w k) _ (fun p => w p.1 * if p.1 = k then m0 p.2 else 0) ?_ (w0 _).le (by simp) ?_))).mono
        (fun σ => sum_range_succ _ _) fun y => ?_
      --> ⊢ Injective ((fun x => (↑k, x)) ⊕ᵥ fun x => (↑k + 1, x))
      · simp [Injective]
      · exact Sum.forall.2 ⟨fun x => by dsimp; simp only [w1 k, mul_assoc, and_self, if_true], by simp⟩
      --> ⊢ ∀ (y : ℤ × R), 0 ≤ w y.1 * if y.1 = ↑k then m1 y.2 else if y.1 = ↑k + 1 then m2 y.2 else 0
      · exact fun y => mul_nonneg (w0 _).le (by grind)
      --> ⊢ Injective fun x => (↑k, x)
      · simp [Injective]
      --> ⊢ ∀ (y : ℤ × R), 0 ≤ w y.1 * if y.1 = ↑k then m0 y.2 else 0
      · exact fun y => mul_nonneg (w0 _).le (by grind)
      --> y : ℤ × R
      --> ⊢ w y.1 * ((if y.1 < ↑k then m0 y.2 + m1 y.2 else 0) + if y.1 ≤ ↑k then m2 y.2 else 0) + ((w y.1 * if y.1 = ↑k then m1 y.2 else if y.1 = ↑k + 1 then m2 y.2 else 0) + w y.1 * if y.1 = ↑k then m0 y.2 else 0) ≤ w y.1 * ((if y.1 < ↑(k + 1) then m0 y.2 + m1 y.2 else 0) + if y.1 ≤ ↑(k + 1) then m2 y.2 else 0)
      · simp only [← mul_add]; /-> ⊢ w y.1 * (… + ((if y.1 = ↑k then m1 y.2 else if y.1 = ↑k + 1 then m2 y.2 else 0) + if y.1 = ↑k then m0 y.2 else 0)) ≤ … -/ exact mul_le_mul_of_nonneg_left (by clear * -; grind) (w0 _).le
  have e0 (k : ℕ) : (W.submatrix q q) ^ k = (W ^ k).submatrix q q := by induction k <;> simp [pow_succ, *, -w1]
  have e1 (σ : ℤ × R → Bool) : (W ^ (M + 1)) (q (lay σ 0)) (q (lay σ (M + 1))) =
      exp (log (Zs (cfgs (rows M) σ) (H (M + 1))) + (g (lay σ (M + 1)) - g (lay σ 0)) / 2) := by
    rw [← submatrix_apply (W ^ _) q q, ← e0, pow_succ, exp_add, exp_log (Zs_pos cfgs_ne _), Zs, sum_mul]
    --> ⊢ (submatrix W ⇑q ⇑q ^ M * submatrix W ⇑q ⇑q) (lay σ 0) (lay σ (M + 1)) = ∑ i ∈ cfgs (rows M) σ, rexp (H (M + 1) i) * rexp ((g (lay σ (M + 1)) - g (lay σ 0)) / 2)
    refine (peelAll _ M σ _).symm.trans (sum_congr rfl fun υ hυ => ?_)
    --> υ : ℤ × R → Bool;  hυ : υ ∈ cfgs (rows M) σ
    --> ⊢ pathW (submatrix W ⇑q ⇑q) M υ * submatrix W (⇑q) (⇑q) (lay υ M) (lay σ (M + 1)) = rexp (H (M + 1) υ) * …
    rw [← lay_eq hυ (by simp), ← lay_eq (i := 0) hυ (by simp), ← sum_range_sub fun i => g (lay υ i), pathW, ← prod_range_succ]
    --> ⊢ ∏ x ∈ range (M + 1), submatrix W (⇑q) (⇑q) (lay υ x) (lay υ (x + 1)) = rexp (H (M + 1) υ) * rexp ((∑ i ∈ range (M + 1), (g (lay υ (i + 1)) - g (lay υ i))) / 2)
    simp only [submatrix_apply, hW, ← exp_sum, ← exp_add, H, sum_div, ← sum_add_distrib]
    --> ⊢ rexp (∑ x ∈ range (M + 1), (h (lay υ x) (lay υ (x + 1)) + (g (lay υ x) + g (lay υ (x + 1))) / (2 * 1))) = rexp (∑ x ∈ range (M + 1), (h (lay υ x) (lay υ (x + 1)) + g (lay υ x) + (g (lay υ (x + 1)) - g (lay υ x)) / 2))
    congr 2 with i; /-> i : ℕ  ⊢ h (lay υ i) (lay υ (i + 1)) + (g (lay υ i) + g (lay υ (i + 1))) / (2 * 1) = h (lay υ i) (lay υ (i + 1)) + g (lay υ i) + (g (lay υ (i + 1)) - g (lay υ i)) / 2 -/ ring
  simp only [CR, q.surjective.forall]
  --> ⊢ ∀ (x x_1 x_2 x_3 : R → Bool), (W ^ (M + 1)) (q x) (q x_1) * (W ^ (M + 1)) (q x_2) (q x_3) ≤ rexp (μ ^ (M + 1) * C) * ((W ^ (M + 1)) (q x) (q x_3) * (W ^ (M + 1)) (q x_2) (q x_1))
  intro a b a' b'
  --> a b a' b' : R → Bool
  --> ⊢ (W ^ (M + 1)) (q a) (q b) * (W ^ (M + 1)) (q a') (q b') ≤ rexp (μ ^ (M + 1) * C) * ((W ^ (M + 1)) (q a) (q b') * (W ^ (M + 1)) (q a') (q b))
  let f (a b : R → Bool) (p : ℤ × R) := if p.1 = 0 then a p.2 else p.1 = M + 1 && b p.2
  have e2 (a b) : lay (f a b) 0 = a ∧ lay (f a b) (M + 1) = b := by simp only [funext_iff, lay, f]; clear w1; /-> ⊢ (∀ (x : R), (if ↑0 = 0 then a x else decide (↑0 = ↑M + 1) && b x) = a x) ∧ ∀ (x : R), (if ↑(M + 1) = 0 then a x else decide (↑(M + 1) = ↑M + 1) && b x) = b x -/ grind
  have e3 (a) : ({(M + 1 : ℤ)} ×ˢ univ).piecewise (fun p => b p.2) (f a b') = f a b := by
    ext; simp only [piecewise, f]; clear w1; /-> x✝ : ℤ × R  ⊢ (if x✝ ∈ {↑M + 1} ×ˢ univ then b x✝.2 else if x✝.1 = 0 then a x✝.2 else decide (x✝.1 = ↑M + 1) && b' x✝.2) = if x✝.1 = 0 then a x✝.2 else decide (x✝.1 = ↑M + 1) && b x✝.2 -/ grind
  have e4 (a b) := e1 (f a b)
  --> e4 : ∀ (a b : R → Bool), (W ^ (M + 1)) (q (lay (f a b) 0)) (q (lay (f a b) (M + 1))) = rexp (log (Zs (cfgs (rows M) (f a b)) (H (M + 1))) + (g (lay (f a b) (M + 1)) - g (lay (f a b) 0)) / 2)
  clear w1
  have := (G (M + 1)).cross (Λ := rows M) (A := {0} ×ˢ univ) (B := {(M + 1 : ℤ)} ×ˢ univ) (σ := f a' b') (σ' := f a b')
    (fun y => mul_le_mul_of_nonneg_left (by grind) (w0 _).le) (by simp +contextual [w3]; simpa using fun x => (hτ x).2) (by grind [disjoint_left]) (by grind) (by grind) (b ·.2)
  --> this : |log (Zs (cfgs (rows M) (({↑M + 1} ×ˢ univ).piecewise (fun x => b x.2) (f a b'))) (H (M + 1))) - log (Zs (cfgs (rows M) (f a b')) (H (M + 1))) - (log (Zs (cfgs (rows M) (({↑M + 1} ×ˢ univ).piecewise (fun x => b x.2) (f a' b'))) (H (M + 1))) - log (Zs (cfgs (rows M) (f a' b')) (H (M + 1))))| ≤ ∑ y ∈ {0} ×ˢ univ, w y.1 * τ y.2
  simp only [e3, sum_product, sum_singleton, ← mul_sum, w2] at this
  --> this : |log (Zs (cfgs (rows M) (f a b)) (H (M + 1))) - … - (log (Zs (cfgs (rows M) (f a' b)) (H (M + 1))) - …)| ≤ μ ^ (M + 1) * ∑ i, τ i
  grw [hC, ← le_abs_self] at this
  --> this : … ≤ μ ^ (M + 1) * C
  simp only [e2] at e4
  --> e4 : ∀ (a b : R → Bool), (W ^ (M + 1)) (q a) (q b) = rexp (… + (g b - g a) / 2)
  simp only [e4, ← exp_add, exp_le_exp]
  --> ⊢ log (Zs (cfgs (rows M) (f a b)) (H (M + 1))) + (g b - g a) / 2 + (log (Zs (cfgs (rows M) (f a' b')) (H (M + 1))) + (g b' - g a') / 2) ≤ μ ^ (M + 1) * C + (log (Zs (cfgs (rows M) (f a b')) (H (M + 1))) + (g b' - g a) / 2 + (log (Zs (cfgs (rows M) (f a' b)) (H (M + 1))) + (g b - g a') / 2))
  linarith

/-- The diagonal transfer matrix on a ring, with a reflection that makes it symmetric. -/
def ringT (n : ℕ) [NeZero n] (W : Matrix Q Q' ℝ) : Matrix (ZMod n → Q) (ZMod n → Q') ℝ :=
  fun a b => ∏ j, W (a j) (b (0 - j)) * W (a j) (b (1 - j))

theorem MixOK.ring {W : Sq Q} (H : MixOK W 2 μ C) (n : ℕ) [NeZero n] : MixOK (ringT n W) 1 μ (n * C) := by
  obtain ⟨R, _, _, q, h, g, τ, m0, m1, m2, hW, hg, hh, hτ, hC⟩ := H
  --> R : Type;  w✝¹ : Fintype R;  w✝ : DecidableEq R;  q : (R → Bool) ≃ Q;  h : (R → Bool) → (R → Bool) → ℝ
  --> g : (R → Bool) → ℝ;  τ m0 m1 m2 : R → ℝ
  --> hW : ∀ (a b : R → Bool), W (q a) (q b) = rexp (h a b + (g a + g b) / (2 * 2));  hg : Good τ g m0
  --> hh : Good2 μ τ h m1 m2;  hτ : ∀ (x : R), m0 x + 2 * m1 x + 2 * m2 x ≤ τ x ∧ 2 * m2 x + 8 ≤ τ x
  --> hC : ∑ x, τ x ≤ C
  have p0 := hg.nonneg
  --> p0 : ∀ (y : R), 0 ≤ m0 y
  have p1 := Sum.forall.1 hh.nonneg
  --> p1 : (∀ (a : R), 0 ≤ ((fun x => μ * m1 x) ⊕ᵥ m2) (Sum.inl a)) ∧ ∀ (b : R), 0 ≤ ((fun x => μ * m1 x) ⊕ᵥ m2) (Sum.inr b)
  have G (e : ZMod n) := Good.sum univ fun j _ => hh.push (Sum.map (j, ·) (e - j, ·)) 1
    (Sum.elim (μ * τ ·.2) (τ ·.2)) (Sum.elim (fun p => if p.1 = j then μ * m1 p.2 else 0) fun p => if e - p.1 = j then m2 p.2 else 0)
    (by simp [Injective]) zero_le_one (by simp) (by dsimp at p1; /-> p1 : (∀ (a : R), 0 ≤ μ * m1 a) ∧ ∀ (b : R), 0 ≤ m2 b;  e j : ZMod n;  x✝ : j ∈ univ  ⊢ ∀ (y : ZMod n × R ⊕ ZMod n × R), 0 ≤ ((fun p => if p.1 = j then μ * m1 p.2 else 0) ⊕ᵥ fun p => if e - p.1 = j then m2 p.2 else 0) y -/ simp [ite_nonneg, p1])
  --> G : ∀ (e : ZMod n), Good ((fun x => μ * τ x.2) ⊕ᵥ fun x => τ x.2) (fun σ => ∑ e_1, h (fun x => (fun x => σ (Sum.map (fun x => (e_1, x)) (fun x => (e - e_1, x)) x)) (Sum.inl x)) fun x => (fun x => σ (Sum.map (fun x => (e_1, x)) (fun x => (e - e_1, x)) x)) (Sum.inr x)) fun y => ∑ e_1, ((fun p => if p.1 = e_1 then μ * m1 p.2 else 0) ⊕ᵥ fun p => if e - p.1 = e_1 then m2 p.2 else 0) y
  refine ⟨ZMod n × R, inferInstance, inferInstance, (Equiv.curry ..).trans (.piCongrRight fun _ => q),
    fun a b => ∑ j, h (curry a j) (curry b (0 - j)) + ∑ j, h (curry a j) (curry b (1 - j)), fun a => ∑ j, g (curry a j),
    (τ ·.2), (m0 ·.2), (2 * m1 ·.2), (2 * m2 ·.2), fun a b => ?_, ?_, ((G 0).add (G 1)).mono (fun _ => rfl) ?_, by simp [hτ], ?_⟩
  --> a b : ZMod n × R → Bool
  --> ⊢ ringT n W (((Equiv.curry (ZMod n) R Bool).trans (Equiv.piCongrRight fun x => q)) a) (((Equiv.curry (ZMod n) R Bool).trans (Equiv.piCongrRight fun x => q)) b) = rexp ((fun a b => ∑ j, h (curry a j) (curry b (0 - j)) + ∑ j, h (curry a j) (curry b (1 - j))) a b + ((fun a => ∑ j, g (curry a j)) a + (fun a => ∑ j, g (curry a j)) b) / (2 * 1))
  · have e (e : ZMod n) : ∑ j, g (curry b (e - j)) = ∑ j, g (curry b j) := (Equiv.subLeft e).sum_comp fun j => g (curry b j)
    simp [ringT, hW, ← exp_add, ← exp_sum, sum_add_distrib, ← sum_div, e, -zero_sub]; /-> ⊢ ∑ x, h (curry a x) (curry b (0 - x)) + (∑ x, g (curry a x) + ∑ j, g (curry b j)) / (2 * 2) + (∑ x, h (curry a x) (curry b (1 - x)) + (∑ x, g (curry a x) + ∑ j, g (curry b j)) / (2 * 2)) = ∑ x, h (curry a x) (curry b (0 - x)) + ∑ x, h (curry a x) (curry b (1 - x)) + (∑ x, g (curry a x) + ∑ j, g (curry b j)) / 2 -/ ring
  --> ⊢ Good (fun x => τ x.2) (fun a => ∑ j, g (curry a j)) fun x => m0 x.2
  · exact (Good.sum univ fun (j : ZMod n) _ => hg.push (j, ·) 1 _ (fun p => if p.1 = j then m0 p.2 else 0)
      (by simp [Injective]) zero_le_one (by simp) (by grind)).mono (fun _ => rfl) (by simp)
  --> ⊢ ∀ (y : ZMod n × R ⊕ ZMod n × R), ∑ e, ((fun p => if p.1 = e then μ * m1 p.2 else 0) ⊕ᵥ fun p => if 0 - p.1 = e then m2 p.2 else 0) y + ∑ e, ((fun p => if p.1 = e then μ * m1 p.2 else 0) ⊕ᵥ fun p => if 1 - p.1 = e then m2 p.2 else 0) y ≤ ((fun x => μ * (fun x => 2 * m1 x.2) x) ⊕ᵥ fun x => 2 * m2 x.2) y
  · simp [two_mul, mul_add]
  --> ⊢ ∑ x, (fun x => τ x.2) x ≤ ↑n * C
  · simp [Fintype.sum_prod_type]; /-> ⊢ ↑n * ∑ x, τ x ≤ ↑n * C -/ gcongr

end Is
end
end

section -- I.Spec

/-! Spectral facts for real symmetric matrices. -/
open Finset Real Function Matrix
noncomputable section
namespace Is
variable {Q Q' : Type} [Fintype Q] [DecidableEq Q] [Fintype Q'] [DecidableEq Q'] {t : Sq Q} {l x μ C c : ℝ} {φ v : Q → ℝ}

lemma le_of_pow_le {a b : ℝ} (hb : 0 < b) (C : ℝ) (k N : ℕ) (h : ∀ M ≥ N, a ^ M ≤ C * M ^ k * b ^ M) : a ≤ b := by
  by_contra! hab
  --> hab : b < a  ⊢ False
  obtain ⟨M, h1, h2⟩ := ((Filter.eventually_ge_atTop N).and (((tendsto_pow_const_div_const_pow_of_one_lt k
    ((one_lt_div hb).2 hab)).const_mul C).eventually_lt_const (u := 1) (by simp))).exists
  --> M : ℕ;  h1 : N ≤ M;  h2 : C * (↑M ^ k / (a / b) ^ M) < 1
  have := hb.trans hab
  --> this : 0 < a
  rw [div_pow] at h2; field_simp at h2; /-> h2 : C * ↑M ^ k * b ^ M < a ^ M -/ linarith [h M h1]

lemma dot_symm (ht : t.IsSymm) (f g) : f ⬝ᵥ t *ᵥ g = t *ᵥ f ⬝ᵥ g := by
  rw [dotProduct_mulVec, ← mulVec_transpose, ht.eq]
lemma pow_eig (h : t *ᵥ v = x • v) (M : ℕ) : t ^ M *ᵥ v = x ^ M • v := by
  induction M <;> simp [pow_succ, ← mulVec_mulVec, mulVec_smul, smul_smul, mul_comm, *]

lemma spec (ht : t.IsSymm) : ∃ (x : Q → ℝ) (v : Q → Q → ℝ), (∀ i, t *ᵥ v i = x i • v i) ∧ (∀ i, v i ⬝ᵥ v i = 1) ∧
    (∀ (M : ℕ) f g, f ⬝ᵥ t ^ M *ᵥ g = ∑ i, x i ^ M * (v i ⬝ᵥ f * v i ⬝ᵥ g)) ∧ ∀ M : ℕ, trace (t ^ M) = ∑ i, x i ^ M := by
  have H : t.IsHermitian := ht
  let v (i) : Q → ℝ := H.eigenvectorBasis i
  have h1 (i) : v i ⬝ᵥ v i = 1 := H.eigenvectorBasis.inner_eq_one i
  have h2 (M : ℕ) (f g) : f ⬝ᵥ t ^ M *ᵥ g = ∑ i, H.eigenvalues i ^ M * (v i ⬝ᵥ f * v i ⬝ᵥ g) := by
    refine (H.eigenvectorBasis.sum_inner_mul_inner (.toLp 2 (t ^ M *ᵥ g)) (.toLp 2 f)).symm.trans (sum_congr rfl fun i _ => ?_)
    --> i : Q;  x✝ : i ∈ univ
    --> ⊢ inner ℝ (WithLp.toLp 2 (t ^ M *ᵥ g)) (H.eigenvectorBasis i) * inner ℝ (H.eigenvectorBasis i) (WithLp.toLp 2 f) = …
    change v i ⬝ᵥ t ^ M *ᵥ g * f ⬝ᵥ v i = _
    --> ⊢ v i ⬝ᵥ t ^ M *ᵥ g * f ⬝ᵥ v i = H.eigenvalues i ^ M * (v i ⬝ᵥ f * v i ⬝ᵥ g)
    rw [dot_symm (ht.pow M), pow_eig (H.mulVec_eigenvectorBasis i), smul_dotProduct, dotProduct_comm f, smul_eq_mul]; /-> ⊢ H.eigenvalues i ^ M * (H.eigenvectorBasis i).ofLp ⬝ᵥ g * v i ⬝ᵥ f = … -/ ring
  refine ⟨_, v, H.mulVec_eigenvectorBasis, h1, h2, fun M => ?_⟩
  --> M : ℕ  ⊢ trace (t ^ M) = ∑ i, H.eigenvalues i ^ M
  have h3 (a) := h2 M (Pi.single a 1) (Pi.single a 1)
  --> h3 : ∀ (a : Q), Pi.single a 1 ⬝ᵥ t ^ M *ᵥ Pi.single a 1 = ∑ i, H.eigenvalues i ^ M * (v i ⬝ᵥ Pi.single a 1 * v i ⬝ᵥ Pi.single a 1)
  simp at h3
  --> h3 : ∀ (a : Q), (t ^ M) a a = ∑ x, H.eigenvalues x ^ M * (v x a * v x a)
  simp only [trace, Matrix.diag, h3]
  --> ⊢ ∑ i, ∑ x, H.eigenvalues x ^ M * (v x i * v x i) = ∑ i, H.eigenvalues i ^ M
  rw [sum_comm]; simp only [dotProduct] at h1; /-> h1 : ∀ (i : Q), ∑ i_1, v i i_1 * v i i_1 = 1  ⊢ ∑ y, ∑ x, H.eigenvalues y ^ M * (v y x * v y x) = ∑ i, H.eigenvalues i ^ M -/ simp only [← mul_sum, h1, mul_one]

lemma quad (ht : t.IsSymm) (f : Q → ℝ) (a b c : ℝ) (h : ∀ (x : ℝ) v, t *ᵥ v = x • v → v ⬝ᵥ f ≠ 0 → 0 ≤ a + b * x + c * x ^ 2) :
    0 ≤ a * f ⬝ᵥ f + b * f ⬝ᵥ t *ᵥ f + c * f ⬝ᵥ t ^ 2 *ᵥ f := by
  obtain ⟨x, v, h1, -, h2, -⟩ := spec ht
  --> x : Q → ℝ;  v : Q → Q → ℝ;  h1 : ∀ (i : Q), t *ᵥ v i = x i • v i
  --> h2 : ∀ (M : ℕ) (f g : Q → ℝ), f ⬝ᵥ t ^ M *ᵥ g = ∑ i, x i ^ M * (v i ⬝ᵥ f * v i ⬝ᵥ g)
  have e0 := h2 0 f f; have e1 := h2 1 f f
  --> e0 : f ⬝ᵥ t ^ 0 *ᵥ f = ∑ i, x i ^ 0 * (v i ⬝ᵥ f * v i ⬝ᵥ f)
  --> e1 : f ⬝ᵥ t ^ 1 *ᵥ f = ∑ i, x i ^ 1 * (v i ⬝ᵥ f * v i ⬝ᵥ f)
  simp at e0 e1
  --> e0 : f ⬝ᵥ f = ∑ x, v x ⬝ᵥ f * v x ⬝ᵥ f;  e1 : f ⬝ᵥ t *ᵥ f = ∑ x_1, x x_1 * (v x_1 ⬝ᵥ f * v x_1 ⬝ᵥ f)
  simp only [e0, e1, h2, mul_sum, ← sum_add_distrib]
  --> ⊢ 0 ≤ ∑ x_1, (a * (v x_1 ⬝ᵥ f * v x_1 ⬝ᵥ f) + b * (x x_1 * (v x_1 ⬝ᵥ f * v x_1 ⬝ᵥ f)) + c * (x x_1 ^ 2 * (v x_1 ⬝ᵥ f * v x_1 ⬝ᵥ f)))
  refine sum_nonneg fun i _ => ?_
  --> i : Q;  x✝ : i ∈ univ
  --> ⊢ 0 ≤ a * (v i ⬝ᵥ f * v i ⬝ᵥ f) + b * (x i * (v i ⬝ᵥ f * v i ⬝ᵥ f)) + c * (x i ^ 2 * (v i ⬝ᵥ f * v i ⬝ᵥ f))
  by_cases e : v i ⬝ᵥ f = 0
  --> e : v i ⬝ᵥ f = 0
  · simp [e]
  --> e : ¬v i ⬝ᵥ f = 0
  · linarith [mul_nonneg (h _ _ (h1 i) e) (sq_nonneg (v i ⬝ᵥ f))]

structure Per (t : Sq Q) (l : ℝ) (φ : Q → ℝ) : Prop where
  symm : t.IsSymm
  tpos : ∀ a b, 0 < t a b
  lpos : 0 < l
  pos : ∀ a, 0 < φ a
  norm : φ ⬝ᵥ φ = 1
  eig : t *ᵥ φ = l • φ

def top (t : Sq Q) : ℝ × (Q → ℝ) := Classical.epsilon fun p => Per t p.1 p.2

theorem perron [Nonempty Q] (ht : t.IsSymm) (hp : ∀ a b, 0 < t a b) : Per t (top t).1 (top t).2 := by
  obtain ⟨x, v, h1, hn, h2, -⟩ := spec ht
  --> x : Q → ℝ;  v : Q → Q → ℝ;  h1 : ∀ (i : Q), t *ᵥ v i = x i • v i;  hn : ∀ (i : Q), v i ⬝ᵥ v i = 1
  --> h2 : ∀ (M : ℕ) (f g : Q → ℝ), f ⬝ᵥ t ^ M *ᵥ g = ∑ i, x i ^ M * (v i ⬝ᵥ f * v i ⬝ᵥ g)
  obtain ⟨k, hk⟩ := Finite.exists_max x
  --> k : Q;  hk : ∀ (x_1 : Q), x x_1 ≤ x k
  let u (a) := |v k a|
  have hu : u ⬝ᵥ u = 1 := by simpa [u, dotProduct] using hn k
  have e (f) : x k * f ⬝ᵥ u - f ⬝ᵥ t *ᵥ u = ∑ i, (x k - x i) * (v i ⬝ᵥ f * v i ⬝ᵥ u) := by
    simpa [sub_mul, mul_sum] using congr(x k * $(h2 0 f u) - $(h2 1 f u))
  have h3 : v k ⬝ᵥ t *ᵥ v k ≤ u ⬝ᵥ t *ᵥ u := by
    simp only [dotProduct, mulVec, mul_sum]
    --> ⊢ ∑ x, ∑ i, v k x * (t x i * v k i) ≤ ∑ x, ∑ i, u x * (t x i * u i)
    gcongr 2 with a _ b
    --> a : Q;  a✝¹ : a ∈ univ;  b : Q;  a✝ : b ∈ univ  ⊢ v k a * (t a b * v k b) ≤ u a * (t a b * u b)
    exact (le_abs_self _).trans (by simp [u, abs_of_pos (hp a b)])
  simp [h1, hn] at h3
  --> h3 : x k ≤ u ⬝ᵥ t *ᵥ u
  have h0 : ∀ i ∈ univ, 0 ≤ (x k - x i) * (v i ⬝ᵥ u * v i ⬝ᵥ u) := fun i _ => mul_nonneg (sub_nonneg.2 (hk i)) (mul_self_nonneg _)
  have h4 := (sum_eq_zero_iff_of_nonneg h0).1 ((sum_nonneg h0).antisymm' (by rw [← e, hu]; /-> ⊢ x k * 1 - u ⬝ᵥ t *ᵥ u ≤ 0 -/ linarith))
  --> h4 : ∀ i ∈ univ, (x k - x i) * (v i ⬝ᵥ u * v i ⬝ᵥ u) = 0
  have h5 (a) : x k * u a = (t *ᵥ u) a := by
    simpa [sub_eq_zero] using (e (Pi.single a 1)).trans (sum_eq_zero fun i hi => by have := h4 i hi; simp at this ⊢; /-> i : Q;  hi : i ∈ univ;  this : x k - x i = 0 ∨ v i ⬝ᵥ u = 0  ⊢ x k - x i = 0 ∨ v i a = 0 ∨ v i ⬝ᵥ u = 0 -/ tauto)
  obtain ⟨b, -, hb⟩ := exists_ne_zero_of_sum_ne_zero (hu.trans_ne one_ne_zero)
  --> b : Q;  hb : u b * u b ≠ 0
  have h6 (a) : 0 < x k * u a := h5 a ▸ sum_pos' (fun b _ => mul_nonneg (hp a b).le (abs_nonneg _))
    ⟨b, mem_univ _, mul_pos (hp a b) (by simpa [u] using hb)⟩
  have h7 := pos_of_mul_pos_left (h6 k) (abs_nonneg _)
  --> h7 : 0 < x k
  exact Classical.epsilon_spec (p := fun p : ℝ × (Q → ℝ) => Per t p.1 p.2)
    ⟨(x k, u), ht, hp, h7, fun a => pos_of_mul_pos_right (h6 a) h7.le, hu, (funext h5).symm⟩

lemma Per.rank1 (h : Per t l φ) {M : ℕ} (hc : CR (t ^ M) c) (a b) :
    (t ^ M) a b ≤ exp c * (l ^ M * (φ a * φ b)) ∧ exp (-c) * (l ^ M * (φ a * φ b)) ≤ (t ^ M) a b := by
  have e (a) : ∑ b, (t ^ M) a b * φ b = l ^ M * φ a := congrFun (pow_eig h.eig M) a
  have e1 : l ^ M * (t ^ M) a b = ∑ x, ∑ y, φ x * φ y * ((t ^ M) a b * (t ^ M) x y) := by
    trans φ ⬝ᵥ t ^ M *ᵥ φ * (t ^ M) a b
    --> ⊢ l ^ M * (t ^ M) a b = φ ⬝ᵥ t ^ M *ᵥ φ * (t ^ M) a b
    · simp [pow_eig h.eig, h.norm]
    --> ⊢ φ ⬝ᵥ t ^ M *ᵥ φ * (t ^ M) a b = ∑ x, ∑ y, φ x * φ y * ((t ^ M) a b * (t ^ M) x y)
    · simp only [dotProduct, mulVec, mul_sum, sum_mul]; congr! 2; /-> a✝¹ : x✝¹ ∈ univ;  a✝ : x✝ ∈ univ  ⊢ φ x✝¹ * ((t ^ M) x✝¹ x✝ * φ x✝) * (t ^ M) a b = φ x✝¹ * φ x✝ * ((t ^ M) a b * (t ^ M) x✝¹ x✝) -/ ring
  have e2 : l ^ M * (l ^ M * (φ a * φ b)) = ∑ x, ∑ y, φ x * φ y * ((t ^ M) a y * (t ^ M) x b) := by
    trans l ^ M * φ b * (l ^ M * φ a); /-> ⊢ l ^ M * (l ^ M * (φ a * φ b)) = l ^ M * φ b * (l ^ M * φ a) -/ ring
    --> ⊢ l ^ M * φ b * (l ^ M * φ a) = ∑ x, ∑ y, φ x * φ y * ((t ^ M) a y * (t ^ M) x b)
    rw [← e, ← e, sum_mul_sum]; congr! 2; rw [(h.symm.pow M).apply b]; /-> a✝¹ : x✝¹ ∈ univ;  a✝ : x✝ ∈ univ  ⊢ (t ^ M) b x✝¹ * φ x✝¹ * ((t ^ M) a x✝ * φ x✝) = φ x✝¹ * φ x✝ * ((t ^ M) a x✝ * (t ^ M) b x✝¹) -/ ring
  rw [exp_neg, inv_mul_le_iff₀ (exp_pos _)]
  --> ⊢ (t ^ M) a b ≤ rexp c * (l ^ M * (φ a * φ b)) ∧ l ^ M * (φ a * φ b) ≤ rexp c * (t ^ M) a b
  constructor <;> apply le_of_mul_le_mul_left _ (pow_pos h.lpos M) <;> rw [mul_left_comm _ (exp c), e1, e2] <;>
    simp only [mul_sum, mul_left_comm (exp c) (φ _ * _)] <;> gcongr 3 with x _ y <;>
    first | apply hc | exact (mul_pos (h.pos _) (h.pos _)).le

lemma Per.gap (h : Per t l φ) (h0 : 0 < μ) (h1 : μ ≤ 1) (hC : 0 ≤ C) (hc : ∀ M ≥ 1, CR (t ^ M) (μ ^ M * C))
    (hv : t *ᵥ v = x • v) (hn : v ≠ 0) (hx : x ≠ l ∨ φ ⬝ᵥ v = 0) : |x| ≤ μ * l := by
  have ho : φ ⬝ᵥ v = 0 := hx.elim (fun hx => by simpa [hv, h.eig, hx] using dot_symm h.symm φ v) id
  obtain ⟨a, ha : v a ≠ 0⟩ := ne_iff.1 hn
  --> a : Q;  ha : v a ≠ 0
  have := h.lpos
  --> this : 0 < l
  refine (le_of_pow_le (by positivity) ((∑ b, C * exp C * φ a * φ b * |v b|) / |v a|) 0 1 fun M hM => ?_)
  --> M : ℕ;  hM : M ≥ 1  ⊢ |x| ^ M ≤ (∑ b, C * rexp C * φ a * φ b * |v b|) / |v a| * ↑M ^ 0 * (μ * l) ^ M
  have e : x ^ M * v a = ∑ b, ((t ^ M) a b - l ^ M * (φ a * φ b)) * v b := by
    simp only [sub_mul, sum_sub_distrib, mul_assoc, ← mul_sum]
    --> ⊢ x ^ M * v a = ∑ x, (t ^ M) a x * v x - l ^ M * (φ a * ∑ i, φ i * v i)
    rw [← dotProduct.eq_def φ, ho]; simp; /-> ⊢ x ^ M * v a = ∑ x, (t ^ M) a x * v x -/ exact (congrFun (pow_eig hv M) a).symm
  rw [pow_zero, mul_one, div_mul_eq_mul_div, le_div_iff₀ (by positivity), ← abs_pow, ← abs_mul, e, sum_mul]
  --> ⊢ |∑ b, ((t ^ M) a b - l ^ M * (φ a * φ b)) * v b| ≤ ∑ i, C * rexp C * φ a * φ i * |v i| * (μ * l) ^ M
  refine (abs_sum_le_sum_abs _ _).trans (sum_le_sum fun b _ => ?_)
  --> b : Q;  x✝ : b ∈ univ
  --> ⊢ |((t ^ M) a b - l ^ M * (φ a * φ b)) * v b| ≤ C * rexp C * φ a * φ b * |v b| * (μ * l) ^ M
  obtain ⟨u1, u2⟩ := h.rank1 (hc M hM) a b
  --> u1 : (t ^ M) a b ≤ rexp (μ ^ M * C) * (l ^ M * (φ a * φ b))
  --> u2 : rexp (-(μ ^ M * C)) * (l ^ M * (φ a * φ b)) ≤ (t ^ M) a b
  have := h.pos a; have := h.pos b
  --> this✝ : 0 < φ a;  this : 0 < φ b
  have p : 0 < l ^ M * (φ a * φ b) := by positivity
  have c0 : 0 ≤ μ ^ M * C := by positivity
  calc _ ≤ (μ ^ M * C * exp (μ ^ M * C)) * (l ^ M * (φ a * φ b)) * |v b| := by
        rw [abs_mul]; gcongr
        --> ⊢ |(t ^ M) a b - l ^ M * (φ a * φ b)| ≤ μ ^ M * C * rexp (μ ^ M * C) * (l ^ M * (φ a * φ b))
        generalize μ ^ M * C = c at *; generalize l ^ M * (φ a * φ b) = y at *
        --> c : ℝ;  c0 : 0 ≤ c;  y : ℝ;  p : 0 < y;  u1 : (t ^ M) a b ≤ rexp c * y
        --> u2 : rexp (-c) * y ≤ (t ^ M) a b  ⊢ |(t ^ M) a b - y| ≤ c * rexp c * y
        have k1 := add_one_le_exp (-c); have k2 := one_le_exp c0
        --> k1 : -c + 1 ≤ rexp (-c);  k2 : 1 ≤ rexp c
        have k3 : exp c ≤ 1 + c * exp c := by nlinarith [show exp c * exp (-c) = 1 by simp [← exp_add]]
        have k4 : 1 - c * exp c ≤ exp (-c) := by nlinarith
        grw [k3] at u1; grw [← k4] at u2
        --> u1 : (t ^ M) a b ≤ (1 + c * rexp c) * y;  u2 : (1 - c * rexp c) * y ≤ (t ^ M) a b
        rw [abs_le]; /-> ⊢ -(c * rexp c * y) ≤ (t ^ M) a b - y ∧ (t ^ M) a b - y ≤ c * rexp c * y -/ constructor <;> linarith
    _ ≤ (μ ^ M * C * exp (1 ^ M * C)) * (l ^ M * (φ a * φ b)) * |v b| := by gcongr
    _ = _ := by rw [one_pow, one_mul]; /-> ⊢ μ ^ M * C * rexp C * (l ^ M * (φ a * φ b)) * |v b| = C * rexp C * φ a * φ b * |v b| * (μ * l) ^ M -/ ring

lemma sum_path (S : Sq Q) (m : ℕ) (G : Q → Q → ℝ) :
    ∑ a : Fin (m + 1) → Q, G (a 0) (a (.last m)) * ∏ j : Fin m, S (a j.castSucc) (a j.succ) = ∑ x, ∑ y, G x y * (S ^ m) x y := by
  induction m generalizing G <;> rw [← (Fin.consEquiv fun _ => Q).sum_comp, Fintype.sum_prod_type]
  --> ⊢ ∑ x, ∑ y, G ((Fin.consEquiv fun x => Q) (x, y) 0) ((Fin.consEquiv fun x => Q) (x, y) (Fin.last 0)) * ∏ j, S ((Fin.consEquiv fun x => Q) (x, y) j.castSucc) ((Fin.consEquiv fun x => Q) (x, y) j.succ) = ∑ x, ∑ y, G x y * (S ^ 0) x y
  case zero => simp [one_apply]
  --> a✝ : ∀ (G : Q → Q → ℝ), ∑ a, G (a 0) (a (Fin.last n✝)) * ∏ j, S (a j.castSucc) (a j.succ) = ∑ x, ∑ y, G x y * (S ^ n✝) x y
  --> ⊢ ∑ x, ∑ y, G ((Fin.consEquiv fun x => Q) (x, y) 0) ((Fin.consEquiv fun x => Q) (x, y) (Fin.last (n✝ + 1))) * ∏ j, S ((Fin.consEquiv fun x => Q) (x, y) j.castSucc) ((Fin.consEquiv fun x => Q) (x, y) j.succ) = ∑ x, ∑ y, G x y * (S ^ (n✝ + 1)) x y
  case succ m ih =>
    --> ih : ∀ (G : Q → Q → ℝ), ∑ a, G (a 0) (a (Fin.last m)) * ∏ j, S (a j.castSucc) (a j.succ) = ∑ x, ∑ y, G x y * (S ^ m) x y
    --> ⊢ ∑ x, ∑ y, G … ((Fin.consEquiv fun x => Q) (x, y) (Fin.last (m + 1))) * … = ∑ x, ∑ y, G x y * (S ^ (m + 1)) x y
    congr 1 with x
    --> x : Q  ⊢ … = ∑ y, G x y * (S ^ (m + 1)) x y
    convert ih fun z y => G x y * S x z using 1
    --> ⊢ … = ∑ a, G x (a (Fin.last m)) * S x (a 0) * ∏ j, S (a j.castSucc) (a j.succ)
    · simp [Fin.prod_univ_succ, mul_assoc]
    --> ⊢ ∑ y, G x y * (S ^ (m + 1)) x y = ∑ x_1, ∑ y, G x y * S x x_1 * (S ^ m) x_1 y
    · rw [sum_comm]; /-> ⊢ ∑ y, G x y * (S ^ (m + 1)) x y = ∑ y, ∑ x_1, G x y * S x x_1 * (S ^ m) x_1 y -/ simp [pow_succ', mul_apply, mul_sum, mul_assoc]

variable (n : ℕ) [NeZero n]
lemma ringT_swap (t : Matrix Q Q' ℝ) (a b) : ringT n t a b = ringT n tᵀ b a := by
  simp only [ringT, prod_mul_distrib]
  --> ⊢ (∏ x, t (a x) (b (0 - x))) * ∏ x, t (a x) (b (1 - x)) = (∏ x, tᵀ (b x) (a (0 - x))) * ∏ x, tᵀ (b x) (a (1 - x))
  congr 1
  --> ⊢ ∏ x, t (a x) (b (0 - x)) = ∏ x, tᵀ (b x) (a (0 - x))
  exacts [Fintype.prod_equiv (.subLeft 0) _ _ (by simp), Fintype.prod_equiv (.subLeft 1) _ _ (by simp)]

lemma sum_ringT (t : Matrix Q Q' ℝ) (a) : ∑ b, ringT n t a b = ∏ j, (t * tᵀ) (a j) (a (j + 1)) := by
  rw [← (Equiv.subLeft 0).prod_comp]
  --> ⊢ ∑ b, ringT n t a b = ∏ i, (t * tᵀ) (a ((Equiv.subLeft 0) i)) (a ((Equiv.subLeft 0) i + 1))
  simp only [ringT_swap n t, mul_apply, Fintype.prod_sum]
  --> ⊢ ∑ x, ringT n tᵀ x a = ∑ x, ∏ i, t (a ((Equiv.subLeft 0) i)) (x i) * tᵀ (x i) (a ((Equiv.subLeft 0) i + 1))
  simp [ringT, neg_add_eq_sub]

lemma sum_cyc (S : Sq Q) (F : Q → ℝ) : ∑ a : ZMod n → Q, F (a 0) * ∏ j, S (a j) (a (j + 1)) = ∑ x, F x * (S ^ n) x x := by
  obtain ⟨m, rfl⟩ := Nat.exists_eq_succ_of_ne_zero (NeZero.ne n)
  --> m : ℕ  ⊢ ∑ a, F (a 0) * ∏ j, S (a j) (a (j + 1)) = ∑ x, F x * (S ^ m.succ) x x
  trans ∑ a : Fin (m + 1) → Q, F (a 0) * ∏ j, S (a j) (a (j + 1)); /-> ⊢ ∑ a, F (a 0) * ∏ j, S (a j) (a (j + 1)) = ∑ a, F (a 0) * ∏ j, S (a j) (a (j + 1)) -/ rfl
  convert sum_path S m fun x y => F x * S y x using 2
  --> x✝ : Fin (m + 1) → Q;  a✝ : x✝ ∈ univ
  --> ⊢ F (x✝ 0) * ∏ j, S (x✝ j) (x✝ (j + 1)) = F (x✝ 0) * S (x✝ (Fin.last m)) (x✝ 0) * ∏ j, S (x✝ j.castSucc) (x✝ j.succ)
  · simp [Fin.prod_univ_castSucc]; /-> ⊢ F (x✝ 0) * ((∏ x, S (x✝ x.castSucc) (x✝ x.succ)) * S (x✝ (Fin.last m)) (x✝ 0)) = … * ∏ x, S (x✝ x.castSucc) (x✝ x.succ) -/ ring
  --> x✝ : Q;  a✝ : x✝ ∈ univ  ⊢ F x✝ * (S ^ m.succ) x✝ x✝ = ∑ y, F x✝ * S y x✝ * (S ^ m) x✝ y
  · simp only [pow_succ, mul_apply, mul_sum]; congr! 1; /-> a✝¹ : x✝¹ ∈ univ  ⊢ F x✝¹ * ((S ^ m) x✝¹ x✝ * S x✝ x✝¹) = F x✝¹ * S x✝ x✝¹ * (S ^ m) x✝¹ x✝ -/ ring

section
variable {α β γ δ ε ζ : Type} {a : Finset α} {b : Finset β} {c : Finset γ} {d : Finset δ} {e : Finset ε} {g : Finset ζ}
lemma rot3 {f : α → β → γ → ℝ} : ∑ i ∈ a, ∑ j ∈ b, ∑ k ∈ c, f i j k = ∑ k ∈ c, ∑ i ∈ a, ∑ j ∈ b, f i j k :=
  (sum_congr rfl fun _ _ => sum_comm).trans sum_comm
lemma rot4 {f : α → β → γ → δ → ℝ} : ∑ i ∈ a, ∑ j ∈ b, ∑ k ∈ c, ∑ l ∈ d, f i j k l =
    ∑ l ∈ d, ∑ i ∈ a, ∑ j ∈ b, ∑ k ∈ c, f i j k l := (sum_congr rfl fun _ _ => rot3).trans sum_comm
lemma rot5 {f : α → β → γ → δ → ε → ℝ} : ∑ i ∈ a, ∑ j ∈ b, ∑ k ∈ c, ∑ l ∈ d, ∑ m ∈ e, f i j k l m =
    ∑ m ∈ e, ∑ i ∈ a, ∑ j ∈ b, ∑ k ∈ c, ∑ l ∈ d, f i j k l m := (sum_congr rfl fun _ _ => rot4).trans sum_comm
end
open Lean Meta Elab Tactic in
def sumPerm (t : TSyntax `tactic) : ℕ → TacticM Unit
  | 0 => throwError "sumperm"
  | n + 1 => withMainContext do
    let e := (← getMainTarget).cleanupAnnotations
    let r := e.appArg!.headBeta
    let mut l := e.appFn!.appArg!.headBeta
    unless r.isAppOf ``Finset.sum do return ← withoutRecover (evalTactic (← `(tactic| ($t:tactic; done))))
    for c in [``rfl, ``Finset.sum_comm, ``rot3, ``rot4, ``rot5] do
      unless l.isAppOf ``Finset.sum do break
      if ← withReducibleAndInstances (isDefEq (l.getArg! 0) (r.getArg! 0) <&&> isDefEq (l.getArg! 3) (r.getArg! 3)) then
        let s ← Tactic.saveState
        try
          evalTactic (← `(tactic| (apply Eq.trans $(mkIdent c); apply Finset.sum_congr rfl; intro _ _)))
          return ← sumPerm t n
        catch _ => s.restore
      unless l.appArg!.isLambda do break
      l := l.appArg!.bindingBody!
    throwError "sumperm failed: {e}"
/-- Proves that two nested sums agree up to the order of summation. -/
elab "sumperm " t:tactic : tactic => Lean.Elab.Tactic.focus (sumPerm t 12)
macro "sumring" : tactic => `(tactic| (try simp only [Finset.mul_sum, Finset.sum_mul, Fintype.sum_prod_type]) <;> sumperm ring1)

end Is
end
end

section -- I.Torus

/-! Partition functions on the diagonal torus, and their finite-size errors. -/
open Finset Real Function Matrix
noncomputable section
namespace Is
set_option maxHeartbeats 300000
variable {Q : Type} [Fintype Q] [DecidableEq Q] {W : Sq Q} {μ C : ℝ} {F : Q → ℝ} (m n : ℕ) [NeZero m] [NeZero n]

structure Mix (W : Sq Q) (μ C : ℝ) : Prop where
  symm : W.IsSymm
  m0 : 0 < μ
  m1 : μ ≤ 1
  ok : MixOK W 2 μ C

lemma npos : (0 : ℝ) < n := mod_cast NeZero.pos n
lemma ringT_symm (h : W.IsSymm) : (ringT n W).IsSymm := .ext fun a b => by rw [ringT_swap, h.eq]
lemma Mix.basic (h : Mix W μ C) : Nonempty Q ∧ 0 ≤ C ∧ ∀ a b, 0 < W a b := by
  obtain ⟨R, _, _, q, h, g, τ, m0, m1, m2, hW, hg, hh, hτ, hC⟩ := h.ok
  --> R : Type;  w✝¹ : Fintype R;  w✝ : DecidableEq R;  q : (R → Bool) ≃ Q;  h : (R → Bool) → (R → Bool) → ℝ
  --> g : (R → Bool) → ℝ;  τ m0 m1 m2 : R → ℝ
  --> hW : ∀ (a b : R → Bool), W (q a) (q b) = rexp (h a b + (g a + g b) / (2 * 2));  hg : Good τ g m0
  --> hh : Good2 μ τ h m1 m2;  hτ : ∀ (x : R), m0 x + 2 * m1 x + 2 * m2 x ≤ τ x ∧ 2 * m2 x + 8 ≤ τ x
  --> hC : ∑ x, τ x ≤ C
  refine ⟨⟨q default⟩, (sum_nonneg fun x _ => ?_).trans hC, q.surjective.forall₂.2 (by simp [hW, exp_pos])⟩
  --> x : R;  x✝ : x ∈ univ  ⊢ 0 ≤ τ x
  linarith [(hτ x).2, show 0 ≤ m2 x from hh.nonneg (.inr x)]
lemma Mix.per (h : Mix W μ C) : Per (ringT n W) (top (ringT n W)).1 (top (ringT n W)).2 :=
  have ⟨_, _, p⟩ := h.basic
  perron (ringT_symm n h.symm) fun _ _ => prod_pos fun _ _ => mul_pos (p _ _) (p _ _)
lemma Mix.cr (h : Mix W μ C) : ∀ M ≥ 1, CR (ringT n W ^ M) (μ ^ M * (n * C))
  | M + 1, _ => (h.ok.ring n).cr h.m0 M

def fe (W : Sq Q) := log (top (ringT n W)).1 / n
lemma Mix.exp_fe (h : Mix W μ C) : exp (n * fe n W) = (top (ringT n W)).1 := by
  rw [fe, mul_div_cancel₀ _ (npos n).ne', exp_log (h.per n).lpos]
def ZT (W : Sq Q) (F : Q → ℝ) := ∑ a : ZMod m → ZMod n → Q, F (a 0 0) * ∑ b, ringT m (ringT n W) a b

lemma ZT_comm : ZT m n W F = ZT n m W F := by
  refine Fintype.sum_equiv (.piComm _) _ _ fun a => congrArg _ (Fintype.sum_equiv (.piComm _) _ _ fun b => ?_)
  --> a b : ZMod m → ZMod n → Q
  --> ⊢ ringT m (ringT n W) a b = ringT n (ringT m W) ((Equiv.piComm fun a b => Q) a) ((Equiv.piComm fun a b => Q) b)
  simp only [ringT, ← prod_mul_distrib]
  rw [Finset.prod_comm]; congr! 2; /-> x✝¹ : ZMod n;  a✝¹ : x✝¹ ∈ univ;  x✝ : ZMod m;  a✝ : x✝ ∈ univ  ⊢ (long) -/ exact mul_mul_mul_comm ..
lemma ZT_eq (h : W.IsSymm) : ZT m n W F = ∑ x : ZMod n → Q, F (x 0) * (ringT n W ^ (2 * m)) x x := by
  simp only [ZT, sum_ringT, (ringT_symm n h).eq, pow_mul, sq, ← sum_cyc]

lemma Mix.logZ (h : Mix W μ C) (hF : ∀ a, 0 < F a) : 0 < ZT m n W F ∧ |log (ZT m n W F) - 2 * m * n * fe n W -
    log (∑ x, F (x 0) * ((top (ringT n W)).2 x * (top (ringT n W)).2 x))| ≤ μ ^ (2 * m) * (n * C) := by
  have P := h.per n
  --> P : Per (ringT n W) (top (ringT n W)).1 (top (ringT n W)).2
  have k (x) := P.rank1 (h.cr n (2 * m) (by have := NeZero.pos m; omega)) x x
  --> k : ∀ (x : ZMod n → Q), (ringT n W ^ (2 * m)) x x ≤ rexp (μ ^ (2 * m) * (↑n * C)) * ((top (ringT n W)).1 ^ (2 * m) * ((top (ringT n W)).2 x * (top (ringT n W)).2 x)) ∧ rexp (-(μ ^ (2 * m) * (↑n * C))) * ((top (ringT n W)).1 ^ (2 * m) * ((top (ringT n W)).2 x * (top (ringT n W)).2 x)) ≤ (ringT n W ^ (2 * m)) x x
  have := h.basic.1
  --> this : Nonempty Q
  rw [← h.exp_fe n, ← exp_nat_mul] at k
  --> k : ∀ (x : ZMod n → Q), (ringT n W ^ (2 * m)) x x ≤ rexp (μ ^ (2 * m) * (↑n * C)) * (rexp (↑(2 * m) * (↑n * fe n W)) * …) ∧ rexp (-(μ ^ (2 * m) * (↑n * C))) * (rexp (↑(2 * m) * (↑n * fe n W)) * …) ≤ (ringT n W ^ (2 * m)) x x
  generalize (top (ringT n W)).2 = φ, μ ^ (2 * m) * (n * C) = c at *
  --> φ : (ZMod n → Q) → ℝ;  c : ℝ;  P : Per (ringT n W) (top (ringT n W)).1 φ
  --> k : ∀ (x : ZMod n → Q), (ringT n W ^ (2 * m)) x x ≤ rexp c * (rexp (↑(2 * m) * (↑n * fe n W)) * (φ x * φ x)) ∧ rexp (-c) * (rexp (↑(2 * m) * (↑n * fe n W)) * (φ x * φ x)) ≤ (ringT n W ^ (2 * m)) x x
  --> ⊢ 0 < ZT m n W F ∧ |log (ZT m n W F) - 2 * ↑m * ↑n * fe n W - log (∑ x, F (x 0) * (φ x * φ x))| ≤ c
  have p : 0 < ∑ x, F (x 0) * (φ x * φ x) := sum_pos (fun x _ => by simp [hF, P.pos]) univ_nonempty
  have e (c) : exp (c + 2 * m * n * fe n W + log (∑ x, F (x 0) * (φ x * φ x))) =
      ∑ x, F (x 0) * (exp c * (exp ((2 * m : ℕ) * (n * fe n W)) * (φ x * φ x))) := by
    simp only [exp_add, exp_log p, mul_assoc, Nat.cast_mul, Nat.cast_ofNat]; /-> ⊢ rexp c * (rexp (2 * (↑m * (↑n * fe n W))) * ∑ x, F (x 0) * (φ x * φ x)) = ∑ x, F (x 0) * (rexp c * (rexp (2 * (↑m * (↑n * fe n W))) * (φ x * φ x))) -/ sumring
  have h1 := (ZT_eq m n h.symm).trans_le ((sum_le_sum fun x _ => mul_le_mul_of_nonneg_left (k x).1 (hF _).le).trans (e c).ge)
  --> h1 : ZT m n W F ≤ rexp (c + 2 * ↑m * ↑n * fe n W + log (∑ x, F (x 0) * (φ x * φ x)))
  have h2 := (e (-c)).trans_le ((sum_le_sum fun x _ => mul_le_mul_of_nonneg_left (k x).2 (hF _).le).trans (ZT_eq m n h.symm).ge)
  --> h2 : rexp (-c + 2 * ↑m * ↑n * fe n W + log (∑ x, F (x 0) * (φ x * φ x))) ≤ ZT m n W F
  have h0 := (exp_pos _).trans_le h2
  --> h0 : 0 < ZT m n W F
  rw [← log_le_iff_le_exp h0] at h1; rw [← le_log_iff_exp_le h0] at h2
  --> h1 : log (ZT m n W F) ≤ c + 2 * ↑m * ↑n * fe n W + log (∑ x, F (x 0) * (φ x * φ x))
  --> h2 : -c + 2 * ↑m * ↑n * fe n W + log (∑ x, F (x 0) * (φ x * φ x)) ≤ log (ZT m n W F)
  exact ⟨h0, abs_le.2 ⟨by linarith, by linarith⟩⟩

lemma Mix.logZ1 (h : Mix W μ C) : 0 < ZT m n W 1 ∧ 2 * m * n * fe n W ≤ log (ZT m n W 1) ∧
    log (ZT m n W 1) ≤ 2 * m * n * fe n W + μ ^ (2 * m) * (n * C) := by
  obtain ⟨h0, h1⟩ := h.logZ m n (F := 1) (by simp)
  --> h0 : 0 < ZT m n W 1
  --> h1 : |log (ZT m n W 1) - 2 * ↑m * ↑n * fe n W - log (∑ x, 1 (x 0) * ((top (ringT n W)).2 x * (top (ringT n W)).2 x))| ≤ μ ^ (2 * m) * (↑n * C)
  have P := h.per n
  --> P : Per (ringT n W) (top (ringT n W)).1 (top (ringT n W)).2
  simp only [Pi.one_apply, one_mul, ← dotProduct.eq_def, P.norm, log_one] at h1
  --> h1 : |log (ZT m n W 1) - 2 * ↑m * ↑n * fe n W - 0| ≤ μ ^ (2 * m) * (↑n * C)
  refine ⟨h0, ?_, by linarith [le_of_abs_le h1]⟩
  --> ⊢ 2 * ↑m * ↑n * fe n W ≤ log (ZT m n W 1)
  obtain ⟨x, v, -, -, h2, h3⟩ := spec P.symm
  --> x : (ZMod n → Q) → ℝ;  v : (ZMod n → Q) → (ZMod n → Q) → ℝ
  --> h2 : ∀ (M : ℕ) (f g : (ZMod n → Q) → ℝ), f ⬝ᵥ ringT n W ^ M *ᵥ g = ∑ i, x i ^ M * (v i ⬝ᵥ f * v i ⬝ᵥ g)
  --> h3 : ∀ (M : ℕ), trace (ringT n W ^ M) = ∑ i, x i ^ M
  have e (M) := h2 M (top (ringT n W)).2 (top (ringT n W)).2
  --> e : ∀ (M : ℕ), (top (ringT n W)).2 ⬝ᵥ ringT n W ^ M *ᵥ (top (ringT n W)).2 = ∑ i, x i ^ M * (v i ⬝ᵥ (top (ringT n W)).2 * v i ⬝ᵥ (top (ringT n W)).2)
  simp [pow_eig P.eig, P.norm, ← h.exp_fe n, ← exp_nat_mul] at e
  --> e : ∀ (M : ℕ), rexp (↑M * (↑n * fe n W)) = …
  rw [le_log_iff_exp_le h0, ZT_eq m n h.symm]
  --> ⊢ rexp (2 * ↑m * ↑n * fe n W) ≤ ∑ x, 1 (x 0) * (ringT n W ^ (2 * m)) x x
  refine le_trans (by simp [mul_assoc]) ((e (2 * m)).le.trans (le_trans ?_ ((h3 (2 * m)).ge.trans (by simp [trace]))))
  --> ⊢ ∑ i, x i ^ (2 * m) * (v i ⬝ᵥ (top (ringT n W)).2 * v i ⬝ᵥ (top (ringT n W)).2) ≤ ∑ i, x i ^ (2 * m)
  refine sum_le_sum fun i hi => mul_le_of_le_one_right ((even_two_mul m).pow_nonneg _) ?_
  --> i : ZMod n → Q;  hi : i ∈ univ  ⊢ v i ⬝ᵥ (top (ringT n W)).2 * v i ⬝ᵥ (top (ringT n W)).2 ≤ 1
  have := e 0; simp at this
  --> this : 1 = ∑ x, v x ⬝ᵥ (top (ringT n W)).2 * v x ⬝ᵥ (top (ringT n W)).2
  exact (single_le_sum (fun i _ => mul_self_nonneg (v i ⬝ᵥ _)) hi).trans this.ge

lemma Mix.fe_le (h : Mix W μ C) : fe m W ≤ fe n W + μ ^ (2 * m) * C / (2 * m) := by
  have a := (h.logZ1 n m).2.1; have b := (h.logZ1 m n).2.2
  --> a : 2 * ↑n * ↑m * fe m W ≤ log (ZT n m W 1)
  --> b : log (ZT m n W 1) ≤ 2 * ↑m * ↑n * fe n W + μ ^ (2 * m) * (↑n * C)
  rw [ZT_comm] at a
  --> a : 2 * ↑n * ↑m * fe m W ≤ log (ZT m n W 1)
  have := npos m
  --> this : 0 < ↑m
  field_simp; apply le_of_mul_le_mul_left _ (npos n); /-> ⊢ ↑n * (fe m W * 2 * ↑m) ≤ ↑n * (fe n W * 2 * ↑m + μ ^ (2 * m) * C) -/ linarith

lemma Mix.trace_le (h : Mix W μ C) (k : ℕ) : ZT (k + 2) n W 1 - (μ * exp (n * fe n W)) ^ (2 * k) * ZT 2 n W 1 ≤
    (1 - μ ^ (2 * k)) * exp (n * fe n W) ^ (2 * (k + 2)) := by
  have P := h.per n
  --> P : Per (ringT n W) (top (ringT n W)).1 (top (ringT n W)).2
  have g (x v) := P.gap (x := x) (v := v) h.m0 h.m1 (mul_nonneg (npos n).le h.basic.2.1) (h.cr n)
  --> g : ∀ (x : ℝ) (v : (ZMod n → Q) → ℝ), ringT n W *ᵥ v = x • v → v ≠ 0 → x ≠ (top (ringT n W)).1 ∨ (top (ringT n W)).2 ⬝ᵥ v = 0 → |x| ≤ μ * (top (ringT n W)).1
  simp only [ZT_eq _ n h.symm, h.exp_fe n, Pi.one_apply, one_mul]
  --> ⊢ ∑ x, (ringT n W ^ (2 * (k + 2))) x x - (μ * (top (ringT n W)).1) ^ (2 * k) * ∑ x, (ringT n W ^ (2 * 2)) x x ≤ (1 - μ ^ (2 * k)) * (top (ringT n W)).1 ^ (2 * (k + 2))
  generalize (top (ringT n W)).2 = φ, (top (ringT n W)).1 = l at *
  --> φ : (ZMod n → Q) → ℝ;  l : ℝ;  P : Per (ringT n W) l φ
  --> g : ∀ (x : ℝ) (v : (ZMod n → Q) → ℝ), ringT n W *ᵥ v = x • v → v ≠ 0 → x ≠ l ∨ φ ⬝ᵥ v = 0 → |x| ≤ μ * l
  --> ⊢ … - (μ * l) ^ (2 * k) * ∑ x, (ringT n W ^ (2 * 2)) x x ≤ (1 - μ ^ (2 * k)) * l ^ (2 * (k + 2))
  generalize ringT n W = t at *
  --> t : Matrix (ZMod n → Q) (ZMod n → Q) ℝ;  P : Per t l φ
  --> g : ∀ (x : ℝ) (v : (ZMod n → Q) → ℝ), t *ᵥ v = x • v → v ≠ 0 → x ≠ l ∨ φ ⬝ᵥ v = 0 → |x| ≤ μ * l
  --> ⊢ ∑ x, (t ^ (2 * (k + 2))) x x - (μ * l) ^ (2 * k) * ∑ x, (t ^ (2 * 2)) x x ≤ …
  obtain ⟨x, v, h0, h1, h2, h3⟩ := spec P.symm
  --> x : (ZMod n → Q) → ℝ;  v : (ZMod n → Q) → (ZMod n → Q) → ℝ
  --> h0 : ∀ (i : ZMod n → Q), t *ᵥ v i = x i • v i;  h1 : ∀ (i : ZMod n → Q), v i ⬝ᵥ v i = 1
  --> h2 : ∀ (M : ℕ) (f g : (ZMod n → Q) → ℝ), f ⬝ᵥ t ^ M *ᵥ g = ∑ i, x i ^ M * (v i ⬝ᵥ f * v i ⬝ᵥ g)
  --> h3 : ∀ (M : ℕ), trace (t ^ M) = ∑ i, x i ^ M
  have e := h2 0 φ φ; simp [P.norm] at e
  --> e : 1 = ∑ x, v x ⬝ᵥ φ * v x ⬝ᵥ φ
  simp only [trace, Matrix.diag] at h3
  --> h3 : ∀ (M : ℕ), ∑ i, (t ^ M) i i = ∑ i, x i ^ M
  rw [h3, h3, mul_sum, ← sum_sub_distrib]
  --> ⊢ ∑ x_1, (x x_1 ^ (2 * (k + 2)) - (μ * l) ^ (2 * k) * x x_1 ^ (2 * 2)) ≤ (1 - μ ^ (2 * k)) * l ^ (2 * (k + 2))
  refine le_trans ?_ (congr(_ * $e).symm.trans (mul_one _)).le
  --> ⊢ … ≤ … * ∑ x, v x ⬝ᵥ φ * v x ⬝ᵥ φ
  rw [mul_sum]; gcongr 1 with i
  --> i : ZMod n → Q;  a✝ : i ∈ univ
  --> ⊢ x i ^ (2 * (k + 2)) - (μ * l) ^ (2 * k) * x i ^ (2 * 2) ≤ … * (v i ⬝ᵥ φ * v i ⬝ᵥ φ)
  have o : (x i - l) * v i ⬝ᵥ φ = 0 := by have := dot_symm P.symm (v i) φ; simp only [h0, P.eig, dotProduct_smul, smul_dotProduct, smul_eq_mul] at this; /-> this : l * v i ⬝ᵥ φ = x i * v i ⬝ᵥ φ -/ linarith
  by_cases w : v i - (v i ⬝ᵥ φ) • φ = 0
  --> w : v i - (v i ⬝ᵥ φ) • φ = 0
  · have := congr(v i ⬝ᵥ $w); simp [h1, sub_eq_zero] at this
    --> this : 1 = v i ⬝ᵥ φ * v i ⬝ᵥ φ
    rw [← this, show x i = l by linear_combination o * v i ⬝ᵥ φ + (x i - l) * this]; /-> ⊢ l ^ (2 * (k + 2)) - (μ * l) ^ (2 * k) * l ^ (2 * 2) ≤ (1 - μ ^ (2 * k)) * l ^ (2 * (k + 2)) * 1 -/ exact le_of_eq (by ring)
  --> w : ¬v i - (v i ⬝ᵥ φ) • φ = 0
  have a := g (x i) _ (by ext a; simp [mulVec_sub, mulVec_smul, h0, P.eig]; linear_combination o * φ a) w (.inr (by simp [P.norm, dotProduct_comm]))
  --> a : |x i| ≤ μ * l
  have := P.lpos; have := sub_nonneg.2 (pow_le_one₀ (n := 2 * k) h.m0.le h.m1); have := mul_self_nonneg (v i ⬝ᵥ φ)
  --> this✝¹ : 0 < l;  this✝ : 0 ≤ 1 - μ ^ (2 * k);  this : 0 ≤ v i ⬝ᵥ φ * v i ⬝ᵥ φ
  have : 0 ≤ x i ^ (2 * 2) := (even_two_mul 2).pow_nonneg _
  grw [← a, (even_two_mul k).pow_abs, ← pow_add, ← mul_add, sub_self]; /-> ⊢ 0 ≤ (1 - μ ^ (2 * k)) * l ^ (2 * (k + 2)) * (v i ⬝ᵥ φ * v i ⬝ᵥ φ) -/ positivity

/-- The gap carries the finite-size error of the ring of two over to longer rings. -/
lemma Mix.boot (h : Mix W μ C) (hm : 2 ≤ m) {x} (hx : fe 2 W ≤ fe n W + x) : log (ZT m n W 1) ≤
    2 * m * n * (fe n W + μ ^ (2 * (m - 2)) * (exp (4 * n * (x + μ ^ (2 * n) * C / (2 * n))) - 1) / (2 * m * n)) := by
  have := npos m; have := npos n; have := h.m0
  --> this✝¹ : 0 < ↑m;  this✝ : 0 < ↑n;  this : 0 < μ
  rw [mul_add, mul_div_cancel₀ _ (by positivity), log_le_iff_le_exp (h.logZ1 m n).1, exp_add]
  --> ⊢ ZT m n W 1 ≤ rexp (2 * ↑m * ↑n * fe n W) * rexp (μ ^ (2 * (m - 2)) * …)
  obtain ⟨k, rfl⟩ := Nat.exists_eq_add_of_le' hm
  --> k : ℕ;  hm : 2 ≤ k + 2;  this : 0 < ↑(k + 2)
  --> ⊢ ZT (k + 2) n W 1 ≤ rexp (2 * ↑(k + 2) * ↑n * fe n W) * rexp (μ ^ (2 * (k + 2 - 2)) * …)
  obtain ⟨p, -, a⟩ := h.logZ1 n 2
  --> p : 0 < ZT n 2 W 1;  a : log (ZT n 2 W 1) ≤ 2 * ↑n * ↑2 * fe 2 W + μ ^ (2 * n) * (↑2 * C)
  have b : ZT 2 n W 1 ≤ exp (n * fe n W) ^ 4 * exp (4 * n * (x + μ ^ (2 * n) * C / (2 * n))) := by
    grw [ZT_comm, ← exp_nat_mul, ← exp_add, ← log_le_iff_le_exp p, a, hx]; field_simp; push_cast; /-> ⊢ 2 * 2 * (2 * ↑n * (fe n W + x) + μ ^ (2 * n) * C) ≤ 2 * ↑n * fe n W * 4 + 4 * (2 * ↑n * x + μ ^ (2 * n) * C) -/ linarith
  generalize exp (4 * n * _) = y at *
  --> y : ℝ;  b : ZT 2 n W 1 ≤ rexp (↑n * fe n W) ^ 4 * y
  --> ⊢ ZT (k + 2) n W 1 ≤ rexp (2 * ↑(k + 2) * ↑n * fe n W) * rexp (μ ^ (2 * (k + 2 - 2)) * (y - 1))
  grw [sub_le_iff_le_add.1 (h.trace_le n k), b, ← add_one_le_exp (_ * (y - 1)), show 2 * (k + 2 : ℕ) * n * fe n W = (2 * (k + 2) : ℕ) * (n * fe n W) by push_cast; /-> ⊢ 2 * (↑k + 2) * ↑n * fe n W = 2 * (↑k + 2) * (↑n * fe n W) -/ ring,
    exp_nat_mul _ (2 * _), Nat.add_sub_cancel]
  --> ⊢ (1 - μ ^ (2 * k)) * rexp (↑n * fe n W) ^ (2 * (k + 2)) + (μ * rexp (↑n * fe n W)) ^ (2 * k) * (rexp (↑n * fe n W) ^ 4 * y) ≤ rexp (↑n * fe n W) ^ (2 * (k + 2)) * (μ ^ (2 * k) * (y - 1) + 1)
  exact le_of_eq (by ring)

lemma Mix.obs (h : Mix W μ C) (hF : ∀ a, 0 < F a) : |log (ZT (m + 1) n W F / ZT (m + 1) n W 1) -
    log (ZT m n W F / ZT m n W 1)| ≤ (2 + μ ^ 2) * μ ^ (2 * m) * (n * C) := by
  have a (m) [NeZero m] := h.logZ m n hF
  --> a : ∀ (m : ℕ) [inst : NeZero m], 0 < ZT m n W F ∧ |log (ZT m n W F) - 2 * ↑m * ↑n * fe n W - log (∑ x, F (x 0) * ((top (ringT n W)).2 x * (top (ringT n W)).2 x))| ≤ μ ^ (2 * m) * (↑n * C)
  have b (m) [NeZero m] := h.logZ1 m n
  --> b : ∀ (m : ℕ) [inst : NeZero m], 0 < ZT m n W 1 ∧ 2 * ↑m * ↑n * fe n W ≤ log (ZT m n W 1) ∧ log (ZT m n W 1) ≤ 2 * ↑m * ↑n * fe n W + μ ^ (2 * m) * (↑n * C)
  have : μ ^ 2 * (μ ^ (2 * m) * (n * C)) ≤ 1 ^ 2 * (μ ^ (2 * m) * (n * C)) := by
    have := h.m0; have := h.m1; have := h.basic.2.1; /-> this✝¹ : 0 < μ;  this✝ : μ ≤ 1;  this : 0 ≤ C -/ gcongr
  rw [log_div (a _).1.ne' (b _).1.ne', log_div (a _).1.ne' (b _).1.ne']
  --> ⊢ |log (ZT (m + 1) n W F) - log (ZT (m + 1) n W 1) - (log (ZT m n W F) - log (ZT m n W 1))| ≤ …
  have a0 := abs_le.1 (a m).2; have a1 := abs_le.1 (a (m + 1)).2; have b0 := (b m).2; have b1 := (b (m + 1)).2
  --> a0 : -(μ ^ (2 * m) * (↑n * C)) ≤ log (ZT m n W F) - 2 * ↑m * ↑n * fe n W - log (∑ x, F (x 0) * ((top (ringT n W)).2 x * (top (ringT n W)).2 x)) ∧ log (ZT m n W F) - 2 * ↑m * ↑n * fe n W - log (∑ x, F (x 0) * ((top (ringT n W)).2 x * (top (ringT n W)).2 x)) ≤ μ ^ (2 * m) * (↑n * C)
  --> a1 : -(μ ^ (2 * (m + 1)) * (↑n * C)) ≤ log (ZT (m + 1) n W F) - 2 * ↑(m + 1) * ↑n * fe n W - log (∑ x, F (x 0) * ((top (ringT n W)).2 x * (top (ringT n W)).2 x)) ∧ log (ZT (m + 1) n W F) - 2 * ↑(m + 1) * ↑n * fe n W - log (∑ x, F (x 0) * ((top (ringT n W)).2 x * (top (ringT n W)).2 x)) ≤ μ ^ (2 * (m + 1)) * (↑n * C)
  --> b0 : 2 * ↑m * ↑n * fe n W ≤ log (ZT m n W 1) ∧ log (ZT m n W 1) ≤ 2 * ↑m * ↑n * fe n W + μ ^ (2 * m) * (↑n * C)
  --> b1 : 2 * ↑(m + 1) * ↑n * fe n W ≤ log (ZT (m + 1) n W 1) ∧ log (ZT (m + 1) n W 1) ≤ 2 * ↑(m + 1) * ↑n * fe n W + μ ^ (2 * (m + 1)) * (↑n * C)
  rw [mul_add_one 2 m, pow_add] at a1 b1
  --> a1 : -(μ ^ (2 * m) * μ ^ 2 * (↑n * C)) ≤ … ∧ … ≤ μ ^ (2 * m) * μ ^ 2 * (↑n * C)
  --> b1 : … ∧ log (ZT (m + 1) n W 1) ≤ 2 * ↑(m + 1) * ↑n * fe n W + μ ^ (2 * m) * μ ^ 2 * (↑n * C)
  rw [abs_le]; /-> ⊢ -((2 + μ ^ 2) * μ ^ (2 * m) * (↑n * C)) ≤ … ∧ log (ZT (m + 1) n W F) - log (ZT (m + 1) n W 1) - (log (ZT m n W F) - log (ZT m n W 1)) ≤ … -/ constructor <;> linarith

lemma Mix.temple (h : Mix W μ C) (f : (ZMod n → Q) → ℝ) :
    f ⬝ᵥ ringT n W *ᵥ f ≤ exp (n * fe n W) * f ⬝ᵥ f ∧ (1 + μ) * exp (n * fe n W) * f ⬝ᵥ ringT n W *ᵥ f ≤
      f ⬝ᵥ ringT n W ^ 2 *ᵥ f + μ * exp (n * fe n W) ^ 2 * f ⬝ᵥ f := by
  have g (x v) (hv) (hn : v ⬝ᵥ f ≠ 0) := (h.per n).gap (x := x) (v := v) h.m0 h.m1
    (mul_nonneg (npos n).le h.basic.2.1) (h.cr n) hv (by rintro rfl; /-> x : ℝ;  hv : ringT n W *ᵥ 0 = x • 0;  hn : 0 ⬝ᵥ f ≠ 0  ⊢ False -/ simp at hn)
  --> g : ∀ (x : ℝ) (v : (ZMod n → Q) → ℝ), ringT n W *ᵥ v = x • v → v ⬝ᵥ f ≠ 0 → x ≠ (top (ringT n W)).1 ∨ (top (ringT n W)).2 ⬝ᵥ v = 0 → |x| ≤ μ * (top (ringT n W)).1
  rw [← h.exp_fe n] at g
  --> g : ∀ (x : ℝ) (v : (ZMod n → Q) → ℝ), ringT n W *ᵥ v = x • v → v ⬝ᵥ f ≠ 0 → x ≠ rexp (↑n * fe n W) ∨ (top (ringT n W)).2 ⬝ᵥ v = 0 → |x| ≤ μ * rexp (↑n * fe n W)
  have := mul_le_of_le_one_left (exp_pos (n * fe n W)).le h.m1
  --> this : μ * rexp (↑n * fe n W) ≤ rexp (↑n * fe n W)
  generalize exp _ = l at *
  --> l : ℝ
  --> g : ∀ (x : ℝ) (v : (ZMod n → Q) → ℝ), ringT n W *ᵥ v = x • v → v ⬝ᵥ f ≠ 0 → x ≠ l ∨ (top (ringT n W)).2 ⬝ᵥ v = 0 → |x| ≤ μ * l
  --> this : μ * l ≤ l
  --> ⊢ f ⬝ᵥ ringT n W *ᵥ f ≤ l * f ⬝ᵥ f ∧ (1 + μ) * l * f ⬝ᵥ ringT n W *ᵥ f ≤ f ⬝ᵥ ringT n W ^ 2 *ᵥ f + μ * l ^ 2 * f ⬝ᵥ f
  constructor
  --> ⊢ f ⬝ᵥ ringT n W *ᵥ f ≤ l * f ⬝ᵥ f
  · linarith [quad (h.per n).symm f l (-1) 0 fun x v a b => by have := g x v a b; /-> x : ℝ;  v : (ZMod n → Q) → ℝ;  a : ringT n W *ᵥ v = x • v;  b : v ⬝ᵥ f ≠ 0;  this : x ≠ l ∨ (top (ringT n W)).2 ⬝ᵥ v = 0 → |x| ≤ μ * l  ⊢ 0 ≤ l + -1 * x + 0 * x ^ 2 -/ grind [le_abs_self]]
  --> ⊢ (1 + μ) * l * f ⬝ᵥ ringT n W *ᵥ f ≤ f ⬝ᵥ ringT n W ^ 2 *ᵥ f + μ * l ^ 2 * f ⬝ᵥ f
  · linarith [quad (h.per n).symm f (μ * l ^ 2) (-(1 + μ) * l) 1 fun x v a b => by
      --> x : ℝ;  v : (ZMod n → Q) → ℝ;  a : ringT n W *ᵥ v = x • v;  b : v ⬝ᵥ f ≠ 0
      --> ⊢ 0 ≤ μ * l ^ 2 + -(1 + μ) * l * x + 1 * x ^ 2
      obtain rfl | e := eq_or_ne x l
      --> g : ∀ (x_1 : ℝ) (v : (ZMod n → Q) → ℝ), ringT n W *ᵥ v = x_1 • v → v ⬝ᵥ f ≠ 0 → x_1 ≠ x ∨ (top (ringT n W)).2 ⬝ᵥ v = 0 → |x_1| ≤ μ * x
      --> this : μ * x ≤ x  ⊢ 0 ≤ μ * x ^ 2 + -(1 + μ) * x * x + 1 * x ^ 2
      · linarith
      --> e : x ≠ l
      · nlinarith [le_of_abs_le (g x v a b (.inl e))]]

/-- The torus ℤ² / ⟨(n, n), (n, -n)⟩. -/
def Tor := ZMod (2 * n) × ZMod n
instance : AddCommGroup (Tor n) := inferInstanceAs (AddCommGroup (_ × _))
instance : Fintype (Tor n) := inferInstanceAs (Fintype (_ × _))
instance : DecidableEq (Tor n) := inferInstanceAs (DecidableEq (_ × _))
variable {n}
def g1 : Tor n := (1, 0)
def g2 : Tor n := (1, 1)
lemma card_Tor : Fintype.card (Tor n) = 2 * n ^ 2 := (Fintype.card_prod _ _).trans (by simp; /-> ⊢ 2 * n * n = 2 * n ^ 2 -/ ring)
lemma gens_free {x y : ℤ} (h : (x • g1 + y • g2 : Tor n) = 0) (hx : |x| < n) (hy : |y| < n) : x = 0 ∧ y = 0 := by
  replace h : x • (1 : ZMod (2 * n)) + y • 1 = 0 ∧ x • (0 : ZMod n) + y • 1 = 0 := Prod.ext_iff.1 h
  simp at h
  --> h : ↑x + ↑y = 0 ∧ ↑y = 0
  obtain rfl := Int.eq_zero_of_abs_lt_dvd ((ZMod.intCast_zmod_eq_zero_iff_dvd ..).1 h.2) hy
  --> hy : |0| < ↑n;  h : ↑x + ↑0 = 0 ∧ ↑0 = 0  ⊢ x = 0 ∧ 0 = 0
  simp [ZMod.intCast_zmod_eq_zero_iff_dvd] at h
  --> h : 2 * ↑n ∣ x
  exact ⟨Int.eq_zero_of_abs_lt_dvd h (by omega), rfl⟩

def wtX {Q : Type} (W : Q → Q → ℝ) (ω : Tor n → Q) := ∏ x, W (ω x) (ω (x + g1)) * W (ω x) (ω (x + g2))

lemma tor_param : ∃ κ : ZMod n × ZMod n →+ Tor n, κ (1, 0) = g1 + g2 ∧ κ (0, 1) = g2 - g1 ∧
    Surjective (Sum.elim κ (g2 - κ ·)) := by
  obtain ⟨d, hd⟩ : ∃ d : ZMod n →+ ZMod (2 * n), ∀ k : ℤ, d k = 2 * k :=
    ⟨ZMod.lift n ⟨2 • Int.castAddHom _, by simp; exact_mod_cast ZMod.natCast_self (2 * n)⟩, by simp⟩
  show ∃ κ : ZMod n × ZMod n →+ ZMod (2 * n) × ZMod n, κ (1, 0) = (1, 0) + (1, 1) ∧ κ (0, 1) = (1, 1) - (1, 0) ∧
    Surjective (Sum.elim κ ((1, 1) - κ ·))
  refine ⟨(d.comp (.fst ..)).prod (.fst .. + .snd ..), by simpa [one_add_one_eq_two] using hd 1, by simp, fun ⟨u, w⟩ => ?_⟩
  --> x✝ : ZMod (2 * n) × ZMod n;  u : ZMod (2 * n);  w : ZMod n
  --> ⊢ ∃ a, (⇑((d.comp (AddMonoidHom.fst (ZMod n) (ZMod n))).prod (AddMonoidHom.fst (ZMod n) (ZMod n) + AddMonoidHom.snd (ZMod n) (ZMod n))) ⊕ᵥ fun x => (1, 1) - ((d.comp (AddMonoidHom.fst (ZMod n) (ZMod n))).prod (AddMonoidHom.fst (ZMod n) (ZMod n) + AddMonoidHom.snd (ZMod n) (ZMod n))) x) a = (u, w)
  obtain ⟨u, rfl⟩ := ZMod.intCast_surjective u
  --> u : ℤ  ⊢ ∃ a, … = (↑u, w)
  obtain ⟨k, rfl | rfl⟩ := u.even_or_odd'
  --> k : ℤ  ⊢ ∃ a, … = (↑(2 * k), w)
  exacts [⟨.inl (k, w - k), by simp [hd]⟩, ⟨.inr (-k, 1 + k - w), by simp [hd]; /-> ⊢ 1 + 2 * ↑k = 2 * ↑k + 1 ∧ 1 - (-↑k + (1 + ↑k - w)) = w -/ constructor <;> ring⟩]

theorem sum_wtX (h : W.IsSymm) (F : Q → ℝ) : ∑ ω : Tor n → Q, F (ω 0) * wtX W ω = ZT n n W F := by
  obtain ⟨κ, k1, k2, hs⟩ := tor_param (n := n)
  --> κ : ZMod n × ZMod n →+ Tor n;  k1 : κ (1, 0) = g1 + g2;  k2 : κ (0, 1) = g2 - g1
  --> hs : Surjective (⇑κ ⊕ᵥ fun x => g2 - κ x)
  obtain ⟨e, he⟩ : ∃ e : _ ≃ _, ⇑e = Sum.elim κ (g2 - κ ·) :=
    ⟨.ofBijective _ ((Fintype.bijective_iff_surjective_and_card _).2 ⟨hs, by simp [card_Tor]; ring⟩), rfl⟩
  --> e : ZMod n × ZMod n ⊕ ZMod n × ZMod n ≃ Tor n;  he : ⇑e = ⇑κ ⊕ᵥ fun x => g2 - κ x
  simp only [ZT, mul_sum, ← Fintype.sum_prod_type']
  --> ⊢ ∑ ω, F (ω 0) * wtX W ω = ∑ x, F (x.1 0 0) * ringT n (ringT n W) x.1 x.2
  obtain ⟨E, hE⟩ : ∃ E : (Tor n → Q) ≃ _, ∀ ω, E ω = (fun i j => ω (e (.inl (i, j))), fun i j => ω (e (.inr (i, j)))) :=
    ⟨(e.symm.arrowCongr (.refl Q)).trans ((Equiv.sumArrowEquivProdArrow ..).trans
      ((Equiv.curry ..).prodCongr (.curry ..))), fun _ => rfl⟩
  --> E : (Tor n → Q) ≃ (ZMod n → ZMod n → Q) × (ZMod n → ZMod n → Q)
  --> hE : ∀ (ω : Tor n → Q), E ω = (fun i j => ω (e (Sum.inl (i, j))), fun i j => ω (e (Sum.inr (i, j))))
  refine Fintype.sum_equiv E _ _ fun ω => ?_
  --> ω : Tor n → Q  ⊢ F (ω 0) * wtX W ω = F ((E ω).1 0 0) * ringT n (ringT n W) (E ω).1 (E ω).2
  rw [hE]; unfold wtX
  --> ⊢ F (ω 0) * ∏ x, W (ω x) (ω (x + g1)) * W (ω x) (ω (x + g2)) = F ((fun i j => ω (e (Sum.inl (i, j))), fun i j => ω (e (Sum.inr (i, j)))).1 0 0) * ringT n (ringT n W) (fun i j => ω (e (Sum.inl (i, j))), fun i j => ω (e (Sum.inr (i, j)))).1 (fun i j => ω (e (Sum.inl (i, j))), fun i j => ω (e (Sum.inr (i, j)))).2
  have k3 : κ (1, 1) = κ (1, 0) + κ (0, 1) := by simp [← map_add]
  have k4 (c) : ∏ p, W (ω (κ p)) (ω (g2 - κ (c - p))) = ∏ p, W (ω (g2 - κ p)) (ω (κ (c - p))) :=
    Fintype.prod_equiv (.subLeft c) _ _ fun p => by rw [h.apply]; /-> c p : ZMod n × ZMod n  ⊢ W (ω (g2 - κ (c - p))) (ω (κ p)) = W (ω (g2 - κ ((Equiv.subLeft c) p))) (ω (κ (c - (Equiv.subLeft c) p))) -/ simp
  rw [← e.prod_comp]
  --> ⊢ F (ω 0) * ∏ i, W (ω (e i)) (ω (e i + g1)) * W (ω (e i)) (ω (e i + g2)) = …
  simp only [ringT, prod_mul_distrib, ← Fintype.prod_prod_type', ← Prod.mk_sub_mk, Prod.mk.eta, he, Sum.elim_inl, Sum.elim_inr, k4 (1, 0), k4 (1, 1), Fintype.prod_sum_type]
  --> ⊢ F (ω 0) * (((∏ a₁, W (ω (κ a₁)) (ω (κ a₁ + g1))) * ∏ a₂, W (ω (g2 - κ a₂)) (ω (g2 - κ a₂ + g1))) * ((∏ a₁, W (ω (κ a₁)) (ω (κ a₁ + g2))) * ∏ a₂, W (ω (g2 - κ a₂)) (ω (g2 - κ a₂ + g2)))) = F (ω (κ (0, 0))) * (((∏ x, W (ω (κ x)) (ω (g2 - κ ((0, 0) - x)))) * ∏ x, W (ω (κ x)) (ω (g2 - κ ((0, 1) - x)))) * ((∏ p, W (ω (g2 - κ p)) (ω (κ ((1, 0) - p)))) * ∏ p, W (ω (g2 - κ p)) (ω (κ ((1, 1) - p)))))
  simp only [he, Sum.elim_inl, Sum.elim_inr, map_sub, map_zero, Prod.mk_zero_zero, k1, k2, k3]
  --> ⊢ … = F (ω 0) * (((∏ x, W (ω (κ x)) (ω (g2 - (0 - κ x)))) * ∏ x, W (ω (κ x)) (ω (g2 - (g2 - g1 - κ x)))) * ((∏ x, W (ω (g2 - κ x)) (ω (g1 + g2 - κ x))) * ∏ x, W (ω (g2 - κ x)) (ω (g1 + g2 + (g2 - g1) - κ x))))
  abel_nf; /-> ⊢ F (ω 0) * (((∏ a₁, W (ω (κ a₁)) (ω (g1 + κ a₁))) * ∏ x, W (ω (g2 + -1 • κ x)) (ω (g1 + (g2 + -1 • κ x)))) * ((∏ x, W (ω (κ x)) (ω (g2 + κ x))) * ∏ x, W (ω (g2 + -1 • κ x)) (ω (2 • g2 + -1 • κ x)))) = F (ω 0) * (((∏ x, W (ω (κ x)) (ω (g2 + κ x))) * ∏ x, W (ω (κ x)) (ω (g1 + κ x))) * ((∏ x, W (ω (g2 + -1 • κ x)) (ω (g1 + (g2 + -1 • κ x)))) * ∏ x, W (ω (g2 + -1 • κ x)) (ω (2 • g2 + -1 • κ x)))) -/ ring

end Is
end
end

section -- I.Tabs

-- generated by tools/a3.py
def Is.tabG : ℕ := 0xd260aae000000002670000…(121 characters)… (a table of numbers)
def Is.tabS : ℕ → ℕ
  | 0 => 0xd000000000a2000dc00000…(111 characters)… (a table of numbers)

end

section -- I.Maj


/-! Majorants for Fourier expansions, split into degrees 0, 1 and higher, with weight 1.3 per degree. -/
open Finset Real Function Matrix
noncomputable section
namespace Is
set_option maxHeartbeats 300000
open NNRat in
@[ext] structure Maj where (a b c : NNRat)
namespace Maj
@[simps] instance : Zero Maj := ⟨0, 0, 0⟩
@[simps] instance : One Maj := ⟨1, 0, 0⟩
@[simps] instance : Add Maj := ⟨fun x y => ⟨x.a + y.a, x.b + y.b, x.c + y.c⟩⟩
@[simps] instance : Mul Maj := ⟨fun x y => ⟨x.a * y.a, x.a * y.b + x.b * y.a, x.a * y.c + x.b * (y.b + y.c) + x.c * (y.a + y.b + y.c)⟩⟩
instance : CommSemiring Maj := by
  refine' { nsmul := nsmulRec, npow := npowRec, natCast := Nat.unaryCast, .. } <;> intros <;> first | (ext : 1 <;> simp <;> ring1) | rfl
instance : LE Maj := ⟨fun x y => x.a ≤ y.a ∧ x.b ≤ y.b ∧ x.c ≤ y.c⟩
lemma le_def {x y : Maj} : x ≤ y ↔ x.a ≤ y.a ∧ x.b ≤ y.b ∧ x.c ≤ y.c := .rfl
instance : DecidableLE Maj := fun _ _ => decidable_of_iff' _ le_def
instance : PartialOrder Maj where
  le_refl := by simp [le_def]
  le_trans _ _ _ h k := ⟨h.1.trans k.1, h.2.1.trans k.2.1, h.2.2.trans k.2.2⟩
  le_antisymm _ _ h k := Maj.ext (h.1.antisymm k.1) (h.2.1.antisymm k.2.1) (h.2.2.antisymm k.2.2)
instance : CanonicallyOrderedAdd Maj where
  exists_add_of_le {x y} h := ⟨⟨y.a - x.a, y.b - x.b, y.c - x.c⟩, by ext : 1 <;> simp [add_tsub_cancel_of_le, le_def.1 h]⟩
  le_add_self := by simp [le_def]
  le_self_add := by simp [le_def]
instance : IsOrderedRing Maj := CanonicallyOrderedAdd.toIsOrderedRing
def tot : Maj →+* NNRat := by refine' { toFun := fun x => x.a + x.b + x.c, .. } <;> intros <;> simp <;> ring
def ev (x : Maj) (w : ℕ → ℝ) : ℝ := x.a * w 0 + x.b * w 1 + x.c * w 2
def inv (x : Maj) : Maj := let p := 1 / (1 - x.a); ⟨p, x.b * p * p, 1 / (1 - (x.a + x.b + x.c)) - (p + x.b * p * p)⟩
end Maj

def LeF (fl : Bool) (a b : Maj) := a ≤ b ∨ fl = false ∧ a.tot ≤ b.tot
lemma LeF.aff {fl a b} (h : LeF fl a b) (c d) : LeF fl (c + a * d) (c + b * d) :=
  h.imp (fun h => by gcongr) (.imp_right fun h => by simp only [map_add, map_mul]; /-> ⊢ Maj.tot c + Maj.tot a * Maj.tot d ≤ Maj.tot c + Maj.tot b * Maj.tot d -/ gcongr)

variable {X : Type} [Fintype X] [DecidableEq X] {fl : Bool} {f g : (X → Bool) → ℝ} {a b : Maj}
def word (l : List X) (σ : X → Bool) : ℝ := (l.map fun x => sp (σ x)).prod
def Le (fl : Bool) (f : (X → Bool) → ℝ) (a : Maj) := ∀ v (w : ℕ → ℝ), (∀ j, (fl → 2 ≤ j) → w j = w 2) → (∀ j, 0 ≤ w j) →
  (∀ l, |v ⬝ᵥ word l| ≤ 1.3 ^ l.length * w l.length) → |v ⬝ᵥ f| ≤ a.ev w

lemma Le.monoF (h : Le fl f a) (k : LeF fl a b) : Le fl f b := fun v w h1 h0 h2 => (h v w h1 h0 h2).trans <| by
  --> ⊢ a.ev w ≤ b.ev w
  unfold Maj.ev
  --> ⊢ ↑a.a * w 0 + ↑a.b * w 1 + ↑a.c * w 2 ≤ ↑b.a * w 0 + ↑b.b * w 1 + ↑b.c * w 2
  obtain ⟨_, _, _⟩ | ⟨rfl, k⟩ := k
  --> left✝¹ : a.a ≤ b.a;  left✝ : a.b ≤ b.b;  right✝ : a.c ≤ b.c
  · gcongr <;> apply h0
  --> k : Maj.tot a ≤ Maj.tot b;  h : Le false f a;  h1 : ∀ (j : ℕ), (false = true → 2 ≤ j) → w j = w 2
  · simp only [h1 0 (by simp), h1 1 (by simp), ← add_mul]; /-> ⊢ (↑a.a + ↑a.b + ↑a.c) * w 2 ≤ (↑b.a + ↑b.b + ↑b.c) * w 2 -/ exact mul_le_mul_of_nonneg_right (mod_cast k) (h0 2)
lemma Le.mono (h : Le fl f a) (e : ∀ σ, g σ = f σ) (k : a ≤ b) : Le fl g b := funext e ▸ h.monoF (.inl k)
lemma Le.zero : Le fl (0 : (X → Bool) → ℝ) 0 := by simp [Le, Maj.ev]
lemma Le.const {c : ℝ} {q : NNRat} (h : |c| ≤ q) : Le fl (fun _ : X → Bool => c) ⟨q, 0, 0⟩ := fun v w _ h0 h2 => by
  --> ⊢ |v ⬝ᵥ fun x => c| ≤ { a := q, b := 0, c := 0 }.ev w
  have := h2 []
  --> this : |v ⬝ᵥ word []| ≤ 1.3 ^ [].length * w [].length
  simp [Maj.ev, dotProduct, word, ← sum_mul] at this ⊢
  --> this : |∑ x, v x| ≤ w 0  ⊢ |∑ i, v i| * |c| ≤ ↑q * w 0
  rw [mul_comm]; /-> ⊢ |c| * |∑ i, v i| ≤ ↑q * w 0 -/ gcongr
lemma Le.one : Le fl (1 : (X → Bool) → ℝ) 1 := .const (c := 1) (by simp)
def mX : Maj := ⟨0, 13 / 10, 0⟩
lemma Le.spin (x : X) : Le fl (fun σ => sp (σ x)) mX := fun v w _ h0 h2 => by
  --> ⊢ |v ⬝ᵥ fun σ => sp (σ x)| ≤ mX.ev w
  convert h2 [x] using 1 <;> norm_num [Maj.ev, dotProduct, word, mX]
lemma Le.neg (h : Le fl f a) : Le fl (-f) a := by simpa [Le] using h
lemma Le.add (h : Le fl f a) (k : Le fl g b) : Le fl (f + g) (a + b) := fun v w h1 h0 h2 => by
  --> ⊢ |v ⬝ᵥ (f + g)| ≤ (a + b).ev w
  grw [dotProduct_add, abs_add_le, h v w h1 h0 h2, k v w h1 h0 h2]; simp [Maj.ev]; /-> ⊢ ↑a.a * w 0 + ↑a.b * w 1 + ↑a.c * w 2 + (↑b.a * w 0 + ↑b.b * w 1 + ↑b.c * w 2) ≤ (↑a.a + ↑b.a) * w 0 + (↑a.b + ↑b.b) * w 1 + (↑a.c + ↑b.c) * w 2 -/ linarith
lemma Le.mul (h : Le fl f a) (k : Le fl g b) : Le fl (f * g) (a * b) := fun v w h1 h0 h2 => by
  --> ⊢ |v ⬝ᵥ (f * g)| ≤ (a * b).ev w
  have e (j) := h1 (j + 2) (by simp)
  --> e : ∀ (j : ℕ), w (j + 2) = w 2
  convert h (v * g) (fun j => b.ev fun i => w (j + i)) (fun j hj => by simp [Maj.ev, e, h1 j hj, h1 (j + 1) (by grind)])
    (fun j => by have := h0 j; have := h0 (j + 1); have := h0 (j + 2); unfold Maj.ev; positivity) (fun l => ?_) using 1
  --> ⊢ |v ⬝ᵥ (f * g)| = |(v * g) ⬝ᵥ f|
  · congr 1; simp only [dotProduct, Pi.mul_apply]; /-> ⊢ ∑ x, v x * (f x * g x) = ∑ x, v x * g x * f x -/ sumring
  --> ⊢ (a * b).ev w = a.ev fun j => b.ev fun i => w (j + i)
  · simp [Maj.ev, e 1, e 2]; /-> ⊢ ↑a.a * ↑b.a * w 0 + (↑a.a * ↑b.b + ↑a.b * ↑b.a) * w 1 + (↑a.a * ↑b.c + ↑a.b * (↑b.b + ↑b.c) + ↑a.c * (↑b.a + ↑b.b + ↑b.c)) * w 2 = ↑a.a * (↑b.a * w 0 + ↑b.b * w 1 + ↑b.c * w 2) + ↑a.b * (↑b.a * w 1 + ↑b.b * w 2 + ↑b.c * w 2) + ↑a.c * (↑b.a * w 2 + ↑b.b * w 2 + ↑b.c * w 2) -/ ring
  --> l : List X  ⊢ |(v * g) ⬝ᵥ word l| ≤ 1.3 ^ l.length * b.ev fun i => w (l.length + i)
  convert k (v * word l) (fun j => 1.3 ^ l.length * w (l.length + j)) (fun j hj => by rw [e, h1 _ (by grind)])
    (fun j => mul_nonneg (by positivity) (h0 _)) (fun m => ?_) using 1
  --> ⊢ |(v * g) ⬝ᵥ word l| = |(v * word l) ⬝ᵥ g|
  · congr 1; simp only [dotProduct, Pi.mul_apply]; /-> ⊢ ∑ x, v x * g x * word l x = ∑ x, v x * word l x * g x -/ sumring
  --> ⊢ (1.3 ^ l.length * b.ev fun i => w (l.length + i)) = b.ev fun j => 1.3 ^ l.length * w (l.length + j)
  · unfold Maj.ev; /-> ⊢ 1.3 ^ l.length * (↑b.a * (fun i => w (l.length + i)) 0 + ↑b.b * (fun i => w (l.length + i)) 1 + ↑b.c * (fun i => w (l.length + i)) 2) = ↑b.a * (fun j => 1.3 ^ l.length * w (l.length + j)) 0 + ↑b.b * (fun j => 1.3 ^ l.length * w (l.length + j)) 1 + ↑b.c * (fun j => 1.3 ^ l.length * w (l.length + j)) 2 -/ ring
  --> m : List X  ⊢ |(v * word l) ⬝ᵥ word m| ≤ 1.3 ^ m.length * (1.3 ^ l.length * w (l.length + m.length))
  simpa [dotProduct, word, pow_add, mul_assoc, mul_left_comm] using h2 (l ++ m)
lemma Le.inv (h : Le fl f a) (h1 : ∀ σ, |f σ| < 1) (k : a * b + 1 ≤ b) : Le fl (fun σ => (1 + f σ)⁻¹) b := fun v w p q r => by
  --> ⊢ |v ⬝ᵥ fun σ => (1 + f σ)⁻¹| ≤ b.ev w
  have e (J) : Le fl (∑ j ∈ range J, (-f) ^ j) b := by
    induction J with
    --> ⊢ Le fl (∑ j ∈ range 0, (-f) ^ j) b
    | zero => exact Le.zero.mono (by simp) (by simp)
    --> ih : Le fl (∑ j ∈ range J, (-f) ^ j) b  ⊢ Le fl (∑ j ∈ range (J + 1), (-f) ^ j) b
    | succ J ih => rw [geom_sum_succ]; /-> ⊢ Le fl (-f * ∑ i ∈ range J, (-f) ^ i + 1) b -/ exact ((h.neg.mul ih).add .one).monoF (.inl k)
  refine le_of_tendsto' (x := .atTop) (.abs (tendsto_finsetSum _ fun σ _ => .const_mul _ ?_)) fun J => e J v w p q r
  --> σ : X → Bool;  x✝ : σ ∈ univ
  --> ⊢ Filter.Tendsto (fun J => (∑ j ∈ range J, (-f) ^ j) σ) Filter.atTop (nhds ((fun σ => (1 + f σ)⁻¹) σ))
  simpa using (hasSum_geometric_of_abs_lt_one ((abs_neg _).trans_lt (h1 σ))).tendsto_sum_nat

abbrev Dir := Fin 3 × Bool
def dirs : List Dir := [(0, true), (1, false), (1, true), (2, false), (2, true), (0, false)]
def but (d : Dir) := dirs.erase (d.1, !d.2)
def dz (d : Dir) (i : Fin 3) : ℤ := if d.1 = i then if d.2 then -1 else 1 else 0
def dig (t i : ℕ) : NNRat := .divNat (t >>> (20 * i) % 1048576) 100000
def mj (t i : ℕ) : Maj := ⟨dig t (3 * i), dig t (3 * i + 1), dig t (3 * i + 2)⟩
def mv : Maj := ⟨14889 / 100000, 0, 0⟩
def mw := mj tabG 24
def ms := mj tabG 25
def mse := mj tabG 26
def msd := mj tabG 27
def mg := mj tabG 28
def Gn (l : ℕ) (d : Dir) := mj tabG (6 * min l 3 + 2 * d.1 + d.2.toNat)
def Sn (x y z : ℤ) (d : Dir) := if x.natAbs ≤ 3 ∧ y.natAbs ≤ 3 ∧ z.natAbs ≤ 3 then
  mj (tabS (x + 3).toNat) (42 * (y + 3).toNat + 6 * (z + 3).toNat + 2 * d.1 + d.2.toNat) else mj (tabS 7) 0
def den (l : ℕ) (d : Dir) (D : List Dir) (G : Maj) := mv * if l = 0 ∧ d = (0, true) then mX * G else G * Gn l d + D.length • ms
def GG (l : ℕ) : List Dir → Maj
  | [] => 0
  | d :: D => (den l d D (GG l D)).inv * GG l D + if l = 0 ∧ d = (0, true) then
    mv * (mX + mv * GG l D * (den l d D (GG l D)).inv) else (den l d D (GG l D)).inv * mv * Gn l d
def KK (l : ℕ) : List Dir → Maj
  | [] => mv
  | d :: D => (den l d D (GG l D)).inv * KK l D
def okD (l : ℕ) : List Dir → Bool
  | [] => true
  | d :: D => okD l D ∧ mv ≤ KK l D ∧ KK l D ≤ mw ∧ den l d D (GG l D) * (den l d D (GG l D)).inv + 1 ≤ (den l d D (GG l D)).inv
def Sk (fl : Bool) (k : ℕ) := if fl ∨ k < 6 then k • mse + ((k + 1) / 2) • msd else 6 • mw
def MM (fl : Bool) : ℕ → Maj
  | 0 => 1
  | 1 => mg
  | k + 2 => mg * MM fl (k + 1) + Sk (fl || k < 6) (k + 1) * MM fl k

def lv (h : ℤ) := (min h 4 - 1).toNat
lemma chk1 : ∀ h ∈ Int.range 1 6, ∀ d, 0 < h + dz d 0 → okD (lv (h + dz d 0)) (but d) ∧
    GG (lv (h + dz d 0)) (but d) ≤ Gn (lv h) d ∧ KK (lv (h + dz d 0)) (but d) ≤ mw := by decide +kernel
lemma chk2 : okD 0 dirs ∧ GG 0 dirs ≤ mg ∧ KK 0 dirs ≤ mw ∧ (∀ d, (mw * ((but d).map fun _ => 1).sum).tot ≤ Maj.tot 1) ∧ ∀ d, 1 ≤ Sn 0 0 0 d ∧
    ∀ e ≠ d, mw * Sn (dz e 0 - dz d 0) (dz e 1 - dz d 1) (dz e 2 - dz d 2) e ≤ ms := by decide +kernel
def nbS (x y z : ℤ) (D : List Dir) := mw * (D.map fun e => Sn (x + dz e 0) (y + dz e 1) (z + dz e 2) e).sum
def Chk3 (x y z : ℤ) := ¬(x = 0 ∧ y = 0 ∧ z = 0) →
  (∀ d ∈ dirs, nbS x y z (but d) ≤ Sn x y z d) ∧ nbS x y z dirs ≤ mse + if 2 ∣ x + y + z then 0 else msd
lemma chk4 : (∀ k < 11, 2 ≤ k → (MM true k).c ≤ 1442 / 10000 * (13 / 10) ^ k ∧ (k % 2 = 1 → (MM true k).b ≤ 802 / 10000 * (13 / 10) ^ k ∧
    (MM true k).c ≤ 664 / 10000 * (13 / 10) ^ k)) ∧ (mg.b ≤ 4375 / 10000 ∧ mg.c ≤ 337 / 10000) ∧ mg.tot * (13 / 10) + (6 • mw).tot ≤ (13 / 10) ^ 2 ∧
    ∀ k < 2, (MM false (k + 11)).tot ≤ 664 / 10000 * (13 / 10) ^ (k + 11) := by decide +kernel

lemma MM_tot (k) : (MM false (k + 11)).tot ≤ 664 / 10000 * (13 / 10) ^ (k + 11) := by
  induction k using Nat.twoStepInduction with
  | zero | one => exact chk4.2.2.2 _ (by simp)
  | more k h1 h2 =>
    --> h1 : Maj.tot (MM false (k + 11)) ≤ 664 / 10000 * (13 / 10) ^ (k + 11)
    --> h2 : Maj.tot (MM false (k + 1 + 11)) ≤ 664 / 10000 * (13 / 10) ^ (k + 1 + 11)
    --> ⊢ Maj.tot (MM false (k + 2 + 11)) ≤ 664 / 10000 * (13 / 10) ^ (k + 2 + 11)
    rw [MM, map_add, map_mul, map_mul, Sk, if_neg (by simp)]
    --> ⊢ Maj.tot mg * Maj.tot (MM false (k + 11 + 1)) + Maj.tot (6 • mw) * Maj.tot (MM false (k + 11)) ≤ …
    grw [h1, h2, add_right_comm k 2, pow_add _ (k + 11) 2, ← chk4.2.2.1]; apply le_of_eq; /-> ⊢ Maj.tot mg * (664 / 10000 * (13 / 10) ^ (k + 1 + 11)) + Maj.tot (6 • mw) * (664 / 10000 * (13 / 10) ^ (k + 11)) = 664 / 10000 * ((13 / 10) ^ (k + 11) * (Maj.tot mg * (13 / 10) + Maj.tot (6 • mw))) -/ ring

end Is
end
end

section -- I.Tube

/-! The Ising model on a tube: locality, Griffiths' inequalities. -/
open Finset Real Function Matrix
noncomputable section
namespace Is
set_option maxHeartbeats 300000
variable {n : ℕ} [NeZero n]
abbrev Vx (n) := ℤ × Tor n
abbrev Ed (n) := Vx n × Fin 3
def gen : Fin 3 → Vx n := ![(1, 0), (0, g1), (0, g2)]
def ew (e : Ed n) (σ : Vx n → Bool) := sp (σ e.1) * sp (σ (e.1 + gen e.2))
def Ham (𝓔 : Finset (Ed n)) (σ) := ∑ e ∈ 𝓔, 3 / 20 * ew e σ
def EU (U : Finset (Vx n)) : Finset (Ed n) := {e ∈ U ×ˢ univ | e.1 + gen e.2 ∈ U}
@[simp, grind =] lemma mem_EU {U} {e : Ed n} : e ∈ EU U ↔ e.1 ∈ U ∧ e.1 + gen e.2 ∈ U := by simp [EU]
def dir (d : Dir) : Vx n := if d.2 then -gen d.1 else gen d.1
def edge (x : Vx n) (d : Dir) : Ed n := (if d.2 then x + -gen d.1 else x, d.1)
lemma ex_edge {x} {e : Ed n} (h : x = e.1 ∨ x = e.1 + gen e.2) : ∃ d, edge x d = e := by
  obtain rfl | rfl := h; /-> ⊢ ∃ d, edge e.1 d = e -/ exacts [⟨(e.2, false), rfl⟩, ⟨(e.2, true), by simp [edge]⟩]
lemma ew_edge (x : Vx n) (d σ) : ew (edge x d) σ = sp (σ x) * sp (σ (x + dir d)) := by
  obtain ⟨i, _ | _⟩ := d <;> simp [ew, edge, dir, mul_comm]
lemma card_edges {𝓔 : Finset (Ed n)} {U : Finset _} (h : ∀ e ∈ 𝓔, e.1 ∈ U ∨ e.1 + gen e.2 ∈ U) : #𝓔 ≤ #U * 6 := by
  refine (card_le_card_of_surjOn (s := U ×ˢ univ) (uncurry edge) fun e he => ?_).trans (by simp)
  --> e : Ed n;  he : e ∈ ↑𝓔  ⊢ e ∈ uncurry edge '' ↑(U ×ˢ univ)
  obtain ⟨x, hx, k⟩ : ∃ x ∈ U, x = e.1 ∨ x = e.1 + gen e.2 := by have := h e he; /-> this : e.1 ∈ U ∨ e.1 + gen e.2 ∈ U -/ grind
  obtain ⟨d, hd⟩ := ex_edge k
  --> d : Dir;  hd : edge x d = e
  exact ⟨(x, d), by simpa, hd⟩

theorem locality (U : ℕ → Finset (Vx n)) (Ω Λ : Finset (Vx n)) (R σ f) (hm : Monotone U) (hΩ : U R ⊆ Ω) (hf : Loc (U 0) 1 f)
    (hU : ∀ k, ∀ e ∈ EU Ω, e.1 ∈ U k ∨ e.1 + gen e.2 ∈ U k → e ∈ EU (U (k + 1))) :
    |av (cfgs (Λ ∩ U R) σ) (Ham (EU (U R))) f - av (cfgs Λ σ) (Ham (EU Ω)) f| ≤ 76 * #(U R) * 0.8 ^ R := by
  have ex (x) : ∃ k, x ∈ U k ∨ R < k := ⟨R + 1, by simp⟩
  obtain ⟨ρ, r1, r2⟩ : ∃ ρ : _ → ℕ, (∀ x, x ∈ U (ρ x) ∨ R < ρ x) ∧ ∀ x k, x ∈ U k ∨ R < k → ρ x ≤ k :=
    ⟨fun x => Nat.find (ex x), fun x => Nat.find_spec (ex x), fun _ _ h => Nat.find_le h⟩
  --> ρ : Vx n → ℕ;  r1 : ∀ (x : Vx n), x ∈ U (ρ x) ∨ R < ρ x
  --> r2 : ∀ (x : Vx n) (k : ℕ), x ∈ U k ∨ R < k → ρ x ≤ k
  let s (e : Ed n) : Finset (Vx n) := {e.1, e.1 + gen e.2}
  have r3 : ∀ e ∈ EU Ω, ∀ x ∈ s e, ∀ y ∈ s e, ρ x ≤ ρ y + 1 := fun e he x hx y hy => r2 _ _ (by
    --> e : Ed n;  he : e ∈ EU Ω;  x : Vx n;  hx : x ∈ s e;  y : Vx n;  hy : y ∈ s e
    --> ⊢ x ∈ U (ρ y + 1) ∨ R < ρ y + 1
    have a := hU (ρ y) e he; have b := r1 y; clear * - a b hx hy; /-> a : e.1 ∈ U (ρ y) ∨ e.1 + gen e.2 ∈ U (ρ y) → e ∈ EU (U (ρ y + 1));  b : y ∈ U (ρ y) ∨ R < ρ y -/ grind)
  have hV (e) : Loc (s e) (3 / 20) fun σ => 3 / 20 * ew e σ :=
    ⟨fun σ τ h => by simp only [ew, h e.1 (by simp [s]), h (e.1 + gen e.2) (by simp [s])], by norm_num [ew]⟩
  let 𝓒 := {e ∈ EU Ω | ¬(e.1 ∈ U R ↔ e.1 + gen e.2 ∈ U R)}
  refine le_trans (le_of_eq ?_) ((pert (𝓔 := EU Ω) (f := f) (Λ := Λ) (δ := fun x => 2 * 0.8 ^ ρ x) (c := fun _ x => 42 * 0.8 ^ ρ x)
    (fun y τ a => ?_) (fun _ _ => by positivity) (fun e he z hz => ?_) _ (fun e σ => if e ∈ 𝓒 then 0 else 3 / 20 * ew e σ) σ 𝓒
    (filter_subset _ _) hV (fun e => ?_) fun e _ h _ => if_neg h).trans ?_)
  --> ⊢ … = |av (cfgs Λ σ) (fun τ => ∑ e ∈ EU Ω, if e ∈ 𝓒 then 0 else 3 / 20 * ew e τ) f - av (cfgs Λ σ) (fun τ => ∑ e ∈ EU Ω, 3 / 20 * ew e τ) f|
  · rw [← av_factor (Λ := Λ) (G := Ham (EU (Ω \ U R))) inter_subset_left]
    --> ⊢ |av (cfgs Λ σ) (fun τ => Ham (EU (Ω \ U R)) τ + Ham (EU (U R)) τ) f - av (cfgs Λ σ) (Ham (EU Ω)) f| = …
    · congr 3 with τ
      --> τ : Vx n → Bool
      --> ⊢ Ham (EU (Ω \ U R)) τ + Ham (EU (U R)) τ = ∑ e ∈ EU Ω, if e ∈ 𝓒 then 0 else 3 / 20 * ew e τ
      rw [Ham, Ham, ← sum_union (by clear * -; grind [disjoint_left]), sum_ite, sum_const_zero, zero_add]
      --> ⊢ ∑ x ∈ EU (Ω \ U R) ∪ EU (U R), 3 / 20 * ew x τ = ∑ x ∈ EU Ω with x ∉ 𝓒, 3 / 20 * ew x τ
      congr 1; ext; clear * - hΩ; /-> a✝ : Ed n  ⊢ a✝ ∈ EU (Ω \ U R) ∪ EU (U R) ↔ a✝ ∈ {x ∈ EU Ω | x ∉ 𝓒} -/ grind
    --> ⊢ ∀ (τ υ : Vx n → Bool), υ ∈ cfgs (Λ ∩ U R) τ → Ham (EU (Ω \ U R)) υ = Ham (EU (Ω \ U R)) τ
    all_goals intro τ υ h; rw [mem_cfgs] at h; clear * - h hf hm
    on_goal 2 => refine ⟨?_, hf.1 _ _ fun x hx => h x (by have := hm R.zero_le hx; /-> τ υ : Vx n → Bool;  h : ∀ x ∉ Λ \ (Λ ∩ U R), υ x = τ x;  x : Vx n;  hx : x ∈ U 0;  this : x ∈ U R  ⊢ x ∉ Λ \ (Λ ∩ U R) -/ grind)⟩
    --> τ υ : Vx n → Bool;  h : ∀ x ∉ Λ ∩ U R, υ x = τ x  ⊢ Ham (EU (Ω \ U R)) υ = Ham (EU (Ω \ U R)) τ
    all_goals exact sum_congr rfl fun e he => by rw [ew, ew, h _ (by grind), h _ (by grind)]
  --> y : Vx n;  τ : Vx n → Bool;  a : Bool  ⊢ |f (update τ y a) - f τ| ≤ 2 * 0.8 ^ ρ y
  · by_cases h : y ∈ U 0
    --> h : y ∈ U 0
    · grw [abs_sub, hf.2, hf.2, Nat.le_zero.1 (r2 _ _ (.inl h))]; /-> ⊢ 1 + 1 ≤ 2 * 0.8 ^ 0 -/ norm_num
    --> h : y ∉ U 0
    · rw [hf.1 (update τ y a) τ (by clear * - h; grind), sub_self, abs_zero]; /-> ⊢ 0 ≤ 2 * 0.8 ^ ρ y -/ positivity
  --> e : Ed n;  he : e ∈ EU Ω;  z : Vx n;  hz : z ∈ s e ∩ Λ
  --> ⊢ 2 * 0.8 ^ ρ z + ∑ d ∈ {x ∈ EU Ω | z ∈ s x}.erase e, 3 / 20 * ∑ y ∈ (s d ∩ Λ).erase z, 42 * 0.8 ^ ρ y ≤ 42 * 0.8 ^ ρ z
  · replace hz := (mem_inter.1 hz).1
    --> hz : z ∈ s e
    have c := card_edges (𝓔 := (EU Ω).filter (z ∈ s ·)) (U := {z}) (by clear * -; /-> ⊢ ∀ e ∈ {x ∈ EU Ω | z ∈ s x}, e.1 ∈ {z} ∨ e.1 + gen e.2 ∈ {z} -/ grind)
    --> c : #({x ∈ EU Ω | z ∈ s x}) ≤ #{z} * 6
    grw [sum_le_card_nsmul _ _ (8 * 0.8 ^ ρ z : ℝ), nsmul_eq_mul, card_erase_of_mem (mem_filter.2 ⟨he, hz⟩), c]
    --> ⊢ 2 * 0.8 ^ ρ z + ↑(#{z} * 6 - 1) * (8 * 0.8 ^ ρ z) ≤ 42 * 0.8 ^ ρ z
    · simp; /-> ⊢ 2 * 0.8 ^ ρ z + 5 * (8 * 0.8 ^ ρ z) ≤ 42 * 0.8 ^ ρ z -/ linarith
    --> ⊢ ∀ x ∈ {x ∈ EU Ω | z ∈ s x}.erase e, 3 / 20 * ∑ y ∈ (s x ∩ Λ).erase z, 42 * 0.8 ^ ρ y ≤ 8 * 0.8 ^ ρ z
    intro d hd
    --> d : Ed n;  hd : d ∈ {x ∈ EU Ω | z ∈ s x}.erase e
    --> ⊢ 3 / 20 * ∑ y ∈ (s d ∩ Λ).erase z, 42 * 0.8 ^ ρ y ≤ 8 * 0.8 ^ ρ z
    obtain ⟨d1, d2⟩ := mem_filter.1 (mem_of_mem_erase hd)
    --> d1 : d ∈ EU Ω;  d2 : z ∈ s d
    have c : #((s d ∩ Λ).erase z) ≤ 1 := by grw [inter_subset_left, card_erase_of_mem d2, card_le_two]
    grw [sum_le_card_nsmul _ _ (52.5 * 0.8 ^ ρ z : ℝ), nsmul_eq_mul, c]
    --> ⊢ 3 / 20 * (↑1 * (52.5 * 0.8 ^ ρ z)) ≤ 8 * 0.8 ^ ρ z
    · push_cast; /-> ⊢ 3 / 20 * (1 * (52.5 * 0.8 ^ ρ z)) ≤ 8 * 0.8 ^ ρ z -/ linarith [show (0 : ℝ) ≤ 0.8 ^ ρ z by positivity]
    --> ⊢ ∀ x ∈ (s d ∩ Λ).erase z, 42 * 0.8 ^ ρ x ≤ 52.5 * 0.8 ^ ρ z
    intro y hy
    --> y : Vx n;  hy : y ∈ (s d ∩ Λ).erase z  ⊢ 42 * 0.8 ^ ρ y ≤ 52.5 * 0.8 ^ ρ z
    have := pow_le_pow_of_le_one (a := (0.8 : ℝ)) (by norm_num) (by norm_num) (r3 d d1 z d2 y (by clear * - hy; /-> ⊢ y ∈ s d -/ grind))
    --> this : 0.8 ^ (ρ y + 1) ≤ 0.8 ^ ρ z
    rw [pow_succ] at this; /-> this : 0.8 ^ ρ y * 0.8 ≤ 0.8 ^ ρ z -/ linarith
  --> e : Ed n  ⊢ Loc (s e) (3 / 20) fun σ => if e ∈ 𝓒 then 0 else 3 / 20 * ew e σ
  · split_ifs; /-> h✝ : e ∈ 𝓒  ⊢ Loc (s e) (3 / 20) fun σ => 0 -/ exacts [by norm_num [Loc], hV e]
  --> ⊢ ∑ e ∈ 𝓒, 3 / 20 * ∑ z ∈ s e ∩ Λ, (fun x x_1 => 42 * 0.8 ^ ρ x_1) e z ≤ 76 * ↑(#(U R)) * 0.8 ^ R
  · grw [sum_le_card_nsmul _ _ (3 / 20 * (2 * (42 * 0.8 ^ R)) : ℝ), nsmul_eq_mul, card_edges (𝓔 := 𝓒) (U := U R) (by clear * -; /-> ⊢ ∀ e ∈ 𝓒, e.1 ∈ U R ∨ e.1 + gen e.2 ∈ U R -/ grind)]
    --> ⊢ ↑(#(U R) * 6) * (3 / 20 * (2 * (42 * 0.8 ^ R))) ≤ 76 * ↑(#(U R)) * 0.8 ^ R
    · push_cast; /-> ⊢ ↑(#(U R)) * 6 * (3 / 20 * (2 * (42 * 0.8 ^ R))) ≤ 76 * ↑(#(U R)) * 0.8 ^ R -/ linarith [show (0 : ℝ) ≤ #(U R) * 0.8 ^ R by positivity]
    --> ⊢ ∀ x ∈ 𝓒, 3 / 20 * ∑ z ∈ s x ∩ Λ, (fun x x_1 => 42 * 0.8 ^ ρ x_1) x z ≤ 3 / 20 * (2 * (42 * 0.8 ^ R))
    intro e he
    --> e : Ed n;  he : e ∈ 𝓒
    --> ⊢ 3 / 20 * ∑ z ∈ s e ∩ Λ, (fun x x_1 => 42 * 0.8 ^ ρ x_1) e z ≤ 3 / 20 * (2 * (42 * 0.8 ^ R))
    obtain ⟨x, hx, k⟩ : ∃ x ∈ s e, x ∉ U R := by simp only [s, exists_mem_insert, mem_singleton, exists_eq_left]; clear * - he; /-> ⊢ e.1 ∉ U R ∨ e.1 + gen e.2 ∉ U R -/ grind
    grw [sum_le_card_nsmul _ _ (42 * 0.8 ^ R : ℝ), nsmul_eq_mul, inter_subset_left, card_le_two]; /-> ⊢ 3 / 20 * (↑2 * (42 * 0.8 ^ R)) ≤ 3 / 20 * (2 * (42 * 0.8 ^ R)) -/ rfl
    --> ⊢ ∀ x ∈ s e ∩ Λ, (fun x x_1 => 42 * 0.8 ^ ρ x_1) e x ≤ 42 * 0.8 ^ R
    refine fun y hy => mul_le_mul_of_nonneg_left (pow_le_pow_of_le_one (by norm_num) (by norm_num) ?_) (by norm_num)
    --> y : Vx n;  hy : y ∈ s e ∩ Λ  ⊢ R ≤ ρ y
    have := r3 e (mem_filter.1 he).1 x hx y (mem_inter.1 hy).1
    --> this : ρ x ≤ ρ y + 1
    have := (r1 x).elim (fun h => not_le.1 fun a => k (hm a h)) id
    --> this : R < ρ x
    omega

def vv := tanh (3 / 20)
lemma vv_mem : 0 < vv ∧ vv ≤ 0.14889 := by
  have a := exp_bound' (x := 3 / 20) (by norm_num) (by norm_num) (n := 6) (by norm_num)
  --> a : rexp (3 / 20) ≤ ∑ m ∈ range 6, (3 / 20) ^ m / ↑m.factorial + (3 / 20) ^ 6 * (↑6 + 1) / (↑(Nat.factorial 6) * ↑6)
  have b := add_one_le_exp (3 / 20)
  --> b : 3 / 20 + 1 ≤ rexp (3 / 20)
  norm_num [sum_range_succ, Nat.factorial] at a
  --> a : rexp (3 / 20) ≤ 11897182669 / 10240000000
  rw [vv, tanh_eq, exp_neg]; /-> ⊢ 0 < (rexp (3 / 20) - (rexp (3 / 20))⁻¹) / (rexp (3 / 20) + (rexp (3 / 20))⁻¹) ∧ (rexp (3 / 20) - (rexp (3 / 20))⁻¹) / (rexp (3 / 20) + (rexp (3 / 20))⁻¹) ≤ 0.14889 -/ constructor <;> field_simp <;> nlinarith
lemma exp_ew (c) (e : Ed n) (σ) : exp (c * ew e σ) = cosh c + sinh c * ew e σ := by
  unfold ew sp; /-> ⊢ rexp (c * ((if σ e.1 = true then -1 else 1) * if σ (e.1 + gen e.2) = true then -1 else 1)) = cosh c + sinh c * ((if σ e.1 = true then -1 else 1) * if σ (e.1 + gen e.2) = true then -1 else 1) -/ split_ifs <;> simp [← sub_eq_add_neg]
lemma av_ew {s} (hs : s.Nonempty) (H) (e : Ed n) : |vv * av s H (ew e)| < 1 := by
  grw [abs_mul, abs_av_le (c := 1) hs (by simp [ew]), abs_of_pos vv_mem.1]; /-> ⊢ vv * 1 < 1 -/ linarith [vv_mem.2]
lemma av_erase {s} (hs : s.Nonempty) {e : Ed n} {𝓔} (he : e ∈ 𝓔) (f) : av s (Ham 𝓔) f = (1 + vv * av s (Ham (𝓔.erase e)) (ew e))⁻¹ *
    (av s (Ham (𝓔.erase e)) f + vv * av s (Ham (𝓔.erase e)) fun σ => ew e σ * f σ) := by
  have z := Zs_pos hs (Ham (𝓔.erase e))
  --> z : 0 < Zs s (Ham (𝓔.erase e))
  have k (f) : ∑ σ ∈ s, exp (Ham 𝓔 σ) * f σ = cosh (3 / 20) * Zs s (Ham (𝓔.erase e)) *
      (av s (Ham (𝓔.erase e)) f + vv * av s (Ham (𝓔.erase e)) fun σ => ew e σ * f σ) := by
    rw [← mul_av, ← av_add, av, mul_assoc, mul_div_cancel₀ _ z.ne', mul_sum]
    --> ⊢ ∑ σ ∈ s, rexp (Ham 𝓔 σ) * f σ = ∑ i ∈ s, cosh (3 / 20) * (rexp (Ham (𝓔.erase e) i) * (f i + vv * (ew e i * f i)))
    congr 1 with σ
    --> σ : Vx n → Bool
    --> ⊢ rexp (Ham 𝓔 σ) * f σ = cosh (3 / 20) * (rexp (Ham (𝓔.erase e) σ) * (f σ + vv * (ew e σ * f σ)))
    rw [Ham, ← add_sum_erase _ _ he, exp_add, exp_ew, vv, tanh_eq_sinh_div_cosh, Ham]; /-> ⊢ (cosh (3 / 20) + sinh (3 / 20) * ew e σ) * rexp (∑ x ∈ 𝓔.erase e, 3 / 20 * ew x σ) * f σ = cosh (3 / 20) * (rexp (∑ e ∈ 𝓔.erase e, 3 / 20 * ew e σ) * (f σ + sinh (3 / 20) / cosh (3 / 20) * (ew e σ * f σ))) -/ field_simp
  have := k fun _ => 1
  --> this : ∑ σ ∈ s, rexp (Ham 𝓔 σ) * (fun x => 1) σ = cosh (3 / 20) * Zs s (Ham (𝓔.erase e)) * ((av s (Ham (𝓔.erase e)) fun x => 1) + vv * av s (Ham (𝓔.erase e)) fun σ => ew e σ * 1)
  simp only [mul_one, av_const hs] at this
  --> this : ∑ x ∈ s, rexp (Ham 𝓔 x) = … * (1 + vv * av s (Ham (𝓔.erase e)) fun σ => ew e σ)
  rw [av, Zs, this, k, mul_div_mul_left _ _ (by positivity), div_eq_inv_mul]

/-- Polynomials in the spins with nonnegative coefficients. -/
inductive Fer : ((Vx n → Bool) → ℝ) → Prop
  | const {c} : 0 ≤ c → Fer fun _ => c
  | spin (x) : Fer fun σ => sp (σ x)
  | add {f g} : Fer f → Fer g → Fer fun σ => f σ + g σ
  | mul {f g} : Fer f → Fer g → Fer fun σ => f σ * g σ

variable {f g : (Vx n → Bool) → ℝ} (Λ : Finset (Vx n)) (𝓔 : Finset (Ed n))
abbrev plus {ι : Type} : ι → Bool := fun _ => false
lemma fer_ew (e : Ed n) : Fer (ew e) := .mul (.spin _) (.spin _)
lemma fer_exp (c : Ed n → ℝ) (h : ∀ e, 0 ≤ c e) : Fer fun σ => exp (∑ e ∈ 𝓔, c e * ew e σ) := by
  induction 𝓔 using cons_induction with
  --> ⊢ Fer fun σ => rexp (∑ e ∈ ∅, c e * ew e σ)
  | empty => exact .const (exp_pos 0).le
  | cons e _ _ ih =>
    --> e : Ed n;  h✝ : e ∉ s✝;  ih : Fer fun σ => rexp (∑ e ∈ s✝, c e * ew e σ)
    --> ⊢ Fer fun σ => rexp (∑ e ∈ cons e s✝ h✝, c e * ew e σ)
    simp only [Finset.sum_cons, exp_add, exp_ew]
    --> ⊢ Fer fun σ => (cosh (c e) + sinh (c e) * ew e σ) * rexp (∑ e ∈ s✝, c e * ew e σ)
    exact .mul (.add (.const (cosh_pos _).le) (.mul (.const (sinh_nonneg_iff.2 (h e))) (fer_ew e))) ih
lemma sum_xor {σ} (h : σ ∈ cfgs Λ plus) (f : _ → ℝ) : ∑ τ ∈ cfgs Λ plus, f τ = ∑ τ ∈ cfgs Λ plus, f fun x => τ x ^^ σ x := by
  rw [mem_cfgs] at h
  --> h : ∀ x ∉ Λ, σ x = plus x
  apply sum_nbij' (fun τ x => τ x ^^ σ x) (fun τ x => τ x ^^ σ x) <;> simp +contextual [h]
lemma Fer.sum (h : Fer f) : 0 ≤ ∑ σ ∈ cfgs Λ plus, f σ := by
  suffices ∀ g : _ → ℝ, (∀ l, 0 ≤ ∑ σ ∈ cfgs Λ plus, g σ * word l σ) → ∀ l, 0 ≤ ∑ σ ∈ cfgs Λ plus, f σ * g σ * word l σ by
    --> this : ∀ (g : (Vx n → Bool) → ℝ), (∀ (l : List (Vx n)), 0 ≤ ∑ σ ∈ cfgs Λ plus, g σ * word l σ) → ∀ (l : List (Vx n)), 0 ≤ ∑ σ ∈ cfgs Λ plus, f σ * g σ * word l σ
    refine (this 1 (fun l => ?_) []).trans (by simp [word])
    --> l : List (Vx n)  ⊢ 0 ≤ ∑ σ ∈ cfgs Λ plus, 1 σ * word l σ
    have := mul_self_nonneg (∑ σ ∈ cfgs Λ plus, word l σ)
    --> this : 0 ≤ (∑ σ ∈ cfgs Λ plus, word l σ) * ∑ σ ∈ cfgs Λ plus, word l σ
    rw [mul_sum, sum_congr rfl (g := fun _ => ∑ σ ∈ cfgs Λ plus, word l σ) fun σ h => by
      --> this : 0 ≤ ∑ i ∈ cfgs Λ plus, (∑ σ ∈ cfgs Λ plus, word l σ) * word l i;  σ : Vx n → Bool
      --> h : σ ∈ cfgs Λ plus  ⊢ (∑ σ ∈ cfgs Λ plus, word l σ) * word l σ = ∑ σ ∈ cfgs Λ plus, word l σ
      rw [sum_mul, sum_xor Λ h (word l)]; simp [word, sp_xor]] at this
    --> this : 0 ≤ ∑ x ∈ cfgs Λ plus, ∑ σ ∈ cfgs Λ plus, word l σ
    simpa using this
  --> ⊢ ∀ (g : (Vx n → Bool) → ℝ), (∀ (l : List (Vx n)), 0 ≤ ∑ σ ∈ cfgs Λ plus, g σ * word l σ) → ∀ (l : List (Vx n)), 0 ≤ ∑ σ ∈ cfgs Λ plus, f σ * g σ * word l σ
  induction h with intro g hg l
  --> c✝ : ℝ;  h : 0 ≤ c✝;  g : (Vx n → Bool) → ℝ
  --> hg : ∀ (l : List (Vx n)), 0 ≤ ∑ σ ∈ cfgs Λ plus, g σ * word l σ;  l : List (Vx n)
  --> ⊢ 0 ≤ ∑ σ ∈ cfgs Λ plus, (fun x => c✝) σ * g σ * word l σ
  | const h => simpa [mul_sum, mul_assoc] using mul_nonneg h (hg l)
  --> x : Vx n;  g : (Vx n → Bool) → ℝ;  hg : ∀ (l : List (Vx n)), 0 ≤ ∑ σ ∈ cfgs Λ plus, g σ * word l σ
  --> l : List (Vx n)  ⊢ 0 ≤ ∑ σ ∈ cfgs Λ plus, (fun σ => sp (σ x)) σ * g σ * word l σ
  | spin x => simpa [word, mul_assoc, mul_left_comm] using hg (x :: l)
  --> a✝¹ : Fer f✝;  a✝ : Fer g✝
  --> a : ∀ (g : (Vx n → Bool) → ℝ), (∀ (l : List (Vx n)), 0 ≤ ∑ σ ∈ cfgs Λ plus, g σ * word l σ) → ∀ (l : List (Vx n)), 0 ≤ ∑ σ ∈ cfgs Λ plus, f✝ σ * g σ * word l σ
  --> b : ∀ (g : (Vx n → Bool) → ℝ), (∀ (l : List (Vx n)), 0 ≤ ∑ σ ∈ cfgs Λ plus, g σ * word l σ) → ∀ (l : List (Vx n)), 0 ≤ ∑ σ ∈ cfgs Λ plus, g✝ σ * g σ * word l σ
  --> g : (Vx n → Bool) → ℝ;  hg : ∀ (l : List (Vx n)), 0 ≤ ∑ σ ∈ cfgs Λ plus, g σ * word l σ
  --> l : List (Vx n)  ⊢ 0 ≤ ∑ σ ∈ cfgs Λ plus, (fun σ => f✝ σ + g✝ σ) σ * g σ * word l σ
  | add _ _ a b => simpa [add_mul, sum_add_distrib] using add_nonneg (a g hg l) (b g hg l)
  --> a✝¹ : Fer f✝;  a✝ : Fer g✝
  --> a : ∀ (g : (Vx n → Bool) → ℝ), (∀ (l : List (Vx n)), 0 ≤ ∑ σ ∈ cfgs Λ plus, g σ * word l σ) → ∀ (l : List (Vx n)), 0 ≤ ∑ σ ∈ cfgs Λ plus, f✝ σ * g σ * word l σ
  --> b : ∀ (g : (Vx n → Bool) → ℝ), (∀ (l : List (Vx n)), 0 ≤ ∑ σ ∈ cfgs Λ plus, g σ * word l σ) → ∀ (l : List (Vx n)), 0 ≤ ∑ σ ∈ cfgs Λ plus, g✝ σ * g σ * word l σ
  --> g : (Vx n → Bool) → ℝ;  hg : ∀ (l : List (Vx n)), 0 ≤ ∑ σ ∈ cfgs Λ plus, g σ * word l σ
  --> l : List (Vx n)  ⊢ 0 ≤ ∑ σ ∈ cfgs Λ plus, (fun σ => f✝ σ * g✝ σ) σ * g σ * word l σ
  | mul _ _ a b => simpa [mul_assoc] using a _ (b g hg) l
lemma Fer.dup (h : Fer f) (τ : Vx n → Bool) (b) : Fer fun σ => f σ + sp b * f fun x => τ x ^^ σ x := by
  have p (b) : 0 ≤ 1 + sp b := by cases b <;> simp
  induction h generalizing b with
  --> c✝ : ℝ;  h : 0 ≤ c✝  ⊢ Fer fun σ => (fun x => c✝) σ + sp b * (fun x => c✝) fun x => τ x ^^ σ x
  | const h => exact .const (by nlinarith [p b])
  --> x : Vx n  ⊢ Fer fun σ => (fun σ => sp (σ x)) σ + sp b * (fun σ => sp (σ x)) fun x => τ x ^^ σ x
  | spin x => convert (Fer.const (p (b ^^ τ x))).mul (.spin x) using 2; simp only [sp_xor]; /-> ⊢ sp (x✝ x) + sp b * (sp (τ x) * sp (x✝ x)) = (1 + sp b * sp (τ x)) * sp (x✝ x) -/ ring
  --> a✝¹ : Fer f✝;  a✝ : Fer g✝;  h : ∀ (b : Bool), Fer fun σ => f✝ σ + sp b * f✝ fun x => τ x ^^ σ x
  --> k : ∀ (b : Bool), Fer fun σ => g✝ σ + sp b * g✝ fun x => τ x ^^ σ x
  --> ⊢ Fer fun σ => (fun σ => f✝ σ + g✝ σ) σ + sp b * (fun σ => f✝ σ + g✝ σ) fun x => τ x ^^ σ x
  | add _ _ h k => convert (h b).add (k b) using 2; /-> ⊢ ((fun σ => f✝ σ + g✝ σ) x✝ + sp b * (fun σ => f✝ σ + g✝ σ) fun x => τ x ^^ x✝ x) = (f✝ x✝ + sp b * f✝ fun x => τ x ^^ x✝ x) + (g✝ x✝ + sp b * g✝ fun x => τ x ^^ x✝ x) -/ ring
  --> a✝¹ : Fer f✝;  a✝ : Fer g✝;  h : ∀ (b : Bool), Fer fun σ => f✝ σ + sp b * f✝ fun x => τ x ^^ σ x
  --> k : ∀ (b : Bool), Fer fun σ => g✝ σ + sp b * g✝ fun x => τ x ^^ σ x
  --> ⊢ Fer fun σ => (fun σ => f✝ σ * g✝ σ) σ + sp b * (fun σ => f✝ σ * g✝ σ) fun x => τ x ^^ σ x
  | mul _ _ h k => convert (((h false).mul (k b)).add ((h true).mul (k !b))).mul (.const one_half_pos.le) using 2; simp; /-> ⊢ f✝ x✝ * g✝ x✝ + sp b * ((f✝ fun x => τ x ^^ x✝ x) * g✝ fun x => τ x ^^ x✝ x) = ((f✝ x✝ + f✝ fun x => τ x ^^ x✝ x) * (g✝ x✝ + sp b * g✝ fun x => τ x ^^ x✝ x) + (f✝ x✝ + -f✝ fun x => τ x ^^ x✝ x) * (g✝ x✝ + -(sp b * g✝ fun x => τ x ^^ x✝ x))) * 2⁻¹ -/ ring

lemma gks1 (h : Fer f) : 0 ≤ av (cfgs Λ plus) (Ham 𝓔) f :=
  div_nonneg (((fer_exp 𝓔 _ fun _ => by norm_num).mul h).sum Λ) (Zs_pos cfgs_ne _).le
theorem gks2 (h : Fer f) (k : Fer g) :
    av (cfgs Λ plus) (Ham 𝓔) f * av (cfgs Λ plus) (Ham 𝓔) g ≤ av (cfgs Λ plus) (Ham 𝓔) fun σ => f σ * g σ := by
  suffices 0 ≤ av (cfgs Λ plus) (Ham 𝓔) fun x => av (cfgs Λ plus) (Ham 𝓔) fun y => f x * g x - f x * g y - f y * g x + f y * g y by
    --> this : 0 ≤ av (cfgs Λ plus) (Ham 𝓔) fun x => av (cfgs Λ plus) (Ham 𝓔) fun y => f x * g x - f x * g y - f y * g x + f y * g y
    simp only [mul_av, av_add, av_sub, av_const cfgs_ne] at this
    --> this : 0 ≤ (((av (cfgs Λ plus) (Ham 𝓔) fun x => f x * g x) - av (cfgs Λ plus) (Ham 𝓔) fun x => f x * av (cfgs Λ plus) (Ham 𝓔) g) - av (cfgs Λ plus) (Ham 𝓔) fun x => av (cfgs Λ plus) (Ham 𝓔) fun x_1 => f x_1 * g x) + av (cfgs Λ plus) (Ham 𝓔) fun x => f x * g x
    simp only [av_mul, mul_av] at this; /-> this : 0 ≤ … - av (cfgs Λ plus) (Ham 𝓔) f * av (cfgs Λ plus) (Ham 𝓔) g - av (cfgs Λ plus) (Ham 𝓔) f * av (cfgs Λ plus) (Ham 𝓔) g + … -/ linarith
  simp only [av, ← mul_div_assoc, ← sum_div]
  --> ⊢ 0 ≤ (∑ i ∈ cfgs Λ plus, rexp (Ham 𝓔 i) * ∑ x ∈ cfgs Λ plus, rexp (Ham 𝓔 x) * (f i * g i - f i * g x - f x * g i + f x * g x)) / Zs (cfgs Λ plus) (Ham 𝓔) / Zs (cfgs Λ plus) (Ham 𝓔)
  iterate 2 refine div_nonneg ?_ (Zs_pos cfgs_ne _).le
  --> ⊢ 0 ≤ ∑ i ∈ cfgs Λ plus, …
  rw [sum_congr rfl fun σ h => by rw [sum_xor Λ h, mul_sum], sum_comm]
  --> ⊢ 0 ≤ ∑ y ∈ cfgs Λ plus, ∑ x ∈ cfgs Λ plus, rexp (Ham 𝓔 x) * (rexp (Ham 𝓔 fun x_1 => y x_1 ^^ x x_1) * ((f x * g x - f x * g fun x_1 => y x_1 ^^ x x_1) - (f fun x_1 => y x_1 ^^ x x_1) * g x + (f fun x_1 => y x_1 ^^ x x_1) * g fun x_1 => y x_1 ^^ x x_1))
  refine sum_nonneg fun τ _ => Fer.sum Λ ?_
  --> τ : Vx n → Bool;  x✝ : τ ∈ cfgs Λ plus
  --> ⊢ Fer fun x => rexp (Ham 𝓔 x) * (rexp (Ham 𝓔 fun x_1 => τ x_1 ^^ x x_1) * ((f x * g x - f x * g fun x_1 => τ x_1 ^^ x x_1) - (f fun x_1 => τ x_1 ^^ x x_1) * g x + (f fun x_1 => τ x_1 ^^ x x_1) * g fun x_1 => τ x_1 ^^ x x_1))
  convert (fer_exp 𝓔 (fun e => 3 / 20 * (1 + ew e τ)) fun e => by unfold ew sp; split_ifs <;> norm_num).mul
    ((h.dup τ true).mul (k.dup τ true)) using 2
  --> ⊢ rexp (Ham 𝓔 x✝) * (rexp (Ham 𝓔 fun x => τ x ^^ x✝ x) * ((f x✝ * g x✝ - f x✝ * g fun x => τ x ^^ x✝ x) - (f fun x => τ x ^^ x✝ x) * g x✝ + (f fun x => τ x ^^ x✝ x) * g fun x => τ x ^^ x✝ x)) = rexp (∑ e ∈ 𝓔, 3 / 20 * (1 + ew e τ) * ew e x✝) * ((f x✝ + sp true * f fun x => τ x ^^ x✝ x) * (g x✝ + sp true * g fun x => τ x ^^ x✝ x))
  rw [← mul_assoc, ← exp_add, Ham, Ham, ← sum_add_distrib]
  --> ⊢ rexp (∑ x ∈ 𝓔, (3 / 20 * ew x x✝ + 3 / 20 * ew x fun x => τ x ^^ x✝ x)) * … = …
  exact congrArg₂ _ (congrArg _ (by simp only [ew, sp_xor]; sumring)) (by simp; /-> ⊢ … = (f x✝ + -f fun x => τ x ^^ x✝ x) * (g x✝ + -g fun x => τ x ^^ x✝ x) -/ ring)

lemma gks_mono (h : Fer f) : Monotone fun 𝓔 => av (cfgs Λ plus) (Ham 𝓔) f := by
  refine monotone_iff_forall_le_insert.2 fun 𝓔 e he => ?_
  --> 𝓔 : Finset (Ed n);  e : Ed n;  he : e ∉ 𝓔
  --> ⊢ av (cfgs Λ plus) (Ham 𝓔) f ≤ av (cfgs Λ plus) (Ham (insert e 𝓔)) f
  rw [av_erase cfgs_ne (mem_insert_self e 𝓔), erase_insert he,
    le_inv_mul_iff₀ (by linarith [neg_lt_of_abs_lt (av_ew (cfgs_ne (Λ := Λ) (σ := plus)) (Ham 𝓔) e)])]
  --> ⊢ (1 + vv * av (cfgs Λ plus) (Ham 𝓔) (ew e)) * av (cfgs Λ plus) (Ham 𝓔) f ≤ av (cfgs Λ plus) (Ham 𝓔) f + vv * av (cfgs Λ plus) (Ham 𝓔) fun σ => ew e σ * f σ
  nlinarith [gks2 Λ 𝓔 (fer_ew e) h, vv_mem.1]
lemma gks_pos {e} (he : e ∈ 𝓔) : 0 < av (cfgs Λ plus) (Ham 𝓔) (ew e) := by
  have := gks1 Λ (𝓔.erase e) (fer_ew e); have := vv_mem.1
  --> this✝ : 0 ≤ av (cfgs Λ plus) (Ham (𝓔.erase e)) (ew e);  this : 0 < vv
  have k (σ) : ew e σ * ew e σ = 1 := by simp [ew, mul_mul_mul_comm]
  rw [av_erase cfgs_ne he]; simp only [k, av_const cfgs_ne]; /-> ⊢ 0 < (1 + vv * av (cfgs Λ plus) (Ham (𝓔.erase e)) (ew e))⁻¹ * (av (cfgs Λ plus) (Ham (𝓔.erase e)) (ew e) + vv * 1) -/ positivity

end Is
end
end

section -- I.Chk

/-! The table of two-point majorants is a supersolution. -/
open Finset Real Function Matrix
noncomputable section
namespace Is
set_option maxHeartbeats 300000
def rawS (x y z : ℤ) (d : Dir) := if x.natAbs ≤ 3 ∧ y.natAbs ≤ 3 ∧ z.natAbs ≤ 3 then
  tabS (x + 3).toNat >>> (60 * (42 * (y + 3).toNat + 6 * (z + 3).toNat + 2 * d.1 + d.2.toNat)) else tabS 7
def dgt (k t : ℕ) := (t.shiftRight k).mod 1048576
def ofN (a b c : ℕ) : Maj := ⟨a / 100000, b / 100000, c / 100000⟩
def rawM (t) := ofN (dgt 0 t) (dgt 20 t) (dgt 40 t)
lemma mj_raw (t i) : mj t i = rawM (t >>> (60 * i)) := by
  simp only [mj, dig, rawM, ofN, dgt, NNRat.divNat_eq_div, Nat.shiftRight_eq, ← Nat.shiftRight_add]; /-> ⊢ { a := ↑(t >>> (20 * (3 * i)) % 1048576) / ↑100000, b := ↑(t >>> (20 * (3 * i + 1)) % 1048576) / ↑100000, c := ↑(t >>> (20 * (3 * i + 2)) % 1048576) / ↑100000 } = { a := ↑((t >>> (60 * i + 0)).mod 1048576) / 100000, b := ↑((t >>> (60 * i + 20)).mod 1048576) / 100000, c := ↑((t >>> (60 * i + 40)).mod 1048576) / 100000 } -/ congr 5 <;> ring
lemma Sn_raw (x y z d) : Sn x y z d = rawM (rawS x y z d) := by unfold Sn rawS; /-> ⊢ (if x.natAbs ≤ 3 ∧ y.natAbs ≤ 3 ∧ z.natAbs ≤ 3 then mj (tabS (x + 3).toNat) (42 * (y + 3).toNat + 6 * (z + 3).toNat + 2 * ↑d.1 + d.2.toNat) else mj (tabS 7) 0) = rawM (if x.natAbs ≤ 3 ∧ y.natAbs ≤ 3 ∧ z.natAbs ≤ 3 then tabS (x + 3).toNat >>> (60 * (42 * (y + 3).toNat + 6 * (z + 3).toNat + 2 * ↑d.1 + d.2.toNat)) else tabS 7) -/ split <;> simp [mj_raw]
def sumD (k : ℕ) (l : List ℕ) : ℕ := l.rec 0 fun t _ => (dgt k t).add
def leN (l : List ℕ) (f : ℕ → ℕ) := let m (k) := dgt k (tabG >>> (60 * 24))
  Nat.ble (m 0 * sumD 0 l) (f 0 * 100000) && Nat.ble (m 0 * sumD 20 l + m 20 * sumD 0 l) (f 20 * 100000) &&
  Nat.ble (m 0 * sumD 40 l + m 20 * (sumD 20 l + sumD 40 l) + m 40 * (sumD 0 l + sumD 20 l + sumD 40 l)) (f 40 * 100000)
lemma leN_le {l f} (h : leN l f) : mw * (l.map rawM).sum ≤ ofN (f 0) (f 20) (f 40) := by
  have : (l.map rawM).sum = ofN (sumD 0 l) (sumD 20 l) (sumD 40 l) := by clear h; induction l <;> ext : 1 <;> simp [*, ofN, sumD, rawM, add_div]
  simp only [leN, Bool.and_eq_true, Nat.ble_eq, ← Nat.cast_le (α := NNRat)] at h; push_cast at h
  --> h : (↑(dgt 0 (tabG >>> 1440)) * ↑(sumD 0 l) ≤ ↑(f 0) * 100000 ∧ ↑(dgt 0 (tabG >>> 1440)) * ↑(sumD 20 l) + ↑(dgt 20 (tabG >>> 1440)) * ↑(sumD 0 l) ≤ ↑(f 20) * 100000) ∧ ↑(dgt 0 (tabG >>> 1440)) * ↑(sumD 40 l) + ↑(dgt 20 (tabG >>> 1440)) * (↑(sumD 20 l) + ↑(sumD 40 l)) + ↑(dgt 40 (tabG >>> 1440)) * (↑(sumD 0 l) + ↑(sumD 20 l) + ↑(sumD 40 l)) ≤ ↑(f 40) * 100000
  simp [this, mw, mj_raw, Maj.le_def, rawM, ofN]; and_intros <;> field_simp <;> grw [mul_comm 100000] <;> simp only [h]
def rawL (x y z : ℤ) (e) := rawS (x + dz e 0) (y + dz e 1) (z + dz e 2) e
def chkN (x y z : ℤ) := (x = 0 ∧ y = 0 ∧ z = 0 : Bool) || dirs.all (fun d => leN ((but d).map (rawL x y z)) (dgt · (rawS x y z d))) &&
  leN (dirs.map (rawL x y z)) fun k => dgt k (tabG >>> (60 * 26)) + if 2 ∣ x + y + z then 0 else dgt k (tabG >>> (60 * 27))
lemma chkN_ok {x y z} (h : chkN x y z) : Chk3 x y z := fun k => by
  --> ⊢ (∀ d ∈ dirs, nbS x y z (but d) ≤ Sn x y z d) ∧ nbS x y z dirs ≤ mse + if 2 ∣ x + y + z then 0 else msd
  simp only [chkN, k, decide_false, Bool.false_or, Bool.and_eq_true, List.all_eq_true] at h
  --> h : (∀ x_1 ∈ dirs, (leN (List.map (rawL x y z) (but x_1)) fun x_2 => dgt x_2 (rawS x y z x_1)) = true) ∧ (leN (List.map (rawL x y z) dirs) fun k => dgt k (tabG >>> (60 * 26)) + if 2 ∣ x + y + z then 0 else dgt k (tabG >>> (60 * 27))) = true
  have this (D) : nbS x y z D = mw * ((D.map (rawL x y z)).map rawM).sum := by simp only [nbS, Sn_raw, List.map_map]; /-> ⊢ mw * (List.map (fun e => rawM (rawS (x + dz e 0) (y + dz e 1) (z + dz e 2) e)) D).sum = mw * (List.map (rawM ∘ rawL x y z) D).sum -/ rfl
  simp only [this, Sn_raw]; refine ⟨fun d e => by have := leN_le (h.1 d e); rwa [rawM], (leN_le h.2).trans_eq ?_⟩
  --> ⊢ ofN (dgt 0 (tabG >>> (60 * 26)) + if 2 ∣ x + y + z then 0 else dgt 0 (tabG >>> (60 * 27))) (dgt 20 (tabG >>> (60 * 26)) + if 2 ∣ x + y + z then 0 else dgt 20 (tabG >>> (60 * 27))) (dgt 40 (tabG >>> (60 * 26)) + if 2 ∣ x + y + z then 0 else dgt 40 (tabG >>> (60 * 27))) = …
  split <;> ext : 1 <;> simp [mse, msd, mj_raw, rawM, ofN, add_div]
lemma chk3 : ∀ x ∈ Int.range (-4) 5, ∀ y ∈ Int.range (-4) 5, ∀ z ∈ Int.range (-4) 5, Chk3 x y z := by
  intro x hx
  --> x : ℤ;  hx : x ∈ (-4).range 5
  suffices (Int.range (-4) 5).all fun y => (Int.range (-4) 5).all (chkN x y) by simp only [List.all_eq_true] at this; /-> this : ∀ x_1 ∈ (-4).range 5, ∀ x_2 ∈ (-4).range 5, chkN x x_1 x_2 = true -/ exact fun y a z b => chkN_ok (this y a z b)
  obtain ⟨_, _⟩ := Int.mem_range_iff.1 hx; clear hx; /-> left✝ : -4 ≤ x;  right✝ : x < 5 -/ interval_cases x <;> decide +kernel

end Is
end
end

section -- I.A3


/-! The backbone expansion: Fourier norms of conditional expectations given the boundary layer. -/
open Finset Real Function Matrix
noncomputable section
namespace Is
set_option maxHeartbeats 300000
variable {n : ℕ} [NeZero n] {fl : Bool} {H : ℕ}
def pr (x y z : ℤ) : Vx n := (x, y • g1 + z • g2)
lemma pr_add (x y z a b c) : (pr x y z + pr a b c : Vx n) = pr (x + a) (y + b) (z + c) := by simp [pr]; /-> ⊢ y • g1 + z • g2 + (b • g1 + c • g2) = (y + b) • g1 + (z + c) • g2 -/ module
lemma pr_sub (x y z a b c) : (pr x y z - pr a b c : Vx n) = pr (x - a) (y - b) (z - c) := by simp [pr]; /-> ⊢ y • g1 + z • g2 - (b • g1 + c • g2) = (y - b) • g1 + (z - c) • g2 -/ module
lemma dir_eq (d) : (dir d : Vx n) = pr (dz d 0) (dz d 1) (dz d 2) := by fin_cases d <;> simp [dir, dz, pr, gen]
lemma pr_inj {x y z a b c} (h : (pr x y z : Vx n) = pr a b c) (h1 : |y - b| < n) (h2 : |z - c| < n) : x = a ∧ y = b ∧ z = c := by
  rw [← sub_eq_zero, pr_sub, pr, Prod.mk_eq_zero] at h
  --> h : x - a = 0 ∧ (y - b) • g1 + (z - c) • g2 = 0
  have := gens_free h.2 h1 h2; /-> this : y - b = 0 ∧ z - c = 0 -/ omega
def par : Tor n →+ ZMod 2 := (ZMod.castHom (dvd_mul_right 2 n) _).toAddMonoidHom.comp (.fst _ _)
lemma par_g : par (g1 : Tor n) = 1 ∧ par (g2 : Tor n) = 1 := and_self_iff.2 (ZMod.castHom (dvd_mul_right 2 n) _).map_one

def Small (k : ℕ) (x y z : ℤ) := x.natAbs ≤ k ∧ y.natAbs ≤ k ∧ z.natAbs ≤ k
def SG : Vx n → Dir → Maj := extend (fun q : {q : ℤ × ℤ × ℤ // Small 5 q.1 q.2.1 q.2.2} => pr q.1.1 q.1.2.1 q.1.2.2)
  (fun q => Sn q.1.1 q.1.2.1 q.1.2.2) fun _ _ => mj (tabS 7) 0
def ns (S : Vx n → Dir → Maj) (x : Vx n) (D : List Dir) := (D.map fun e => S (x + dir e) e).sum
def Sup (fl : Bool) (Y : Finset (Vx n)) (S : Vx n → Dir → Maj) :=
  ∀ x d, (x ∈ Y → 1 ≤ S x d) ∧ (x ∉ Y → LeF fl (mw * ns S x (but d)) (S x d))
def SY (Y : Finset (Vx n)) (x d) := ∑ y ∈ Y, SG (x - y) d
lemma ns_SY (Y : Finset (Vx n)) (x D) : mw * ns (SY Y) x D = ∑ y ∈ Y, mw * ns SG (x - y) D := by
  rw [← mul_sum]; congr 1; /-> ⊢ ns (SY Y) x D = ∑ i ∈ Y, ns SG (x - i) D -/ induction D <;> simp_all [ns, SY, sum_add_distrib, sub_add_eq_add_sub]
lemma mem_dirs : ∀ d, d ∈ dirs := by decide
def slab (H : ℕ) : Finset (Vx n) := Icc 0 (H : ℤ) ×ˢ univ
@[simp, grind =] lemma mem_slab {p : Vx n} : p ∈ slab H ↔ 0 ≤ p.1 ∧ p.1 ≤ H := by simp [slab]
def FF (H 𝓔 f) (b : Tor n → Bool) := av (cfgs (rows H) (b ·.2)) (Ham 𝓔) f
def chi (A : Finset (Tor n)) (σ : Tor n → Bool) := ∏ x ∈ A, sp (σ x)

variable (hn : 11 ≤ n)
include hn
lemma SG_pr {x y z} (h : Small 5 x y z) : SG (pr x y z : Vx n) = Sn x y z := by
  refine Injective.extend_apply (fun a b e => ?_) _ _ (⟨(x, y, z), h⟩ : {q : ℤ × ℤ × ℤ // Small 5 q.1 q.2.1 q.2.2})
  --> a b : { q // Small 5 q.1 q.2.1 q.2.2 };  e : pr (↑a).1 (↑a).2.1 (↑a).2.2 = pr (↑b).1 (↑b).2.1 (↑b).2.2
  --> ⊢ a = b
  obtain ⟨a, _, _, _⟩ := a; obtain ⟨b, _, _, _⟩ := b
  --> a : ℤ × ℤ × ℤ;  left✝³ : a.1.natAbs ≤ 5;  left✝² : a.2.1.natAbs ≤ 5;  right✝¹ : a.2.2.natAbs ≤ 5
  --> b : ℤ × ℤ × ℤ;  left✝¹ : b.1.natAbs ≤ 5;  left✝ : b.2.1.natAbs ≤ 5;  right✝ : b.2.2.natAbs ≤ 5
  --> e : pr (↑⟨a, ⋯⟩).1 (↑⟨a, ⋯⟩).2.1 (↑⟨a, ⋯⟩).2.2 = pr (↑⟨b, ⋯⟩).1 (↑⟨b, ⋯⟩).2.1 (↑⟨b, ⋯⟩).2.2
  --> ⊢ ⟨a, ⋯⟩ = ⟨b, ⋯⟩
  apply Subtype.ext; /-> ⊢ ↑⟨a, ⋯⟩ = ↑⟨b, ⋯⟩ -/ simpa [Prod.ext_iff] using pr_inj e (by grind) (by grind)

lemma SG_chk {p : Vx n} (hp : p ≠ 0) : (∀ d, mw * ns SG p (but d) ≤ SG p d) ∧
    (p.1 = 0 → mw * ns SG p dirs ≤ mse + if par p.2 = 0 then 0 else msd) := by
  have z1 : ∀ e, Small 1 (dz e 0) (dz e 1) (dz e 2) := by unfold Small; /-> ⊢ ∀ (e : Dir), (dz e 0).natAbs ≤ 1 ∧ (dz e 1).natAbs ≤ 1 ∧ (dz e 2).natAbs ≤ 1 -/ decide
  have c (x y z) (h : Small 4 x y z) : Chk3 x y z := by apply chk3 <;> rw [Int.mem_range_iff] <;> grind [Small]
  by_cases h : ∃ x y z, Small 4 x y z ∧ p = pr x y z
  --> h : ∃ x y z, Small 4 x y z ∧ p = pr x y z
  · obtain ⟨x, y, z, h, rfl⟩ := h
    --> x y z : ℤ;  h : Small 4 x y z;  hp : pr x y z ≠ 0
    --> ⊢ (∀ (d : Dir), mw * ns SG (pr x y z) (but d) ≤ SG (pr x y z) d) ∧ ((pr x y z).1 = 0 → mw * ns SG (pr x y z) dirs ≤ mse + if par (pr x y z).2 = 0 then 0 else msd)
    have := c x y z h (by rintro ⟨rfl, rfl, rfl⟩; /-> h : Small 4 0 0 0;  hp : pr 0 0 0 ≠ 0  ⊢ False -/ simp [pr] at hp)
    --> this : (∀ d ∈ dirs, nbS x y z (but d) ≤ Sn x y z d) ∧ nbS x y z dirs ≤ mse + if 2 ∣ x + y + z then 0 else msd
    have e (e) := SG_pr hn (show Small 5 (x + dz e 0) (y + dz e 1) (z + dz e 2) by have := z1 e; unfold Small at *; /-> z1 : ∀ (e : Dir), (dz e 0).natAbs ≤ 1 ∧ (dz e 1).natAbs ≤ 1 ∧ (dz e 2).natAbs ≤ 1;  c : ∀ (x y z : ℤ), x.natAbs ≤ 4 ∧ y.natAbs ≤ 4 ∧ z.natAbs ≤ 4 → Chk3 x y z;  h : x.natAbs ≤ 4 ∧ y.natAbs ≤ 4 ∧ z.natAbs ≤ 4;  this : (dz e 0).natAbs ≤ 1 ∧ (dz e 1).natAbs ≤ 1 ∧ (dz e 2).natAbs ≤ 1  ⊢ (x + dz e 0).natAbs ≤ 5 ∧ (y + dz e 1).natAbs ≤ 5 ∧ (z + dz e 2).natAbs ≤ 5 -/ omega)
    --> e : ∀ (e : Dir), SG (pr (x + dz e 0) (y + dz e 1) (z + dz e 2)) = Sn (x + dz e 0) (y + dz e 1) (z + dz e 2)
    simp only [ns, dir_eq, pr_add, e, SG_pr hn (show Small 5 x y z by unfold Small at *; /-> z1 : ∀ (e : Dir), (dz e 0).natAbs ≤ 1 ∧ (dz e 1).natAbs ≤ 1 ∧ (dz e 2).natAbs ≤ 1;  c : ∀ (x y z : ℤ), x.natAbs ≤ 4 ∧ y.natAbs ≤ 4 ∧ z.natAbs ≤ 4 → Chk3 x y z;  h : x.natAbs ≤ 4 ∧ y.natAbs ≤ 4 ∧ z.natAbs ≤ 4  ⊢ x.natAbs ≤ 5 ∧ y.natAbs ≤ 5 ∧ z.natAbs ≤ 5 -/ omega)]
    --> ⊢ (∀ (d : Dir), mw * (List.map (fun e => Sn (x + dz e 0) (y + dz e 1) (z + dz e 2) e) (but d)).sum ≤ Sn x y z d) ∧ ((pr x y z).1 = 0 → mw * (List.map (fun e => Sn (x + dz e 0) (y + dz e 1) (z + dz e 2) e) dirs).sum ≤ …)
    refine ⟨fun d => this.1 d (mem_dirs d), fun (h : x = 0) => this.2.trans_eq ?_⟩
    --> h : x = 0  ⊢ (mse + if 2 ∣ x + y + z then 0 else msd) = mse + if par (pr x y z).2 = 0 then 0 else msd
    congr 2
    --> ⊢ (2 ∣ x + y + z) = (par (pr x y z).2 = 0)
    simpa [pr, par_g, h] using (ZMod.intCast_zmod_eq_zero_iff_dvd (y + z) 2).symm
  --> h : ¬∃ x y z, Small 4 x y z ∧ p = pr x y z
  have e (a b c) (k : Small 1 a b c) : SG (p + pr a b c) = fun _ => mj (tabS 7) 0 := by
    by_cases e : ∃ q : {q : ℤ × ℤ × ℤ // Small 5 q.1 q.2.1 q.2.2}, pr q.1.1 q.1.2.1 q.1.2.2 = p + pr a b c
    swap; /-> e : ¬∃ q, pr (↑q).1 (↑q).2.1 (↑q).2.2 = p + pr a b c -/ exact extend_apply' _ _ _ e
    --> e : ∃ q, pr (↑q).1 (↑q).2.1 (↑q).2.2 = p + pr a b c
    obtain ⟨⟨⟨x, y, z⟩, q⟩, e⟩ := e
    --> x y z : ℤ;  q : Small 5 (x, y, z).1 (x, y, z).2.1 (x, y, z).2.2
    --> e : pr (↑⟨(x, y, z), q⟩).1 (↑⟨(x, y, z), q⟩).2.1 (↑⟨(x, y, z), q⟩).2.2 = p + pr a b c
    rw [← e, SG_pr hn q]
    --> ⊢ Sn (x, y, z).1 (x, y, z).2.1 (x, y, z).2.2 = fun x => mj (tabS 7) 0
    exact funext fun _ => if_neg fun s => h ⟨x - a, y - b, z - c, by simp only [Small] at *; omega, by rw [← pr_sub, e]; /-> x✝ : Dir;  s : (x, y, z).1.natAbs ≤ 3 ∧ (x, y, z).2.1.natAbs ≤ 3 ∧ (x, y, z).2.2.natAbs ≤ 3  ⊢ p = p + pr a b c - pr a b c -/ simp⟩
  --> e : ∀ (a b c : ℤ), Small 1 a b c → SG (p + pr a b c) = fun x => mj (tabS 7) 0
  have e0 := e 0 0 0 (by simp [Small])
  --> e0 : SG (p + pr 0 0 0) = fun x => mj (tabS 7) 0
  simp [pr, Prod.mk_zero_zero] at e0
  --> e0 : SG p = fun x => mj (tabS 7) 0
  simp only [ns, dir_eq, e _ _ _ (z1 _), e0]
  --> ⊢ (∀ (d : Dir), mw * (List.map (fun e => mj (tabS 7) 0) (but d)).sum ≤ mj (tabS 7) 0) ∧ (p.1 = 0 → mw * (List.map (fun e => mj (tabS 7) 0) dirs).sum ≤ …)
  exact ⟨by decide +kernel, fun _ => le_add_right (by decide +kernel)⟩

lemma sup_SY (Y : Finset (Vx n)) : Sup fl Y (SY Y) := fun x d => by
  --> ⊢ (x ∈ Y → 1 ≤ SY Y x d) ∧ (x ∉ Y → LeF fl (mw * ns (SY Y) x (but d)) (SY Y x d))
  refine ⟨fun h => le_trans ?_ (single_le_sum (by simp) h), fun h => .inl ?_⟩
  --> h : x ∈ Y  ⊢ 1 ≤ SG (x - x) d
  · rw [show x - x = pr 0 0 0 by simp [pr, Prod.mk_zero_zero], SG_pr hn (by simp [Small])]; /-> ⊢ 1 ≤ Sn 0 0 0 d -/ exact (chk2.2.2.2.2 d).1
  --> h : x ∉ Y  ⊢ mw * ns (SY Y) x (but d) ≤ SY Y x d
  · rw [ns_SY]; /-> ⊢ ∑ y ∈ Y, mw * ns SG (x - y) (but d) ≤ SY Y x d -/ exact sum_le_sum fun y hy => (SG_chk hn (sub_ne_zero.2 (by grind))).1 d

def Hyp (fl H) (𝓔 : Finset (Ed n)) (f : _ → ℝ) (Y S M M') := (∀ x ∉ Y, ∀ σ a, f (update σ x a) = f σ) ∧ Sup fl Y S ∧
  ∀ 𝓒 ⊆ 𝓔, Le fl (FF H 𝓒 f) M ∧ ∀ y ∈ Y, Le fl (FF H 𝓒 fun σ => sp (σ y) * f σ) M'

theorem walk (𝓔 : Finset (Ed n)) : 𝓔 ⊆ EU (slab H) → ∀ {f Y S M M'}, Hyp fl H 𝓔 f Y S M M' → ∀ x ∈ rows H, x ∉ Y →
    ∀ D, okD (lv x.1) D → (∀ d, edge x d ∈ 𝓔 → d ∈ D) →
    Le fl (FF H 𝓔 fun σ => sp (σ x) * f σ) (GG (lv x.1) D * M + KK (lv x.1) D * ns S x D * M') := by
  induction 𝓔 using Finset.strongInduction with | H 𝓔 ih =>
  --> ih : ∀ t ⊂ 𝓔, t ⊆ EU (slab H) → ∀ {f : (ℤ × Tor n → Bool) → ℝ} {Y : Finset (Vx n)} {S : Vx n → Dir → Maj} {M M' : Maj}, Hyp fl H t f Y S M M' → ∀ x ∈ rows H, x ∉ Y → ∀ (D : List Dir), okD (lv x.1) D = true → (∀ (d : Dir), edge x d ∈ t → d ∈ D) → Le fl (FF H t fun σ => sp (σ x) * f σ) (GG (lv x.1) D * M + KK (lv x.1) D * ns S x D * M')
  intro h𝓔 f Y S M M' hyp x hx hY D ok hD
  --> h𝓔 : 𝓔 ⊆ EU (slab H);  f : (ℤ × Tor n → Bool) → ℝ;  Y : Finset (Vx n);  S : Vx n → Dir → Maj
  --> M M' : Maj;  hyp : Hyp fl H 𝓔 f Y S M M';  x : ℤ × Tor n;  hx : x ∈ rows H;  hY : x ∉ Y;  D : List Dir
  --> ok : okD (lv x.1) D = true;  hD : ∀ (d : Dir), edge x d ∈ 𝓔 → d ∈ D
  induction D with
  | nil =>
    --> ok : okD (lv x.1) [] = true;  hD : ∀ (d : Dir), edge x d ∈ 𝓔 → d ∈ []
    --> ⊢ Le fl (FF H 𝓔 fun σ => sp (σ x) * f σ) (GG (lv x.1) [] * M + KK (lv x.1) [] * ns S x [] * M')
    refine Le.zero.mono (fun b => ?_) (by simp)
    --> b : Tor n → Bool  ⊢ FF H 𝓔 (fun σ => sp (σ x) * f σ) b = 0 b
    refine div_eq_zero_iff.2 (.inl (sum_involution (fun σ _ => update σ x (!σ x)) (fun σ _ => ?_) (by simp) (by clear * - hx; grind) (by simp)))
    --> σ : ℤ × Tor n → Bool;  x✝ : σ ∈ cfgs (rows H) fun x => b x.2
    --> ⊢ rexp (Ham 𝓔 σ) * (fun σ => sp (σ x) * f σ) σ + rexp (Ham 𝓔 (update σ x !σ x)) * (fun σ => sp (σ x) * f σ) (update σ x !σ x) = 0
    have : Ham 𝓔 (update σ x (!σ x)) = Ham 𝓔 σ := sum_congr rfl fun e he => by
      --> e : Ed n;  he : e ∈ 𝓔  ⊢ 3 / 20 * ew e (update σ x !σ x) = 3 / 20 * ew e σ
      have := mt (ex_edge (x := x) (e := e)) fun ⟨d, h⟩ => by simpa using hD d (h ▸ he)
      --> this : ¬(x = e.1 ∨ x = e.1 + gen e.2)
      clear * - this; grind [ew]
    simp [this, hyp.1 x hY]
  | cons d D ihD =>
  --> d : Dir
  --> ihD : okD (lv x.1) D = true → (∀ (d : Dir), edge x d ∈ 𝓔 → d ∈ D) → Le fl (FF H 𝓔 fun σ => sp (σ x) * f σ) (GG (lv x.1) D * M + KK (lv x.1) D * ns S x D * M')
  --> ok : okD (lv x.1) (d :: D) = true;  hD : ∀ (d_1 : Dir), edge x d_1 ∈ 𝓔 → d_1 ∈ d :: D
  --> ⊢ Le fl (FF H 𝓔 fun σ => sp (σ x) * f σ) (GG (lv x.1) (d :: D) * M + KK (lv x.1) (d :: D) * ns S x (d :: D) * M')
  obtain ⟨ok, k1, k2, k3⟩ := of_decide_eq_true ok
  --> ok : okD (lv x.1) D = true;  k1 : mv ≤ KK (lv x.1) D;  k2 : KK (lv x.1) D ≤ mw
  --> k3 : den (lv x.1) d D (GG (lv x.1) D) * (den (lv x.1) d D (GG (lv x.1) D)).inv + 1 ≤ (den (lv x.1) d D (GG (lv x.1) D)).inv
  rw [GG, KK, show ns S x (d :: D) = S (x + dir d) d + ns S x D from rfl]
  --> ⊢ Le fl (FF H 𝓔 fun σ => sp (σ x) * f σ) (((den (lv x.1) d D (GG (lv x.1) D)).inv * GG (lv x.1) D + if lv x.1 = 0 ∧ d = (0, true) then mv * (mX + mv * GG (lv x.1) D * (den (lv x.1) d D (GG (lv x.1) D)).inv) else (den (lv x.1) d D (GG (lv x.1) D)).inv * mv * Gn (lv x.1) d) * M + (den (lv x.1) d D (GG (lv x.1) D)).inv * KK (lv x.1) D * (S (x + dir d) d + ns S x D) * M')
  generalize (den _ _ _ _).inv = κ at *
  --> κ : Maj;  k3 : den (lv x.1) d D (GG (lv x.1) D) * κ + 1 ≤ κ
  --> ⊢ Le fl (FF H 𝓔 fun σ => sp (σ x) * f σ) ((κ * GG (lv x.1) D + if lv x.1 = 0 ∧ d = (0, true) then mv * (mX + mv * GG (lv x.1) D * κ) else κ * mv * Gn (lv x.1) d) * M + κ * KK (lv x.1) D * (S (x + dir d) d + ns S x D) * M')
  by_cases he : edge x d ∈ 𝓔 ∧ d ∉ D; swap
  --> he : ¬(edge x d ∈ 𝓔 ∧ d ∉ D)
  · refine (ihD ok (by clear * - he hD; grind)).monoF (.inl ?_)
    --> ⊢ GG (lv x.1) D * M + KK (lv x.1) D * ns S x D * M' ≤ … + …
    have (a : Maj) : a ≤ κ * a := le_mul_of_one_le_left (by simp) (le_add_self.trans k3)
    gcongr; /-> ⊢ GG (lv x.1) D ≤ κ * GG (lv x.1) D + … -/ exacts [le_add_right (this _), this _, le_add_self]
  --> he : edge x d ∈ 𝓔 ∧ d ∉ D
  obtain ⟨he, hd⟩ := he
  --> he : edge x d ∈ 𝓔;  hd : d ∉ D
  replace ih (𝓒) (h : 𝓒 ⊆ 𝓔.erase (edge x d)) := @ih 𝓒 (h.trans_ssubset (erase_ssubset he)) (h.trans ((erase_subset _ _).trans h𝓔))
  --> ih : ∀ 𝓒 ⊆ 𝓔.erase (edge x d), ∀ {f : (ℤ × Tor n → Bool) → ℝ} {Y : Finset (Vx n)} {S : Vx n → Dir → Maj} {M M' : Maj}, Hyp fl H 𝓒 f Y S M M' → ∀ x ∈ rows H, x ∉ Y → ∀ (D : List Dir), okD (lv x.1) D = true → (∀ (d : Dir), edge x d ∈ 𝓒 → d ∈ D) → Le fl (FF H 𝓒 fun σ => sp (σ x) * f σ) …
  have here {f Y S M M'} (h : Hyp fl H _ f Y S M M') (hY) := ih _ le_rfl h x hx hY D ok (by clear * - hD; /-> ⊢ ∀ (d_1 : Dir), edge x d_1 ∈ 𝓔.erase (edge x d) → d_1 ∈ D -/ grind)
  --> here : ∀ {f : (ℤ × Tor n → Bool) → ℝ} {Y : Finset (Vx n)} {S : Vx n → Dir → Maj} {M M' : Maj}, Hyp fl H (𝓔.erase (edge x d)) f Y S M M' → x ∉ Y → Le fl (FF H (𝓔.erase (edge x d)) fun σ => sp (σ x) * f σ) (GG (lv x.1) D * M + KK (lv x.1) D * ns S x D * M')
  replace hyp : Hyp fl H (𝓔.erase (edge x d)) f Y S M M' := ⟨hyp.1, hyp.2.1, fun _ h => hyp.2.2 _ (h.trans (erase_subset _ _))⟩
  have one (𝓒 : Finset (Ed n)) : Le fl (FF H 𝓒 fun _ => 1) 1 := Le.one.mono (fun _ => av_const cfgs_ne) le_rfl
  --> one : ∀ (𝓒 : Finset (Ed n)), Le fl (FF H 𝓒 fun x => 1) 1
  have h1 (𝓒 : Finset (Ed n)) : Hyp fl H 𝓒 (fun _ => 1) ∅ (SY ∅) 1 0 := ⟨by simp, sup_SY hn _, by simp [one]⟩
  --> h1 : ∀ (𝓒 : Finset (Ed n)), Hyp fl H 𝓒 (fun x => 1) ∅ (SY ∅) 1 0
  have cv : Le fl (fun _ : Tor n → Bool => vv) mv := .const (by rw [abs_of_pos vv_mem.1]; push_cast; /-> ⊢ vv ≤ 14889 / 100000 -/ linarith [vv_mem.2])
  --> cv : Le fl (fun x => vv) mv
  have ey : (x + dir d).1 = x.1 + dz d 0 := by rw [dir_eq]; /-> ⊢ (x + pr (dz d 0) (dz d 1) (dz d 2)).1 = x.1 + dz d 0 -/ rfl
  have ef (σ) : ew (edge x d) σ * (sp (σ x) * f σ) = sp (σ (x + dir d)) * f σ := by rw [ew_edge]; /-> ⊢ sp (σ x) * sp (σ (x + dir d)) * (sp (σ x) * f σ) = sp (σ (x + dir d)) * f σ -/ cases σ x <;> simp
  have lt (b : Tor n → Bool) := av_ew (cfgs_ne (Λ := rows H) (σ := (b ·.2))) (Ham (𝓔.erase (edge x d))) (edge x d)
  --> lt : ∀ (b : Tor n → Bool), |vv * av (cfgs (rows H) fun x => b x.2) (Ham (𝓔.erase (edge x d))) (ew (edge x d))| < 1
  have hx' := mem_rows.1 hx
  --> hx' : 0 < x.1 ∧ x.1 ≤ ↑H
  rw [den] at k3
  --> k3 : (mv * if lv x.1 = 0 ∧ d = (0, true) then mX * GG (lv x.1) D else GG (lv x.1) D * Gn (lv x.1) d + D.length • ms) * κ + 1 ≤ κ
  split_ifs at k3 ⊢ with hb
  --> hb : lv x.1 = 0 ∧ d = (0, true);  k3 : mv * (mX * GG (lv x.1) D) * κ + 1 ≤ κ
  --> ⊢ Le fl (FF H 𝓔 fun σ => sp (σ x) * f σ) ((κ * GG (lv x.1) D + mv * (mX + mv * GG (lv x.1) D * κ)) * M + …)
  · have fr (K g) (b : Tor n → Bool) : av (cfgs (rows H) (b ·.2)) K (fun σ => sp (σ (x + dir d)) * g σ) =
        sp (b (x + dir d).2) * av (cfgs (rows H) (b ·.2)) K g :=
      (av_congr fun σ h => by rw [mem_cfgs.1 h _ (by rw [mem_rows, ey, hb.2]; have := hb.1; simp [dz, lv] at this ⊢; omega)]).trans mul_av
    have e : ew (edge x d) = fun σ => sp (σ (x + dir d)) * sp (σ x) := funext fun σ => by rw [ew_edge, mul_comm]
    have g := here (h1 _) (by simp)
    --> g : Le fl (FF H (𝓔.erase (edge x d)) fun σ => sp (σ x) * 1) (GG (lv x.1) D * 1 + KK (lv x.1) D * ns (SY ∅) x D * 0)
    simp only [mul_one, mul_zero, add_zero] at g
    --> g : Le fl (FF H (𝓔.erase (edge x d)) fun σ => sp (σ x)) (GG (lv x.1) D)
    simp only [e, fr] at lt
    --> lt : ∀ (b : Tor n → Bool), |vv * (sp (b (x + dir d).2) * av (cfgs (rows H) fun x => b x.2) (Ham (𝓔.erase (edge x d))) fun σ => sp (σ x))| < 1
    have k := (cv.mul ((Le.spin (x + dir d).2).mul g)).inv lt k3
    --> k : Le fl (fun σ => (1 + ((fun x => vv) * ((fun σ => sp (σ (x + dir d).2)) * FF H (𝓔.erase (edge x d)) fun σ => sp (σ x))) σ)⁻¹) κ
    refine ((k.mul (here hyp hY)).add ((cv.mul ((Le.spin (x + dir d).2).add ((cv.mul g).mul k).neg)).mul (hyp.2.2 _ le_rfl).1)).mono
      (fun b => ?_) (by grw [← le_add_self (a := ns S x D)]; apply le_of_eq; /-> ⊢ κ * (GG (lv x.1) D * M + KK (lv x.1) D * ns S x D * M') + mv * (mX + mv * GG (lv x.1) D * κ) * M = … + κ * KK (lv x.1) D * ns S x D * M' -/ ring)
    --> b : Tor n → Bool  ⊢ (long)
    rw [FF, av_erase cfgs_ne he]; simp only [ef]
    simp only [e, fr, FF, Pi.mul_apply, Pi.add_apply, Pi.neg_apply]
    have u := (neg_lt_iff_pos_add'.1 (neg_lt_of_abs_lt (lt b))).ne'
    --> u : 1 + vv * (sp (b (x + dir d).2) * av (cfgs (rows H) fun x => b x.2) (Ham (𝓔.erase (edge x d))) fun σ => sp (σ x)) ≠ 0
    --> ⊢ (long)
    have (s d F G : ℝ) (_ : s * s = 1) (_ : 1 + vv * (s * d) ≠ 0) : (1 + vv * (s * d))⁻¹ * (F + vv * (s * G)) =
      (1 + vv * (s * d))⁻¹ * F + vv * (s + -(vv * d * (1 + vv * (s * d))⁻¹)) * G := by rename_i a b; clear * - a b; /-> a : s * s = 1;  b : 1 + vv * (s * d) ≠ 0 -/ grind
    exact this _ _ _ _ (sp_mul_self _) u
  --> hb : ¬(lv x.1 = 0 ∧ d = (0, true))
  --> k3 : mv * (GG (lv x.1) D * Gn (lv x.1) d + D.length • ms) * κ + 1 ≤ κ
  --> ⊢ Le fl (FF H 𝓔 fun σ => sp (σ x) * f σ) ((κ * GG (lv x.1) D + κ * mv * Gn (lv x.1) d) * M + …)
  have y0 : 0 < x.1 + dz d 0 ∧ x.1 + dz d 0 ≤ H := by
    have := h𝓔 he; clear * - this hb hx'
    --> this : edge x d ∈ EU (slab H)
    fin_cases d <;> simp [edge, gen, dz, lv] at * <;> omega
  have next {𝓒 f Y S M M'} (hC : 𝓒 ⊆ 𝓔.erase (edge x d)) (h : Hyp fl H 𝓒 f Y S M M') :
      Le fl (FF H 𝓒 fun σ => sp (σ (x + dir d)) * f σ) (Gn (lv x.1) d * M + S (x + dir d) d * M') := by
    by_cases hy : x + dir d ∈ Y
    --> hy : x + dir d ∈ Y
    · exact ((h.2.2 _ le_rfl).2 _ hy).monoF (.inl (le_add_left (le_mul_of_one_le_left (by simp) ((h.2.1 _ _).1 hy))))
    --> hy : x + dir d ∉ Y
    have : -1 ≤ dz d 0 := by clear * -; grind [dz]
    have c := chk1 (min x.1 5) (Int.mem_range_iff.2 (by omega)) d (by omega)
    --> c : okD (lv (min x.1 5 + dz d 0)) (but d) = true ∧ GG (lv (min x.1 5 + dz d 0)) (but d) ≤ Gn (lv (min x.1 5)) d ∧ KK (lv (min x.1 5 + dz d 0)) (but d) ≤ mw
    rw [show lv (min x.1 5 + dz d 0) = lv (x + dir d).1 by unfold lv; omega, show lv (min x.1 5) = lv x.1 by unfold lv; omega] at c
    --> c : okD (lv (x + dir d).1) (but d) = true ∧ GG (lv (x + dir d).1) (but d) ≤ Gn (lv x.1) d ∧ KK (lv (x + dir d).1) (but d) ≤ mw
    refine ((ih _ hC h _ (mem_rows.2 (ey ▸ y0)) hy _ c.1 fun e k => (List.mem_erase_of_ne ?_).2 (mem_dirs e)).monoF
      (.inl (by grw [c.2.1, c.2.2]))).monoF (((h.2.1 _ d).2 hy).aff _ _)
    --> e : Dir;  k : edge (x + dir d) e ∈ 𝓒  ⊢ e ≠ (d.1, !d.2)
    rintro rfl
    --> k : edge (x + dir d) (d.1, !d.2) ∈ 𝓒  ⊢ False
    exact (mem_erase.1 (hC k)).1 (by obtain ⟨i, _ | _⟩ := d <;> simp [edge, dir])
  have g := here (f := fun σ => sp (σ (x + dir d))) (Y := {x + dir d}) (M := Gn (lv x.1) d) (M' := 1)
    ⟨by clear * -; grind, sup_SY hn _, fun 𝓒 h => by simpa [one] using next h (h1 _)⟩ fun h => by
      --> h : x ∈ {x + dir d}  ⊢ False
      have : (dir d : Vx n) = pr 0 0 0 := by simpa [pr, Prod.mk_zero_zero] using h
      rw [dir_eq] at this; replace := pr_inj this (by clear * - hn; grind [dz]) (by clear * - hn; /-> ⊢ |dz d 2 - 0| < ↑n -/ grind [dz])
      --> this : dz d 0 = 0 ∧ dz d 1 = 0 ∧ dz d 2 = 0
      clear * - this; revert d; /-> ⊢ ∀ (d : Dir), dz d 0 = 0 ∧ dz d 1 = 0 ∧ dz d 2 = 0 → False -/ decide
  --> g : Le fl (FF H (𝓔.erase (edge x d)) fun σ => sp (σ x) * sp (σ (x + dir d))) (GG (lv x.1) D * Gn (lv x.1) d + KK (lv x.1) D * ns (SY {x + dir d}) x D * 1)
  have k := (cv.mul (g.mono (g := FF H _ (ew (edge x d))) (fun b => by simp only [← ew_edge]) ?_)).inv lt k3
  --> k : Le fl (fun σ => (1 + ((fun x => vv) * FF H (𝓔.erase (edge x d)) (ew (edge x d))) σ)⁻¹) κ
  · refine (k.mul ((here hyp hY).add (cv.mul (next le_rfl hyp)))).mono (fun b => ?_) ?_
    --> b : Tor n → Bool
    --> ⊢ FF H 𝓔 (fun σ => sp (σ x) * f σ) b = ((fun σ => (1 + ((fun x => vv) * FF H (𝓔.erase (edge x d)) (ew (edge x d))) σ)⁻¹) * ((FF H (𝓔.erase (edge x d)) fun σ => sp (σ x) * f σ) + (fun x => vv) * FF H (𝓔.erase (edge x d)) fun σ => sp (σ (x + dir d)) * f σ)) b
    · rw [FF, av_erase cfgs_ne he]; simp only [ef]; /-> ⊢ (1 + vv * av (cfgs (rows H) fun x => b x.2) (Ham (𝓔.erase (edge x d))) (ew (edge x d)))⁻¹ * ((av (cfgs (rows H) fun x => b x.2) (Ham (𝓔.erase (edge x d))) fun σ => sp (σ x) * f σ) + vv * av (cfgs (rows H) fun x => b x.2) (Ham (𝓔.erase (edge x d))) fun σ => sp (σ (x + dir d)) * f σ) = … -/ rfl
    --> ⊢ κ * (GG (lv x.1) D * M + KK (lv x.1) D * ns S x D * M' + mv * (Gn (lv x.1) d * M + S (x + dir d) d * M')) ≤ … + …
    · rw [mul_add (κ * _)]; nth_grw 2 [← k1]; apply le_of_eq; /-> ⊢ … = … + (κ * mv * S (x + dir d) d + κ * KK (lv x.1) D * ns S x D) * M' -/ ring
  --> ⊢ GG (lv x.1) D * Gn (lv x.1) d + KK (lv x.1) D * ns (SY {x + dir d}) x D * 1 ≤ GG (lv x.1) D * Gn (lv x.1) d + D.length • ms
  grw [mul_one, k2, ns_SY, sum_singleton, ns, ← List.sum_map_mul_left, List.sum_le_card_nsmul _ ms, List.length_map]
  --> ⊢ ∀ x_1 ∈ List.map (fun b => mw * SG (x - (x + dir d) + dir b) b) D, x_1 ≤ ms
  refine List.forall_mem_map.2 fun e h => ?_
  --> e : Dir;  h : e ∈ D  ⊢ mw * SG (x - (x + dir d) + dir e) e ≤ ms
  rw [show x - (x + dir d) + dir e = dir e - dir d by abel, dir_eq, dir_eq, pr_sub, SG_pr hn (by clear * -; revert d e; unfold Small; /-> ⊢ ∀ (d e : Dir), (dz e 0 - dz d 0).natAbs ≤ 5 ∧ (dz e 1 - dz d 1).natAbs ≤ 5 ∧ (dz e 2 - dz d 2).natAbs ≤ 5 -/ decide)]
  --> ⊢ mw * Sn (dz e 0 - dz d 0) (dz e 1 - dz d 1) (dz e 2 - dz d 2) e ≤ ms
  exact (chk2.2.2.2.2 d).2 e fun k => hd (k ▸ h)

theorem multi (A : Finset (Tor n)) : ∀ 𝓔 ⊆ EU (slab (H + 1)), Le fl (FF (H + 1) 𝓔 fun σ => chi A (lay σ 1)) (MM fl #A) := by
  induction A using Finset.strongInduction with | H A ih =>
  --> ih : ∀ t ⊂ A, ∀ 𝓔 ⊆ EU (slab (H + 1)), Le fl (FF (H + 1) 𝓔 fun σ => chi t (lay σ 1)) (MM fl #t)
  intro 𝓔 h𝓔
  --> 𝓔 : Finset (Ed n);  h𝓔 : 𝓔 ⊆ EU (slab (H + 1))
  obtain rfl | ⟨z, hz⟩ := A.eq_empty_or_nonempty
  --> ih : ∀ t ⊂ ∅, ∀ 𝓔 ⊆ EU (slab (H + 1)), Le fl (FF (H + 1) 𝓔 fun σ => chi t (lay σ 1)) (MM fl #t)
  --> ⊢ Le fl (FF (H + 1) 𝓔 fun σ => chi ∅ (lay σ 1)) (MM fl #∅)
  · exact Le.one.mono (fun _ => av_const (c := 1) cfgs_ne) le_rfl
  --> z : Tor n;  hz : z ∈ A
  obtain ⟨x, hx, hp⟩ : ∃ x ∈ A, #{y ∈ A | ¬par x = par y} ≤ #A / 2 := by
    by_contra h; simp only [not_exists, not_and, not_le] at h
    --> h : ∀ x ∈ A, #A / 2 < #({y ∈ A | ¬par x = par y})  ⊢ False
    obtain ⟨y, hy⟩ := card_pos.1 (Nat.zero_lt_of_lt (h z hz))
    --> y : Tor n;  hy : y ∈ {y ∈ A | ¬par z = par y}
    have := h z hz; have := h y (mem_filter.1 hy).1
    --> this✝ : #A / 2 < #({y ∈ A | ¬par z = par y});  this : #A / 2 < #({y_1 ∈ A | ¬par y = par y_1})
    have := card_filter_add_card_filter_not (s := A) (par z = par ·)
    --> this : #({x ∈ A | par z = par x}) + #({a ∈ A | ¬par z = par a}) = #A
    have : #{x ∈ A | ¬par y = par x} ≤ #{x ∈ A | par z = par x} := card_le_card (monotone_filter_right _ fun x _ =>
      (by decide : ∀ a b c : ZMod 2, ¬a = b → ¬b = c → a = c) _ _ _ (mem_filter.1 hy).2)
    omega
  let Y := (A.erase x).image ((1 : ℤ), ·)
  have W (S) (hS : Sup fl Y S) : Le fl (FF (H + 1) 𝓔 fun σ => chi A (lay σ 1)) (mg * MM fl (#A - 1) + mw * ns S (1, x) dirs * MM fl (#A - 2)) := by
    refine (walk hn 𝓔 h𝓔 (f := fun σ => chi (A.erase x) (lay σ 1)) (M := MM fl (#A - 1)) (M' := MM fl (#A - 2))
      ⟨fun y hy σ a => prod_congr rfl fun w hw => by clear * - hy hw; grind [lay], hS, fun 𝓒 h => ⟨?_, forall_mem_image.2 fun y hy => ?_⟩⟩
      (1, x) (by simp) (by simp [Y]) dirs chk2.1 fun d _ => mem_dirs d).mono (fun b => ?_) (by grw [← chk2.2.1, ← chk2.2.2.1]; /-> ⊢ GG (lv (1, x).1) dirs * MM fl (#A - 1) + KK (lv (1, x).1) dirs * ns S (1, x) dirs * MM fl (#A - 2) ≤ GG 0 dirs * MM fl (#A - 1) + KK 0 dirs * ns S (1, x) dirs * MM fl (#A - 2) -/ rfl)
    --> 𝓒 : Finset (Ed n);  h : 𝓒 ⊆ 𝓔
    --> ⊢ Le fl (FF (H + 1) 𝓒 fun σ => chi (A.erase x) (lay σ 1)) (MM fl (#A - 1))
    · simpa [hx] using ih _ (erase_ssubset hx) _ (h.trans h𝓔)
    --> 𝓒 : Finset (Ed n);  h : 𝓒 ⊆ 𝓔;  y : Tor n;  hy : y ∈ A.erase x
    --> ⊢ Le fl (FF (H + 1) 𝓒 fun σ => sp (σ (1, y)) * (fun σ => chi (A.erase x) (lay σ 1)) σ) (MM fl (#A - 2))
    · convert ih _ ((erase_ssubset hy).trans (erase_ssubset hx)) _ (h.trans h𝓔) using 2
      --> ⊢ (fun σ => …) = fun σ => chi ((A.erase x).erase y) (lay σ 1)
      · simp [chi, ← mul_prod_erase _ _ hy, lay, ← mul_assoc]
      --> ⊢ #A - 2 = #((A.erase x).erase y)
      · rw [card_erase_of_mem hy, card_erase_of_mem hx]; /-> ⊢ #A - 2 = #A - 1 - 1 -/ rfl
    --> b : Tor n → Bool
    --> ⊢ FF (H + 1) 𝓔 (fun σ => chi A (lay σ 1)) b = FF (H + 1) 𝓔 (fun σ => sp (σ (1, x)) * chi (A.erase x) (lay σ 1)) b
    · simp only [chi, ← mul_prod_erase _ _ hx]; /-> ⊢ FF (H + 1) 𝓔 (fun σ => sp (lay σ 1 x) * ∏ x ∈ A.erase x, sp (lay σ 1 x)) b = FF (H + 1) 𝓔 (fun σ => sp (σ (1, x)) * ∏ x ∈ A.erase x, sp (lay σ 1 x)) b -/ rfl
  have s : mw * ns (SY Y) (1, x) dirs ≤ (#A - 1) • mse + (#A / 2) • msd := by
    rw [ns_SY, sum_image (by simp [Set.InjOn])]
    --> ⊢ ∑ x_1 ∈ A.erase x, mw * ns SG ((1, x) - (1, x_1)) dirs ≤ (#A - 1) • mse + (#A / 2) • msd
    refine (sum_le_sum fun y hy => (SG_chk hn (by simp [sub_eq_zero, (mem_erase.1 hy).1.symm])).2 (by simp)).trans ?_
    --> ⊢ ∑ i ∈ A.erase x, (mse + if par ((1, x) - (1, i)).2 = 0 then 0 else msd) ≤ (#A - 1) • mse + (#A / 2) • msd
    grw [sum_add_distrib, sum_const, card_erase_of_mem hx, erase_subset, ← hp] <;> simp [sum_ite, sub_eq_zero]
  have W1 := W _ (sup_SY hn Y)
  --> W1 : Le fl (FF (H + 1) 𝓔 fun σ => chi A (lay σ 1)) (mg * MM fl (#A - 1) + mw * ns (SY Y) (1, x) dirs * MM fl (#A - 2))
  have := card_pos.2 ⟨x, hx⟩
  --> this : 0 < #A
  rcases hk : #A with _ | _ | k <;> rw [hk] at this W W1 s
  --> W : ∀ (S : Vx n → Dir → Maj), Sup fl Y S → Le fl … (mg * MM fl (0 - 1) + mw * ns S (1, x) dirs * MM fl (0 - 2))
  --> s : mw * ns (SY Y) (1, x) dirs ≤ (0 - 1) • mse + (0 / 2) • msd
  --> W1 : Le fl … (mg * MM fl (0 - 1) + mw * ns (SY Y) (1, x) dirs * MM fl (0 - 2));  this : 0 < 0
  --> hk : #A = 0  ⊢ Le fl (FF (H + 1) 𝓔 fun σ => chi A (lay σ 1)) (MM fl 0)
  · omega
  --> W : ∀ (S : Vx n → Dir → Maj), Sup fl Y S → Le fl … (mg * MM fl (0 + 1 - 1) + mw * ns S (1, x) dirs * MM fl (0 + 1 - 2))
  --> s : mw * ns (SY Y) (1, x) dirs ≤ (0 + 1 - 1) • mse + ((0 + 1) / 2) • msd
  --> W1 : Le fl … (mg * MM fl (0 + 1 - 1) + mw * ns (SY Y) (1, x) dirs * MM fl (0 + 1 - 2))
  --> this : 0 < 0 + 1;  hk : #A = 0 + 1  ⊢ Le fl (FF (H + 1) 𝓔 fun σ => chi A (lay σ 1)) (MM fl (0 + 1))
  · exact W1.monoF (.inl (by grw [s]; /-> ⊢ mg * MM fl (0 + 1 - 1) + ((0 + 1 - 1) • mse + ((0 + 1) / 2) • msd) * MM fl (0 + 1 - 2) ≤ MM fl (0 + 1) -/ simp [MM]))
  --> k : ℕ;  s : mw * ns (SY Y) (1, x) dirs ≤ (k + 1 + 1 - 1) • mse + ((k + 1 + 1) / 2) • msd
  --> W1 : Le fl … (mg * MM fl (k + 1 + 1 - 1) + mw * ns (SY Y) (1, x) dirs * MM fl (k + 1 + 1 - 2))
  --> W : ∀ (S : Vx n → Dir → Maj), Sup fl Y S → Le fl … (mg * MM fl (k + 1 + 1 - 1) + mw * ns S (1, x) dirs * MM fl (k + 1 + 1 - 2))
  --> this : 0 < k + 1 + 1;  hk : #A = k + 1 + 1
  --> ⊢ Le fl (FF (H + 1) 𝓔 fun σ => chi A (lay σ 1)) (MM fl (k + 1 + 1))
  rw [MM, Sk]; split_ifs with h
  --> h : (fl || decide (k < 6)) = true ∨ k + 1 < 6
  --> ⊢ Le fl … (mg * MM fl (k + 1) + ((k + 1) • mse + ((k + 1 + 1) / 2) • msd) * MM fl k)
  · exact W1.monoF (.inl (by grw [s]; /-> ⊢ mg * MM fl (k + 1 + 1 - 1) + ((k + 1 + 1 - 1) • mse + ((k + 1 + 1) / 2) • msd) * MM fl (k + 1 + 1 - 2) ≤ mg * MM fl (k + 1) + … -/ rfl))
  --> h : ¬((fl || decide (k < 6)) = true ∨ k + 1 < 6)
  --> ⊢ Le fl (FF (H + 1) 𝓔 fun σ => chi A (lay σ 1)) (mg * MM fl (k + 1) + 6 • mw * MM fl k)
  · refine (W (fun _ _ => 1) fun _ d => ⟨by simp, fun _ => .inr ⟨by clear * - h; grind, chk2.2.2.2.1 d⟩⟩).monoF (.inl (le_of_eq ?_))
    --> ⊢ mg * MM fl (k + 1 + 1 - 1) + mw * ns (fun x x_1 => 1) (1, x) dirs * MM fl (k + 1 + 1 - 2) = mg * MM fl (k + 1) + 6 • mw * MM fl k
    simp [ns, dirs]; /-> ⊢ mg * MM fl (k + 1) + mw * (1 + (1 + (1 + (1 + (1 + 1))))) * MM fl k = mg * MM fl (k + 1) + 6 * mw * MM fl k -/ ring

end Is
end
end

section -- I.VS

/-! The corner-transfer-matrix certificate for the free energy of a slab. -/
open Finset Real Function Matrix
noncomputable section
namespace Is
set_option maxHeartbeats 300000
variable {Q I J I' J' : Type} [Fintype Q] [DecidableEq Q] [Fintype I] [DecidableEq I] [Fintype J] [DecidableEq J]
  [Fintype I'] [DecidableEq I'] [Fintype J'] [DecidableEq J']

lemma dot_nn (x : I → ℝ) : 0 ≤ x ⬝ᵥ x := sum_nonneg fun _ _ => mul_self_nonneg _
lemma dot_tr (E : Matrix I J ℝ) (x y) : x ⬝ᵥ E *ᵥ y = Eᵀ *ᵥ x ⬝ᵥ y := by rw [dotProduct_mulVec, mulVec_transpose]

lemma top_sv [Nonempty I] (E : Matrix I J ℝ) : ∃ σ : ℝ, 0 ≤ σ ∧ (∀ x y, 2 * x ⬝ᵥ E *ᵥ y ≤ σ * (x ⬝ᵥ x + y ⬝ᵥ y)) ∧
    (∀ k : ℕ, (σ ^ 2) ^ k ≤ trace ((E * Eᵀ) ^ k)) ∧ (∀ γ w, (∀ u, w ⬝ᵥ u = 0 → Eᵀ *ᵥ u ⬝ᵥ Eᵀ *ᵥ u ≤ γ * u ⬝ᵥ u) →
      trace ((E * Eᵀ) ^ 16) ≤ (σ ^ 2) ^ 16 + γ ^ 14 * (trace ((E * Eᵀ) ^ 2) - (σ ^ 2) ^ 2)) ∧
    ∀ b : ℝ, ∀ n ≠ 0, trace ((E * Eᵀ) ^ n) ≤ (σ ^ 2) ^ n + (b ^ 2) ^ n → (∀ k ≥ n, trace ((E * Eᵀ) ^ k) ≤ (σ ^ 2) ^ k + (b ^ 2) ^ k) ∧
      ∀ (s : ℝ) u, (E * Eᵀ) *ᵥ u = s • u → u = 0 ∨ s = σ ^ 2 ∨ s ≤ b ^ 2 := by
  have hS : (E * Eᵀ).IsSymm := by simp [Matrix.IsSymm]
  obtain ⟨s, v, h1, hn, h2, h3⟩ := spec hS
  --> s : I → ℝ;  v : I → I → ℝ;  h1 : ∀ (i : I), (E * Eᵀ) *ᵥ v i = s i • v i
  --> hn : ∀ (i : I), v i ⬝ᵥ v i = 1
  --> h2 : ∀ (M : ℕ) (f g : I → ℝ), f ⬝ᵥ (E * Eᵀ) ^ M *ᵥ g = ∑ i, s i ^ M * (v i ⬝ᵥ f * v i ⬝ᵥ g)
  --> h3 : ∀ (M : ℕ), trace ((E * Eᵀ) ^ M) = ∑ i, s i ^ M
  have e (x) : x ⬝ᵥ (E * Eᵀ) *ᵥ x = Eᵀ *ᵥ x ⬝ᵥ Eᵀ *ᵥ x := by rw [← mulVec_mulVec, dot_tr]
  generalize E * Eᵀ = S at *
  --> S : Matrix I I ℝ;  hS : S.IsSymm;  h1 : ∀ (i : I), S *ᵥ v i = s i • v i
  --> h2 : ∀ (M : ℕ) (f g : I → ℝ), f ⬝ᵥ S ^ M *ᵥ g = ∑ i, s i ^ M * (v i ⬝ᵥ f * v i ⬝ᵥ g)
  --> h3 : ∀ (M : ℕ), trace (S ^ M) = ∑ i, s i ^ M;  e : ∀ (x : I → ℝ), x ⬝ᵥ S *ᵥ x = Eᵀ *ᵥ x ⬝ᵥ Eᵀ *ᵥ x
  --> ⊢ ∃ σ, 0 ≤ σ ∧ … ∧ (∀ (k : ℕ), (σ ^ 2) ^ k ≤ (S ^ k).trace) ∧ (∀ (γ : ℝ) (w : I → ℝ), … → (S ^ 16).trace ≤ (σ ^ 2) ^ 16 + γ ^ 14 * ((S ^ 2).trace - (σ ^ 2) ^ 2)) ∧ ∀ (b : ℝ) (n : ℕ), n ≠ 0 → (S ^ n).trace ≤ (σ ^ 2) ^ n + (b ^ 2) ^ n → (∀ k ≥ n, (S ^ k).trace ≤ (σ ^ 2) ^ k + (b ^ 2) ^ k) ∧ ∀ (s : ℝ) (u : I → ℝ), S *ᵥ u = s • u → u = 0 ∨ s = σ ^ 2 ∨ s ≤ b ^ 2
  have s0 (i) : 0 ≤ s i := by simpa [h1, hn] using (dot_nn _).trans (e (v i)).ge
  obtain ⟨m, hm⟩ := Finite.exists_max s
  --> m : I;  hm : ∀ (x : I), s x ≤ s m
  simp only [h3]
  --> ⊢ ∃ σ, 0 ≤ σ ∧ … ∧ (∀ (k : ℕ), (σ ^ 2) ^ k ≤ ∑ i, s i ^ k) ∧ (∀ (γ : ℝ) (w : I → ℝ), … → ∑ i, s i ^ 16 ≤ (σ ^ 2) ^ 16 + γ ^ 14 * (∑ i, s i ^ 2 - (σ ^ 2) ^ 2)) ∧ ∀ (b : ℝ) (n : ℕ), n ≠ 0 → ∑ i, s i ^ n ≤ (σ ^ 2) ^ n + (b ^ 2) ^ n → (∀ k ≥ n, ∑ i, s i ^ k ≤ (σ ^ 2) ^ k + (b ^ 2) ^ k) ∧ …
  refine ⟨√(s m), sqrt_nonneg _, fun x y => ?_, ?_⟩
  --> x : I → ℝ;  y : J → ℝ  ⊢ 2 * x ⬝ᵥ E *ᵥ y ≤ √(s m) * (x ⬝ᵥ x + y ⬝ᵥ y)
  · have a : Eᵀ *ᵥ x ⬝ᵥ Eᵀ *ᵥ x ≤ s m * x ⬝ᵥ S ^ 0 *ᵥ x := by
      rw [← e, h2, ← pow_one S, h2, mul_sum]; simp only [← mul_assoc (s m) (_ ^ _)]
      --> ⊢ ∑ i, s i ^ 1 * (v i ⬝ᵥ x * v i ⬝ᵥ x) ≤ ∑ x_1, s m * s x_1 ^ 0 * (v x_1 ⬝ᵥ x * v x_1 ⬝ᵥ x)
      exact sum_le_sum fun i _ => mul_le_mul_of_nonneg_right (by rw [pow_one, pow_zero, mul_one]; exact hm i) (mul_self_nonneg _)
    have b := sum_mul_sq_le_sq_mul_sq univ (Eᵀ *ᵥ x) y
    --> b : (∑ i, (Eᵀ *ᵥ x) i * y i) ^ 2 ≤ (∑ i, (Eᵀ *ᵥ x) i ^ 2) * ∑ i, y i ^ 2
    simp only [sq, ← dotProduct.eq_def, ← dot_tr E x y, pow_zero, one_mulVec] at a b
    --> a : Eᵀ *ᵥ x ⬝ᵥ Eᵀ *ᵥ x ≤ s m * x ⬝ᵥ x;  b : x ⬝ᵥ E *ᵥ y * x ⬝ᵥ E *ᵥ y ≤ Eᵀ *ᵥ x ⬝ᵥ Eᵀ *ᵥ x * y ⬝ᵥ y
    have := dot_nn x; have := dot_nn y
    --> this✝ : 0 ≤ x ⬝ᵥ x;  this : 0 ≤ y ⬝ᵥ y
    grw [a] at b
    --> b : x ⬝ᵥ E *ᵥ y * x ⬝ᵥ E *ᵥ y ≤ s m * x ⬝ᵥ x * y ⬝ᵥ y
    refine le_of_sq_le_sq ?_ (by positivity)
    --> ⊢ (2 * x ⬝ᵥ E *ᵥ y) ^ 2 ≤ (√(s m) * (x ⬝ᵥ x + y ⬝ᵥ y)) ^ 2
    rw [mul_pow √_, sq_sqrt (s0 m)]; /-> ⊢ (2 * x ⬝ᵥ E *ᵥ y) ^ 2 ≤ s m * (x ⬝ᵥ x + y ⬝ᵥ y) ^ 2 -/ linarith [mul_nonneg (s0 m) (sq_nonneg (x ⬝ᵥ x - y ⬝ᵥ y))]
  --> ⊢ (∀ (k : ℕ), (√(s m) ^ 2) ^ k ≤ ∑ i, s i ^ k) ∧ (∀ (γ : ℝ) (w : I → ℝ), … → ∑ i, s i ^ 16 ≤ (√(s m) ^ 2) ^ 16 + γ ^ 14 * (∑ i, s i ^ 2 - (√(s m) ^ 2) ^ 2)) ∧ ∀ (b : ℝ) (n : ℕ), n ≠ 0 → ∑ i, s i ^ n ≤ (√(s m) ^ 2) ^ n + (b ^ 2) ^ n → (∀ k ≥ n, ∑ i, s i ^ k ≤ (√(s m) ^ 2) ^ k + (b ^ 2) ^ k) ∧ ∀ (s_1 : ℝ) (u : I → ℝ), S *ᵥ u = s_1 • u → u = 0 ∨ s_1 = √(s m) ^ 2 ∨ s_1 ≤ b ^ 2
  simp only [pow_mul _ 2 2, sq_sqrt (s0 m), ← add_sum_erase _ _ (mem_univ m), add_le_add_iff_left]
  --> ⊢ (∀ (k : ℕ), s m ^ k ≤ s m ^ k + ∑ i ∈ univ.erase m, s i ^ k) ∧ (∀ (γ : ℝ) (w : I → ℝ), … → ∑ i ∈ univ.erase m, s i ^ 16 ≤ γ ^ 14 * (s m ^ 2 + ∑ i ∈ univ.erase m, s i ^ 2 - s m ^ 2)) ∧ ∀ (b : ℝ) (n : ℕ), n ≠ 0 → ∑ i ∈ univ.erase m, s i ^ n ≤ (b ^ 2) ^ n → (∀ k ≥ n, ∑ i ∈ univ.erase m, s i ^ k ≤ (b ^ 2) ^ k) ∧ ∀ (s_1 : ℝ) (u : I → ℝ), S *ᵥ u = s_1 • u → u = 0 ∨ s_1 = s m ∨ s_1 ≤ b ^ 2
  refine ⟨fun k => le_add_of_nonneg_right (sum_nonneg fun i _ => pow_nonneg (s0 i) _), fun γ w k => ?_, fun b n n0 hb => ?_⟩
  --> γ : ℝ;  w : I → ℝ;  k : ∀ (u : I → ℝ), w ⬝ᵥ u = 0 → Eᵀ *ᵥ u ⬝ᵥ Eᵀ *ᵥ u ≤ γ * u ⬝ᵥ u
  --> ⊢ ∑ i ∈ univ.erase m, s i ^ 16 ≤ γ ^ 14 * (s m ^ 2 + ∑ i ∈ univ.erase m, s i ^ 2 - s m ^ 2)
  · rw [add_sub_cancel_left, mul_sum]; gcongr 1 with i hi; rw [pow_add _ 14 2]; gcongr; /-> i : I;  hi : i ∈ univ.erase m  ⊢ 0 ≤ s i -/ exact s0 i
    --> i : I;  hi : i ∈ univ.erase m  ⊢ s i ≤ γ
    have o := (add_le_sum (fun i _ => mul_self_nonneg (v i ⬝ᵥ v m)) (mem_univ i) (mem_univ m) (ne_of_mem_erase hi)).trans_eq (by simpa using (h2 0 (v m) (v m)).symm)
    --> o : v i ⬝ᵥ v m * v i ⬝ᵥ v m + v m ⬝ᵥ v m * v m ⬝ᵥ v m ≤ v m ⬝ᵥ v m
    replace o : v i ⬝ᵥ v m = 0 := by simpa [hn, ← sq] using o
    simp only [← e] at k
    --> k : ∀ (u : I → ℝ), w ⬝ᵥ u = 0 → u ⬝ᵥ S *ᵥ u ≤ γ * u ⬝ᵥ u
    by_cases z : w ⬝ᵥ v i = 0; /-> z : w ⬝ᵥ v i = 0 -/ simpa [h1, hn] using k _ z
    --> z : ¬w ⬝ᵥ v i = 0
    specialize k ((w ⬝ᵥ v m) • v i - (w ⬝ᵥ v i) • v m) (by simp [mul_comm])
    --> k : ((w ⬝ᵥ v m) • v i - (w ⬝ᵥ v i) • v m) ⬝ᵥ S *ᵥ ((w ⬝ᵥ v m) • v i - (w ⬝ᵥ v i) • v m) ≤ γ * ((w ⬝ᵥ v m) • v i - (w ⬝ᵥ v i) • v m) ⬝ᵥ ((w ⬝ᵥ v m) • v i - (w ⬝ᵥ v i) • v m)
    simp [mulVec_sub, mulVec_smul, h1, hn, o, dotProduct_comm (v m) (v i)] at k
    --> k : w ⬝ᵥ v m * (s i * w ⬝ᵥ v m) + w ⬝ᵥ v i * (s m * w ⬝ᵥ v i) ≤ γ * (w ⬝ᵥ v m * w ⬝ᵥ v m + w ⬝ᵥ v i * w ⬝ᵥ v i)
    exact le_of_mul_le_mul_left (a := (w ⬝ᵥ v m) ^ 2 + (w ⬝ᵥ v i) ^ 2) (by linarith [mul_le_mul_of_nonneg_left (hm i) (sq_nonneg (w ⬝ᵥ v i))]) (by positivity)
  --> b : ℝ;  n : ℕ;  n0 : n ≠ 0;  hb : ∑ i ∈ univ.erase m, s i ^ n ≤ (b ^ 2) ^ n
  have a (i) (hi : i ∈ univ.erase m) : s i ≤ b ^ 2 :=
    le_of_pow_le_pow_left₀ n0 (sq_nonneg _) ((single_le_sum (fun i _ => pow_nonneg (s0 i) n) hi).trans hb)
  refine ⟨fun k hk => ?_, fun x u hu => or_iff_not_imp_left.2 fun h => ?_⟩
  --> k : ℕ;  hk : k ≥ n  ⊢ ∑ i ∈ univ.erase m, s i ^ k ≤ (b ^ 2) ^ k
  · obtain ⟨k, rfl⟩ := Nat.exists_eq_add_of_le' hk
    --> hk : k + n ≥ n  ⊢ ∑ i ∈ univ.erase m, s i ^ (k + n) ≤ (b ^ 2) ^ (k + n)
    grw [pow_add, ← hb, mul_sum]; simp only [pow_add]; gcongr 1 with i hi; have := s0 i; gcongr; /-> i : I;  hi : i ∈ univ.erase m;  this : 0 ≤ s i  ⊢ s i ≤ b ^ 2 -/ exact a i hi
  --> x : ℝ;  u : I → ℝ;  hu : S *ᵥ u = x • u;  h : ¬u = 0  ⊢ x = s m ∨ x ≤ b ^ 2
  obtain ⟨i, -, hi⟩ := exists_ne_zero_of_sum_ne_zero ((h2 0 u u).symm.trans_ne (by simpa))
  --> i : I;  hi : s i ^ 0 * (v i ⬝ᵥ u * v i ⬝ᵥ u) ≠ 0
  simp at hi
  --> hi : ¬v i ⬝ᵥ u = 0
  have := dot_symm hS (v i) u
  --> this : v i ⬝ᵥ S *ᵥ u = S *ᵥ v i ⬝ᵥ u
  simp [hu, h1, hi] at this
  --> this : x = s i
  subst this; have := a i; clear * - this; /-> this : i ∈ univ.erase m → s i ≤ b ^ 2  ⊢ s i = s m ∨ s i ≤ b ^ 2 -/ grind

def phiV (k : ℕ) [NeZero k] (V : Q → I → J → ℝ) (a : ZMod k → Q) : ℝ :=
  ∑ i : ZMod k → I, ∑ α : ZMod k → J, ∏ j, V (a j) (i j) (α (0 - j)) * V (a j) (i j) (α (1 - j))
def stepV (W : Sq Q) (V : Q → I → J → ℝ) (b : Q) (α : J) (p : Q × I) := W b p.1 * V p.1 p.2 α
def EE (V : Q → I → J → ℝ) (V' : Q → I' → J' → ℝ) : Matrix (Q × I × I') (J × J') ℝ :=
  fun p α => V p.1 p.2.1 α.1 * V' p.1 p.2.2 α.2

lemma sum_pair (F : (Q → I × J) → ℝ) : ∑ ω, F ω = ∑ a : Q → I, ∑ b : Q → J, F fun x => (a x, b x) :=
  ((Equiv.arrowProdEquivProdArrow ..).symm.sum_comp F).symm.trans (Fintype.sum_prod_type _)

variable (k : ℕ) [NeZero k] (W : Sq Q) (V : Q → I → J → ℝ) (A : Q → I → ℝ) (C : J → ℝ)
lemma phiV_step : ringT k W *ᵥ phiV k V = phiV k (stepV W V) := by
  have e (a : ZMod k → Q) (i : ZMod k → I) (α : ZMod k → J) (c) : ∏ x, V (a (c - x)) (i (c - x)) (α x) =
    ∏ x, V (a x) (i x) (α (c - x)) := Fintype.prod_equiv (.subLeft c) _ _ (by simp)
  ext; simp only [mulVec, dotProduct, phiV, ringT, stepV, sum_pair, prod_mul_distrib, e]; /-> x✝ : ZMod k → Q  ⊢ ∑ x, ((∏ x_1, W (x✝ x_1) (x (0 - x_1))) * ∏ x_1, W (x✝ x_1) (x (1 - x_1))) * ∑ x_1, ∑ x_2, (∏ x_3, V (x x_3) (x_1 x_3) (x_2 (0 - x_3))) * ∏ x_3, V (x x_3) (x_1 x_3) (x_2 (1 - x_3)) = ∑ x, ∑ x_1, ∑ x_2, ((∏ x, W (x✝ x) (x_1 (0 - x))) * ∏ x_3, V (x_1 x_3) (x_2 x_3) (x (0 - x_3))) * ((∏ x, W (x✝ x) (x_1 (1 - x))) * ∏ x_3, V (x_1 x_3) (x_2 x_3) (x (1 - x_3))) -/ sumring
lemma phiV_dot (V' : Q → I' → J' → ℝ) : phiV k V ⬝ᵥ phiV k V' = trace ((EE V V' * (EE V V')ᵀ) ^ k) := by
  have := sum_cyc k (EE V V' * (EE V V')ᵀ) fun _ => 1
  --> this : ∑ a, 1 * ∏ j, (EE V V' * (EE V V')ᵀ) (a j) (a (j + 1)) = ∑ x, 1 * ((EE V V' * (EE V V')ᵀ) ^ k) x x
  simp only [one_mul, ← sum_ringT] at this
  --> this : ∑ x, ∑ b, ringT k (EE V V') x b = ∑ x, ((EE V V' * (EE V V')ᵀ) ^ k) x x
  refine .trans ?_ this
  --> ⊢ phiV k V ⬝ᵥ phiV k V' = ∑ x, ∑ b, ringT k (EE V V') x b
  simp only [dotProduct, phiV, ringT, EE, sum_pair, prod_mul_distrib]; sumring

variable {W V A C} [Nonempty Q] [Nonempty I] [Nonempty J] {N P R T b e : ℝ}
lemma sum_two (F : (ZMod 2 → Q) → ℝ) (G : Q → Q → ℝ) (h : ∀ a, F a = G (a 0) (a 1)) : ∑ a, F a = ∑ a, ∑ b, G a b :=
  (Fintype.sum_equiv (finTwoArrowEquiv Q) F (fun p => G p.1 p.2) h).trans (Fintype.sum_prod_type _)
lemma prod_two (f : ZMod 2 → ℝ) : ∏ j, f j = f 0 * f 1 := Fin.prod_univ_two f
lemma phiV_two (a) : phiV 2 V a = ∑ i, ∑ j, (∑ α, V (a 0) i α * V (a 1) j α) ^ 2 :=
  sum_two _ _ fun i => by
    --> ⊢ ∑ α, ∏ j, V (a j) (i j) (α (0 - j)) * V (a j) (i j) (α (1 - j)) = (∑ α, V (a 0) (i 0) α * V (a 1) (i 1) α) ^ 2
    rw [sq, sum_mul_sum]; /-> ⊢ … = ∑ i_1, ∑ j, V (a 0) (i 0) i_1 * V (a 1) (i 1) i_1 * (V (a 0) (i 0) j * V (a 1) (i 1) j) -/ exact sum_two _ _ fun α => by simp [prod_two]; /-> α : ZMod 2 → J  ⊢ V (a 0) (i 0) (α 0) * V (a 0) (i 0) (α 1) * (V (a 1) (i 1) (α 1) * V (a 1) (i 1) (α 0)) = V (a 0) (i 0) (α 0) * V (a 1) (i 1) (α 0) * (V (a 0) (i 0) (α 1) * V (a 1) (i 1) (α 1)) -/ ring
lemma ringT_two (p : Q → Q → ℝ) (b) : (ringT 2 W *ᵥ fun a => p (a 0) (a 1)) b =
    ∑ a, W (b 0) a * W (b 1) a * ∑ c, W (b 0) c * W (b 1) c * p a c := by
  simp only [mul_sum]; /-> ⊢ (ringT 2 W *ᵥ fun a => p (a 0) (a 1)) b = ∑ x, ∑ i, W (b 0) x * W (b 1) x * (W (b 0) i * W (b 1) i * p x i) -/ exact sum_two _ _ fun a => by simp [ringT, prod_two]; /-> a : ZMod 2 → Q  ⊢ W (b 0) (a 0) * W (b 0) (a 1) * (W (b 1) (a 1) * W (b 1) (a 0)) * p (a 0) (a 1) = W (b 0) (a 0) * W (b 1) (a 0) * (W (b 0) (a 1) * W (b 1) (a 1) * p (a 0) (a 1)) -/ ring
def TempleOK (μ m0 m1 m2 x : ℝ) := m2 + μ * x ^ 2 * m0 < (1 + μ) * x * m1


end Is
end
end

section -- I.Trans


/-! The layer transfer matrix and its Markov chain. -/
open Finset Real Function Matrix
noncomputable section
namespace Is
set_option maxHeartbeats 300000
open Topology
open Filter (Tendsto atTop)
section
variable {Q : Type} [Fintype Q] [DecidableEq Q] {t : Sq Q} {l : ℝ} {φ : Q → ℝ} (h : Per t l φ)
def Pm (t : Sq Q) (l : ℝ) (φ : Q → ℝ) : Sq Q := fun a b => t a b * φ b / (l * φ a)
include h
lemma Per.conj (k : ℕ) (f) : t ^ k *ᵥ (φ * f) = l ^ k • (φ * Pm t l φ ^ k *ᵥ f) := by
  have e (f) : t *ᵥ (φ * f) = l • (φ * Pm t l φ *ᵥ f) := by
    ext a; have := h.pos a; have := h.lpos; simp [mulVec, dotProduct, Pm, mul_sum]; /-> a : Q;  this✝ : 0 < φ a;  this : 0 < l  ⊢ ∑ x, t a x * (φ x * f x) = ∑ i, l * (φ a * (t a i * φ i / (l * φ a) * f i)) -/ sumperm field_simp
  induction k <;> simp [pow_succ', ← mulVec_mulVec, mulVec_smul, smul_smul, mul_comm l, *]
lemma Per.one (k : ℕ) : Pm t l φ ^ k *ᵥ 1 = 1 := by
  ext a; /-> a : Q  ⊢ (Pm t l φ ^ k *ᵥ 1) a = 1 a -/ simpa [pow_eig h.eig, h.lpos.ne', (h.pos a).ne'] using congrFun (h.conj k 1) a
lemma Per.adj (k : ℕ) (f g) : (φ * φ) ⬝ᵥ (f * Pm t l φ ^ k *ᵥ g) = (φ * φ) ⬝ᵥ (Pm t l φ ^ k *ᵥ f * g) := by
  have := dot_symm (h.symm.pow k) (φ * f) (φ * g)
  --> this : (φ * f) ⬝ᵥ t ^ k *ᵥ (φ * g) = t ^ k *ᵥ (φ * f) ⬝ᵥ (φ * g)
  simp [h.conj, h.lpos.ne'] at this
  --> this : (φ * f) ⬝ᵥ (φ * Pm t l φ ^ k *ᵥ g) = (φ * Pm t l φ ^ k *ᵥ f) ⬝ᵥ (φ * g)
  simpa [dotProduct, mul_mul_mul_comm] using this
lemma Per.stat (k : ℕ) (f) : (φ * φ) ⬝ᵥ Pm t l φ ^ k *ᵥ f = (φ * φ) ⬝ᵥ f := by simpa [h.one] using h.adj k 1 f
lemma Per.lim [Nonempty Q] (f) : Tendsto (fun k : ℕ => Pm t l φ ^ k *ᵥ f) atTop (𝓝 (((φ * φ) ⬝ᵥ f) • 1)) := by
  obtain ⟨p, hp⟩ := Finite.exists_min fun p : Q × Q => Pm t l φ p.1 p.2 / (φ p.2 * φ p.2)
  --> p : Q × Q
  --> hp : ∀ (x : Q × Q), Pm t l φ p.1 p.2 / (φ p.2 * φ p.2) ≤ Pm t l φ x.1 x.2 / (φ x.2 * φ x.2)
  set ε := Pm t l φ p.1 p.2 / (φ p.2 * φ p.2)
  have e0 : 0 < ε := by simp [ε, Pm, h.pos, h.tpos, h.lpos]
  have q0 (a b) : 0 ≤ Pm t l φ a b - ε * (φ b * φ b) := sub_nonneg.2 ((le_div_iff₀ (by simp [h.pos])).1 (hp (a, b)))
  have q1 (a) : ∑ b, (Pm t l φ a b - ε * (φ b * φ b)) = 1 - ε := by
    simpa [mulVec, dotProduct, mul_sum] using congr($(h.one 1) a - ε * $h.norm)
  have s := (h.stat · f)
  --> s : ∀ (x : ℕ), (φ * φ) ⬝ᵥ Pm t l φ ^ x *ᵥ f = (φ * φ) ⬝ᵥ f
  generalize (φ * φ) ⬝ᵥ f = c, Pm t l φ = P, ε = ε at *
  --> c : ℝ;  P : Sq Q;  hp : ∀ (x : Q × Q), ε ≤ P x.1 x.2 / (φ x.2 * φ x.2)
  --> q0 : ∀ (a b : Q), 0 ≤ P a b - ε * (φ b * φ b);  q1 : ∀ (a : Q), ∑ b, (P a b - ε * (φ b * φ b)) = 1 - ε
  --> s : ∀ (x : ℕ), (φ * φ) ⬝ᵥ P ^ x *ᵥ f = c  ⊢ Tendsto (fun k => P ^ k *ᵥ f) atTop (𝓝 (c • 1))
  have q2 := (sum_nonneg fun b _ => q0 p.1 b).trans_eq (q1 _)
  --> q2 : 0 ≤ 1 - ε
  refine tendsto_sub_nhds_zero_iff.1 (squeeze_zero_norm (a := fun k => (1 - ε) ^ k * ‖f - c • 1‖) (fun k => ?_)
    (by simpa using (tendsto_pow_atTop_nhds_zero_of_lt_one q2 (by linarith)).mul_const _))
  --> k : ℕ  ⊢ ‖P ^ k *ᵥ f - c • 1‖ ≤ (1 - ε) ^ k * ‖f - c • 1‖
  induction k with
  --> ⊢ ‖P ^ 0 *ᵥ f - c • 1‖ ≤ (1 - ε) ^ 0 * ‖f - c • 1‖
  | zero => simp
  | succ k ih =>
    --> ih : ‖P ^ k *ᵥ f - c • 1‖ ≤ (1 - ε) ^ k * ‖f - c • 1‖
    --> ⊢ ‖P ^ (k + 1) *ᵥ f - c • 1‖ ≤ (1 - ε) ^ (k + 1) * ‖f - c • 1‖
    refine (pi_norm_le_iff_of_nonempty _).2 fun a => ?_
    --> a : Q  ⊢ ‖(P ^ (k + 1) *ᵥ f - c • 1) a‖ ≤ (1 - ε) ^ (k + 1) * ‖f - c • 1‖
    calc _ = |∑ b, (P a b - ε * (φ b * φ b)) * ((P ^ k *ᵥ f) b - c)| := by
          simp only [mul_sub, sum_sub_distrib (fun _ => _ * _), ← sum_mul, q1]
          --> ⊢ ‖(P ^ (k + 1) *ᵥ f - c • 1) a‖ = |∑ x, (P a x - ε * (φ x * φ x)) * (P ^ k *ᵥ f) x - (1 - ε) * c|
          simp [sub_mul, pow_succ', ← mulVec_mulVec, mul_assoc ε, ← mul_sum, show ∑ b, φ b * φ b * _ = _ from s k]; /-> ⊢ |(P *ᵥ P ^ k *ᵥ f) a - c| = |∑ x, P a x * (P ^ k *ᵥ f) x - c| -/ rfl
      _ ≤ _ := by
        grw [abs_sum_le_sum_abs, pow_succ', mul_assoc, ← ih, ← q1 a, sum_mul]
        --> ⊢ ∑ i, |(P a i - ε * (φ i * φ i)) * ((P ^ k *ᵥ f) i - c)| ≤ ∑ i, (P a i - ε * (φ i * φ i)) * ‖P ^ k *ᵥ f - c • 1‖
        gcongr with b
        --> b : Q;  a✝ : b ∈ univ
        --> ⊢ |(P a b - ε * (φ b * φ b)) * ((P ^ k *ᵥ f) b - c)| ≤ (P a b - ε * (φ b * φ b)) * ‖P ^ k *ᵥ f - c • 1‖
        rw [abs_mul, abs_of_nonneg (q0 _ _)]; gcongr; /-> ⊢ 0 ≤ P a b - ε * (φ b * φ b) -/ exact q0 _ _
        --> ⊢ |(P ^ k *ᵥ f) b - c| ≤ ‖P ^ k *ᵥ f - c • 1‖
        exact le_trans (by simp) (norm_le_pi_norm _ b)
end

variable (n : ℕ) [NeZero n]
abbrev Cf := Tor n → Bool
def En {n} [NeZero n] (a : Cf n) := ∑ x, (sp (a x) * sp (a (x + g1)) + sp (a x) * sp (a (x + g2)))
def TT : Sq (Cf n) := fun a b => exp (3 / 20 * ∑ x, sp (a x) * sp (b x) + 3 / 40 * (En a + En b))
def L0 := (top (TT n)).1
def Phi := (top (TT n)).2
abbrev PP := Pm (TT n) (L0 n) (Phi n)
lemma perT : Per (TT n) (L0 n) (Phi n) := perron (.ext fun a b => by simp [TT, mul_comm, add_comm]) fun _ _ => exp_pos _
variable {n}

lemma ham_slab (H) (τ : Vx n → Bool) : Ham (EU (slab H)) τ =
    3 / 20 * (∑ i ∈ range H, ∑ x, sp (lay τ i x) * sp (lay τ (i + 1) x) + ∑ i ∈ range (H + 1), En (lay τ i)) := by
  rw [Ham, ← mul_sum, EU, sum_filter, sum_product]
  --> ⊢ (3 / 20 * ∑ x ∈ slab H, ∑ y, if (x, y).1 + gen (x, y).2 ∈ slab H then ew (x, y) τ else 0) = …
  simp only [mem_slab]
  --> ⊢ (3 / 20 * ∑ x ∈ slab H, ∑ x_1, if 0 ≤ (x + gen x_1).1 ∧ (x + gen x_1).1 ≤ ↑H then ew (x, x_1) τ else 0) = …
  rw [slab, sum_product, Int.Icc_eq_finset_map, sum_map, show (H + 1 - 0 : ℤ).toNat = H + 1 by omega,
    sum_congr rfl (g := fun i => (if i < H then ∑ x, sp (lay τ i x) * sp (lay τ (i + 1) x) else 0) + En (lay τ i))]
  --> ⊢ 3 / 20 * ∑ i ∈ range (H + 1), ((if i < H then … else 0) + En (lay τ i)) = 3 / 20 * (∑ i ∈ range H, ∑ x, sp (lay τ i x) * sp (lay τ (i + 1) x) + ∑ i ∈ range (H + 1), En (lay τ i))
  · rw [sum_add_distrib, sum_range_succ]; /-> ⊢ 3 / 20 * (((∑ x ∈ range H, if x < H then ∑ x_1, sp (lay τ x x_1) * sp (lay τ (x + 1) x_1) else 0) + if H < H then ∑ x, sp (lay τ H x) * sp (lay τ (H + 1) x) else 0) + ∑ x ∈ range (H + 1), En (lay τ x)) = … -/ simp [← Finset.mem_range]
  --> ⊢ ∀ x ∈ range (H + 1), (∑ y, ∑ x_1, if 0 ≤ (((Nat.castEmbedding.trans (addLeftEmbedding 0)) x, y) + gen x_1).1 ∧ (((Nat.castEmbedding.trans (addLeftEmbedding 0)) x, y) + gen x_1).1 ≤ ↑H then ew (((Nat.castEmbedding.trans (addLeftEmbedding 0)) x, y), x_1) τ else 0) = (if x < H then ∑ x_1, sp (lay τ x x_1) * sp (lay τ (x + 1) x_1) else 0) + En (lay τ x)
  · simp +contextual [Fin.sum_univ_three, gen, sum_add_distrib, lay, En, ew, add_assoc, add_nonneg]

def tav (H : ℕ) (b : Cf n) (s r : ℕ) (F G : Cf n → ℝ) := FF H (EU (slab H)) (fun τ => F (lay τ s) * G (lay τ (s + r))) b

theorem tav_lim (b : Cf n) (s r F G) :
    Tendsto (fun H => tav H b s r F G) atTop (𝓝 ((PP n ^ s *ᵥ (F * PP n ^ r *ᵥ G)) b)) := by
  have h := perT n
  --> h : Per (TT n) (L0 n) (Phi n)
  obtain ⟨d, hd⟩ : ∃ d, ∀ a, (Phi n * d : _ → _) a = exp (3 / 40 * En a) := ⟨_, fun a => mul_div_cancel₀ _ (h.pos a).ne'⟩
  --> d : Cf n → ℝ;  hd : ∀ (a : Cf n), (Phi n * d) a = rexp (3 / 40 * En a)
  have e (K) (F G : Cf n → ℝ) : ∑ τ ∈ cfgs (rows (s + r + K)) (b ·.2), exp (Ham (EU (slab (s + r + K))) τ) * (F (lay τ s) * G (lay τ (s + r))) =
      exp (3 / 40 * En b) * (TT n ^ s *ᵥ (F * TT n ^ r *ᵥ (G * TT n ^ K *ᵥ (Phi n * d)))) (lay (b ·.2) 0) := by
    rw [← peelAll]; simp only [Pi.mul_apply F]
    --> ⊢ … = rexp (3 / 40 * En b) * ∑ x ∈ cfgs (rows s) fun x => b x.2, pathW (TT n) s x * (F (lay x s) * (TT n ^ r *ᵥ (G * TT n ^ K *ᵥ (Phi n * d))) (lay x s))
    rw [← peelRows _ _ _ _ (fun τ => F (lay τ s)) _ (by simp +contextual)]; simp only [Pi.mul_apply G, ← mul_assoc (F _)]
    --> ⊢ … = rexp (3 / 40 * En b) * ∑ x ∈ cfgs (rows (s + r)) fun x => b x.2, pathW (TT n) (s + r) x * (F (lay x s) * G (lay x (s + r)) * (TT n ^ K *ᵥ (Phi n * d)) (lay x (s + r)))
    rw [← peelRows _ _ _ _ (fun τ => F (lay τ s) * G (lay τ (s + r))) _ (by simp +contextual), mul_sum]
    --> ⊢ … = ∑ i ∈ cfgs (rows (s + r + K)) fun x => b x.2, rexp (3 / 40 * En b) * (pathW (TT n) (s + r + K) i * (F (lay i s) * G (lay i (s + r)) * (Phi n * d) (lay i (s + r + K))))
    refine sum_congr rfl fun τ hτ => ?_
    --> τ : ℤ × Tor n → Bool;  hτ : τ ∈ cfgs (rows (s + r + K)) fun x => b x.2
    --> ⊢ … = rexp (3 / 40 * En b) * (pathW (TT n) (s + r + K) τ * (F (lay τ s) * G (lay τ (s + r)) * (Phi n * d) (lay τ (s + r + K))))
    generalize s + r + K = H, F _ * G _ = x
    --> H : ℕ;  x : ℝ
    --> ⊢ rexp (Ham (EU (slab H)) τ) * x = rexp (3 / 40 * En b) * (pathW (TT n) H τ * (x * (Phi n * d) (lay τ H)))
    have e := sum_range_succ' (fun i => En (lay τ i)) H
    --> e : ∑ k ∈ range (H + 1), En (lay τ k) = ∑ k ∈ range H, En (lay τ (k + 1)) + En (lay τ 0)
    rw [hd, ham_slab, mul_comm x, ← mul_assoc, ← mul_assoc, show b = _ from (lay_eq (i := 0) hτ (by simp)).symm]
    --> ⊢ rexp (3 / 20 * (∑ i ∈ range H, ∑ x, sp (lay τ i x) * sp (lay τ (i + 1) x) + ∑ i ∈ range (H + 1), En (lay τ i))) * x = rexp (3 / 40 * En (lay τ 0)) * pathW (TT n) H τ * rexp (3 / 40 * En (lay τ H)) * x
    simp only [pathW, TT, ← exp_sum, ← exp_add, sum_add_distrib, ← mul_sum, sum_range_succ] at e ⊢
    --> e : ∑ k ∈ range H, En (lay τ k) + En (lay τ H) = ∑ k ∈ range H, En (lay τ (k + 1)) + En (lay τ 0)
    --> ⊢ rexp (3 / 20 * (… + (∑ i ∈ range H, En (lay τ i) + En (lay τ H)))) * x = rexp (3 / 40 * En (lay τ 0) + (3 / 20 * ∑ i ∈ range H, ∑ x, sp (lay τ i x) * sp (lay τ (i + 1) x) + 3 / 40 * (∑ i ∈ range H, En (lay τ i) + ∑ x ∈ range H, En (lay τ (x + 1)))) + 3 / 40 * En (lay τ H)) * x
    congr 2; /-> ⊢ 3 / 20 * … = … + 3 / 40 * En (lay τ H) -/ linarith
  simp only [h.conj, mul_smul_comm, mul_left_comm _ (Phi n), mulVec_smul, Pi.smul_apply, Pi.mul_apply, smul_eq_mul] at e
  --> e : ∀ (K : ℕ) (F G : Cf n → ℝ), … = rexp (3 / 40 * En b) * (L0 n ^ K * (L0 n ^ r * (L0 n ^ s * (Phi n (lay (fun x => b x.2) 0) * (Pm (TT n) (L0 n) (Phi n) ^ s *ᵥ (F * Pm (TT n) (L0 n) (Phi n) ^ r *ᵥ (G * Pm (TT n) (L0 n) (Phi n) ^ K *ᵥ d))) (lay (fun x => b x.2) 0)))))
  have e1 := (e · 1 1)
  --> e1 : ∀ (x : ℕ), ∑ τ ∈ cfgs (rows (s + r + x)) fun x => b x.2, rexp (Ham (EU (slab (s + r + x))) τ) * (1 (lay τ s) * 1 (lay τ (s + r))) = rexp (3 / 40 * En b) * (L0 n ^ x * (L0 n ^ r * (L0 n ^ s * (Phi n (lay (fun x => b x.2) 0) * (Pm (TT n) (L0 n) (Phi n) ^ s *ᵥ (1 * Pm (TT n) (L0 n) (Phi n) ^ r *ᵥ (1 * Pm (TT n) (L0 n) (Phi n) ^ x *ᵥ d))) (lay (fun x => b x.2) 0)))))
  simp only [Pi.one_apply, mul_one] at e1
  --> e1 : ∀ (x : ℕ), ∑ x_1 ∈ …, rexp (Ham (EU (slab (s + r + x))) x_1) = …
  have c (F G : Cf n → ℝ) := ((show Continuous fun d => (PP n ^ s *ᵥ (F * PP n ^ r *ᵥ (G * d))) b from
    continuous_pi_iff.1 (show Continuous fun d => PP n ^ s *ᵥ (F * PP n ^ r *ᵥ (G * d)) by fun_prop) b).tendsto _).comp (h.lim d)
  --> c : ∀ (F G : Cf n → ℝ), Tendsto ((fun d => (PP n ^ s *ᵥ (F * PP n ^ r *ᵥ (G * d))) b) ∘ fun k => Pm (TT n) (L0 n) (Phi n) ^ k *ᵥ d) atTop (𝓝 ((PP n ^ s *ᵥ (F * PP n ^ r *ᵥ (G * ((Phi n * Phi n) ⬝ᵥ d) • 1))) b))
  have p : 0 < (Phi n * Phi n) ⬝ᵥ d := sum_pos (fun a _ => (mul_pos (h.pos a) ((exp_pos _).trans_eq (hd a).symm)).trans_eq (mul_assoc ..).symm) univ_nonempty
  rw [← Filter.tendsto_add_atTop_iff_nat (s + r)]
  --> ⊢ Tendsto (fun n_1 => tav (n_1 + (s + r)) b s r F G) atTop (𝓝 ((PP n ^ s *ᵥ (F * PP n ^ r *ᵥ G)) b))
  convert (c F G).div (c 1 1) (by simp [mulVec_smul, h.one, p.ne']) using 2 with K
  --> K : ℕ
  --> ⊢ tav (K + (s + r)) b s r F G = (((fun d => (PP n ^ s *ᵥ (F * PP n ^ r *ᵥ (G * d))) b) ∘ fun k => Pm (TT n) (L0 n) (Phi n) ^ k *ᵥ d) / (fun d => (PP n ^ s *ᵥ (1 * PP n ^ r *ᵥ (1 * d))) b) ∘ fun k => Pm (TT n) (L0 n) (Phi n) ^ k *ᵥ d) K
  · simp only [add_comm K, tav, FF, av, Zs, e, e1, mul_div_mul_left _ _ (exp_ne_zero _), mul_div_mul_left _ _ (h.pos _).ne',
      mul_div_mul_left _ _ (pow_pos h.lpos _).ne']; /-> ⊢ (Pm (TT n) (L0 n) (Phi n) ^ s *ᵥ (F * Pm (TT n) (L0 n) (Phi n) ^ r *ᵥ (G * Pm (TT n) (L0 n) (Phi n) ^ K *ᵥ d))) (lay (fun x => b x.2) 0) / (Pm (TT n) (L0 n) (Phi n) ^ s *ᵥ (1 * Pm (TT n) (L0 n) (Phi n) ^ r *ᵥ (1 * Pm (TT n) (L0 n) (Phi n) ^ K *ᵥ d))) (lay (fun x => b x.2) 0) = … -/ rfl
  --> ⊢ (PP n ^ s *ᵥ (F * PP n ^ r *ᵥ G)) b = (PP n ^ s *ᵥ (F * PP n ^ r *ᵥ (G * ((Phi n * Phi n) ⬝ᵥ d) • 1))) b / (PP n ^ s *ᵥ (1 * PP n ^ r *ᵥ (1 * ((Phi n * Phi n) ⬝ᵥ d) • 1))) b
  · simp [mulVec_smul, h.one, p.ne']

theorem PP_le (hn : 11 ≤ n) (fl A) : Le fl (PP n *ᵥ chi A) (MM fl #A) := fun v w p q r =>
  le_of_tendsto' (x := .atTop) (.abs (tendsto_finsetSum _ fun b _ => .const_mul _
    (by simpa [tav] using (Filter.tendsto_add_atTop_iff_nat 1).2 (tav_lim b 0 1 1 (chi A))))) fun H => multi (H := H) hn A _ le_rfl v w p q r

def act (g : Tor n) (c : Bool) : Cf n ≃ Cf n := ⟨fun b x => c ^^ b (g + x), fun b x => c ^^ b (-g + x), fun _ => by simp, fun _ => by simp⟩
lemma act_apply (g c) (b : Cf n) (x) : act g c b x = (c ^^ b (g + x)) := rfl
def Sy (s : Bool) (v : Cf n → ℝ) := ∀ g c b, v (act g c b) = sp (s && c) * v b
lemma TT_act (g c) (v : Cf n → ℝ) (a) : (TT n *ᵥ v) (act g c a) = (TT n *ᵥ fun b => v (act g c b)) a := by
  refine (Fintype.sum_equiv (act g c) _ _ fun b => congrArg (exp · * _) ?_).symm
  --> b : Cf n
  --> ⊢ 3 / 20 * ∑ x, sp (a x) * sp (b x) + 3 / 40 * (En a + En b) = 3 / 20 * ∑ x, sp ((act g c) a x) * sp ((act g c) b x) + 3 / 40 * (En ((act g c) a) + En ((act g c) b))
  simp only [En, mul_sum, ← sum_add_distrib]
  exact (Fintype.sum_equiv (.addLeft g) _ _ (by cases c <;> simp [act_apply, add_assoc])).symm
lemma Phi_act (g c b) : Phi n (act g c b) = Phi n b := by
  have h := perT n
  --> h : Per (TT n) (L0 n) (Phi n)
  obtain ⟨d, hd⟩ : ∃ d, ∀ a, (Phi n * d : _ → _) a = Phi n (act g c a) := ⟨_, fun a => mul_div_cancel₀ _ (h.pos a).ne'⟩
  --> d : Cf n → ℝ;  hd : ∀ (a : Cf n), (Phi n * d) a = Phi n ((act g c) a)
  have e : TT n *ᵥ (Phi n * d) = L0 n • (Phi n * d) := by ext; rw [funext hd, ← TT_act, h.eig]; /-> ⊢ (L0 n • Phi n) ((act g c) x✝) = (L0 n • fun x => Phi n ((act g c) x)) x✝ -/ rfl
  have e1 (k : ℕ) : PP n ^ k *ᵥ d = d := by
    ext a; /-> a : Cf n  ⊢ (PP n ^ k *ᵥ d) a = d a -/ simpa [pow_eig e, h.lpos.ne', (h.pos a).ne'] using (congrFun (h.conj k d) a).symm
  have := h.lim d
  --> this : Tendsto (fun k => Pm (TT n) (L0 n) (Phi n) ^ k *ᵥ d) atTop (𝓝 (((Phi n * Phi n) ⬝ᵥ d) • 1))
  simp only [e1, tendsto_const_nhds_iff] at this
  --> this : d = ((Phi n * Phi n) ⬝ᵥ d) • 1
  generalize _ ⬝ᵥ d = x at this
  --> x : ℝ;  this : d = x • 1
  have e2 := (act g c).sum_comp (Phi n)
  --> e2 : ∑ i, Phi n ((act g c) i) = ∑ i, Phi n i
  simp [← hd, this, ← sum_mul, (sum_pos (fun a _ => h.pos a) univ_nonempty).ne'] at e2
  --> e2 : x = 1
  simp [← hd, this, e2]
lemma vecMul_PP (v b) : (v ᵥ* PP n) b = (TT n *ᵥ (v / Phi n)) b * Phi n b / L0 n := by
  simp only [vecMul, mulVec, dotProduct, Pm, sum_mul, sum_div, (perT n).symm.apply b, Pi.div_apply]; /-> ⊢ ∑ x, v x * (TT n b x * Phi n b / (L0 n * Phi n x)) = ∑ i, TT n b i * (v i / Phi n i) * Phi n b / L0 n -/ sumring
lemma Sy.step {s v} (h : Sy s v) : Sy s (v ᵥ* PP n) := fun g c b => by
  --> ⊢ (v ᵥ* PP n) ((act g c) b) = sp (s && c) * (v ᵥ* PP n) b
  simp only [vecMul_PP, TT_act, Pi.div_apply, Phi_act, h g c]; simp only [mulVec, dotProduct, sum_mul, sum_div, Pi.div_apply]; /-> ⊢ ∑ i, TT n b i * (sp (s && c) * v i / Phi n i) * Phi n b / L0 n = sp (s && c) * ∑ i, TT n b i * (v i / Phi n i) * Phi n b / L0 n -/ sumring
lemma Sy.sub {s} {v w : Cf n → ℝ} (h : Sy s v) (k : Sy s w) (x : ℝ) : Sy s (v - x • w) := fun g c b => by simp [h g, k g]; /-> ⊢ sp (s && c) * v b - x * (sp (s && c) * w b) = sp (s && c) * (v b - x * w b) -/ ring

def symz (s : Bool) (v : Cf n → ℝ) (b) := ∑ g, ∑ c, sp (s && c) / (4 * n ^ 2) * v (act g c b)
lemma sy_symz (s) (v : Cf n → ℝ) : Sy s (symz s v) := fun g c b => by
  --> ⊢ symz s v ((act g c) b) = sp (s && c) * symz s v b
  have e (h d) : act h d (act g c b) = act (g + h) (d ^^ c) b := by ext; /-> ⊢ (act h d) ((act g c) b) x✝ = (act (g + h) (d ^^ c)) b x✝ -/ simp [act_apply, add_assoc]
  rw [symz, symz, mul_sum]
  --> ⊢ ∑ g_1, ∑ c_1, sp (s && c_1) / (4 * ↑n ^ 2) * v ((act g_1 c_1) ((act g c) b)) = ∑ i, sp (s && c) * ∑ c, sp (s && c) / (4 * ↑n ^ 2) * v ((act i c) b)
  exact Fintype.sum_equiv (.addLeft g) _ _ fun h => by cases s <;> cases c <;> simp [e] <;> ring
lemma symz_dot (s) (v f : Cf n → ℝ) : symz s v ⬝ᵥ f = ∑ g, ∑ c, sp (s && c) / (4 * n ^ 2) * v ⬝ᵥ fun b => f (act (-g) c b) := by
  have e (g c) : v ⬝ᵥ (fun b => f (act (-g) c b)) = ∑ b, v (act g c b) * f b := (Fintype.sum_equiv (act g c) _ _ (by simp [act])).symm
  simp only [e]; simp only [symz, dotProduct]; /-> ⊢ ∑ i, (∑ g, ∑ c, sp (s && c) / (4 * ↑n ^ 2) * v ((act g c) i)) * f i = ∑ x, ∑ x_1, sp (s && x_1) / (4 * ↑n ^ 2) * ∑ b, v ((act x x_1) b) * f b -/ sumring

variable (n) in
def HasEig (s : Bool) (x : ℝ) := ∃ v, Sy s v ∧ v ≠ 0 ∧ v ᵥ* PP n = x • v

lemma hasEig {s v f} {x : ℝ} (hf : Sy s f) (hv : TT n *ᵥ v = x • v) (h : v ⬝ᵥ f ≠ 0) : HasEig n s (x / L0 n) := by
  have p (a) := ((perT n).pos a).ne'
  --> p : ∀ (a : Cf n), Phi n a ≠ 0
  refine ⟨symz s v * Phi n, fun g c b => by simp [sy_symz s v g, Phi_act, mul_assoc], fun e => ?_, funext fun b => ?_⟩
  --> e : symz s v * Phi n = 0  ⊢ False
  · have k := symz_dot s v f
    --> k : symz s v ⬝ᵥ f = ∑ g, ∑ c, sp (s && c) / (4 * ↑n ^ 2) * v ⬝ᵥ fun b => f ((act (-g) c) b)
    have this (g c) : (fun b => f (act g c b)) = sp (s && c) • f := funext (hf g c)
    rw [show symz s v = 0 by simpa [funext_iff, p] using e] at k
    --> k : 0 ⬝ᵥ f = ∑ g, ∑ c, sp (s && c) / (4 * ↑n ^ 2) * v ⬝ᵥ fun b => f ((act (-g) c) b)
    simp [this, div_mul_eq_mul_div, ← mul_assoc, h, NeZero.ne n] at k
  --> b : Cf n  ⊢ ((symz s v * Phi n) ᵥ* PP n) b = ((x / L0 n) • (symz s v * Phi n)) b
  · have : (TT n *ᵥ symz s v) b = symz s (TT n *ᵥ v) b := by simp only [symz, TT_act]; simp only [symz, mulVec, dotProduct]; /-> ⊢ ∑ i, TT n b i * ∑ g, ∑ c, sp (s && c) / (4 * ↑n ^ 2) * v ((act g c) i) = ∑ x, ∑ x_1, sp (s && x_1) / (4 * ↑n ^ 2) * ∑ x_2, TT n b x_2 * v ((act x x_1) x_2) -/ sumring
    rw [vecMul_PP, show symz s v * Phi n / Phi n = symz s v by ext; simp [p], this, hv]
    --> ⊢ symz s (x • v) b * Phi n b / L0 n = ((x / L0 n) • (symz s v * Phi n)) b
    simp only [symz, Pi.smul_apply, Pi.mul_apply, smul_eq_mul, sum_mul, sum_div]; /-> ⊢ ∑ x_1, ∑ i, sp (s && i) / (4 * ↑n ^ 2) * (x * v ((act x_1 i) b)) * Phi n b / L0 n = x / L0 n * ∑ x, ∑ i, sp (s && i) / (4 * ↑n ^ 2) * v ((act x i) b) * Phi n b -/ sumring

lemma TT_psd {v} {x : ℝ} (hv : TT n *ᵥ v = x • v) (h : v ≠ 0) : 0 ≤ x := by
  let k (c a : Bool) := if c then √(sinh (3 / 20)) * sp a else √(cosh (3 / 20))
  have e (a b) : exp (3 / 20 * (sp a * sp b)) = ∑ c, k c a * k c b := by
    have := mul_self_sqrt (cosh_pos (3 / 20)).le; have := mul_self_sqrt (show 0 ≤ sinh (3 / 20) by positivity)
    --> this✝ : √(cosh (3 / 20)) * √(cosh (3 / 20)) = cosh (3 / 20)
    --> this : √(sinh (3 / 20)) * √(sinh (3 / 20)) = sinh (3 / 20)
    cases a <;> cases b <;> simp [k, neg_add_eq_sub, *]
  have : 0 ≤ v ⬝ᵥ TT n *ᵥ v := (dot_nn fun c : Cf n => ∑ a, v a * exp (3 / 40 * En a) * ∏ x, k (c x) (a x)).trans_eq (by
    --> ⊢ ((fun c => ∑ a, v a * rexp (3 / 40 * En a) * ∏ x, k (c x) (a x)) ⬝ᵥ fun c => ∑ a, v a * rexp (3 / 40 * En a) * ∏ x, k (c x) (a x)) = v ⬝ᵥ TT n *ᵥ v
    simp only [dotProduct, mulVec, TT, mul_add, exp_add, mul_sum _ _ (3 / 20 : ℝ), exp_sum, e, Fintype.prod_sum, prod_mul_distrib]; /-> ⊢ ∑ x, (∑ a, v a * rexp (3 / 40 * En a) * ∏ x_1, k (x x_1) (a x_1)) * ∑ a, v a * rexp (3 / 40 * En a) * ∏ x_1, k (x x_1) (a x_1) = ∑ x, v x * ∑ x_1, (∑ x_2, (∏ x_3, k (x_2 x_3) (x x_3)) * ∏ x, k (x_2 x) (x_1 x)) * (rexp (3 / 40 * En x) * rexp (3 / 40 * En x_1)) * v x_1 -/ sumring)
  rw [hv, dotProduct_smul] at this
  --> this : 0 ≤ x • (v ⬝ᵥ v)
  exact nonneg_of_mul_nonneg_left this ((dot_nn v).lt_of_ne' (by simpa))

lemma Phi_flip (a : Cf n) (z) : Phi n a ≤ exp 1 * Phi n (update a 0 z) := by
  have h := perT n
  --> h : Per (TT n) (L0 n) (Phi n)
  apply le_of_mul_le_mul_left _ h.lpos
  --> ⊢ L0 n * Phi n a ≤ L0 n * (rexp 1 * Phi n (update a 0 z))
  have e (a) : L0 n * Phi n a = ∑ b, TT n a b * Phi n b := (congrFun h.eig a).symm
  rw [mul_left_comm, e, e, mul_sum]
  --> ⊢ ∑ b, TT n a b * Phi n b ≤ ∑ i, rexp 1 * (TT n (update a 0 z) i * Phi n i)
  refine sum_le_sum fun b _ => ?_
  --> b : Cf n;  x✝ : b ∈ univ  ⊢ TT n a b * Phi n b ≤ rexp 1 * (TT n (update a 0 z) b * Phi n b)
  rw [← mul_assoc, mul_le_mul_iff_left₀ (h.pos b), TT, TT, ← exp_add, exp_le_exp]
  --> ⊢ 3 / 20 * ∑ x, sp (a x) * sp (b x) + 3 / 40 * (En a + En b) ≤ 1 + (3 / 20 * ∑ x, sp (update a 0 z x) * sp (b x) + 3 / 40 * (En (update a 0 z) + En b))
  have k (x s) : sp (a x) * sp s ≤ sp (update a 0 z x) * sp s + if x = 0 then 2 else 0 := by
    obtain rfl | h := eq_or_ne x 0
    --> ⊢ sp (a 0) * sp s ≤ sp (update a 0 z 0) * sp s + if 0 = 0 then 2 else 0
    · cases a 0 <;> cases z <;> cases s <;> norm_num
    --> h : x ≠ 0
    · simp [h]
  have k2 (x y) := (k x (a y)).trans (add_le_add_left ((mul_comm _ _).trans_le (k y _)) _)
  --> k2 : ∀ (x y : Tor n), sp (a x) * sp (a y) ≤ (sp (update a 0 z y) * sp (update a 0 z x) + if y = 0 then 2 else 0) + if x = 0 then 2 else 0
  have e1 := sum_le_sum (s := univ) fun x _ => k x (b x)
  --> e1 : ∑ i, sp (a i) * sp (b i) ≤ ∑ i, (sp (update a 0 z i) * sp (b i) + if i = 0 then 2 else 0)
  have e2 (g) := sum_le_sum (s := univ) fun x _ => k2 x (x + g)
  --> e2 : ∀ (g : Tor n), ∑ i, sp (a i) * sp (a (i + g)) ≤ ∑ i, ((sp (update a 0 z (i + g)) * sp (update a 0 z i) + if i + g = 0 then 2 else 0) + if i = 0 then 2 else 0)
  simp [sum_add_distrib, add_eq_zero_iff_eq_neg, mul_comm (sp (update a 0 z (_ + _)))] at e1 e2
  --> e1 : ∑ i, sp (a i) * sp (b i) ≤ ∑ x, sp (update a 0 z x) * sp (b x) + 2
  --> e2 : ∀ (g : Tor n), ∑ i, sp (a i) * sp (a (i + g)) ≤ ∑ x, sp (update a 0 z x) * sp (update a 0 z (x + g)) + 2 + 2
  simp only [En, sum_add_distrib]; /-> ⊢ 3 / 20 * ∑ x, sp (a x) * sp (b x) + 3 / 40 * (∑ x, sp (a x) * sp (a (x + g1)) + ∑ x, sp (a x) * sp (a (x + g2)) + (∑ x, sp (b x) * sp (b (x + g1)) + ∑ x, sp (b x) * sp (b (x + g2)))) ≤ 1 + (… + 3 / 40 * (∑ x, sp (update a 0 z x) * sp (update a 0 z (x + g1)) + ∑ x, sp (update a 0 z x) * sp (update a 0 z (x + g2)) + (∑ x, sp (b x) * sp (b (x + g1)) + ∑ x, sp (b x) * sp (b (x + g2))))) -/ linarith [e2 g1, e2 g2]

end Is
end
end

section -- I.Cone

/-! Spectral gaps of the Markov chain in the even and odd sectors, and the magnetization profile. -/
open Finset Real Function Matrix
noncomputable section
namespace Is
set_option maxHeartbeats 300000
variable {n : ℕ} [NeZero n] {v u : Cf n → ℝ} {s : Bool} {l x b w : ℝ}
def w1 (v : Cf n → ℝ) := v ⬝ᵥ chi {0}
def w2 (v : Cf n → ℝ) := ‖(.of fun A a => if 2 ≤ #A then chi A a / 1.3 ^ #A else 0) *ᵥ v‖
lemma w2_nn (v : Cf n → ℝ) : 0 ≤ w2 v := norm_nonneg _
lemma w2_le (h : 0 ≤ w) : w2 v ≤ w ↔ ∀ A, 2 ≤ #A → |v ⬝ᵥ chi A| ≤ 1.3 ^ #A * w := by
  refine (pi_norm_le_iff_of_nonneg h).trans (forall_congr' fun A => ?_)
  --> A : Finset (Tor n)
  --> ⊢ ‖((of fun A a => if 2 ≤ #A then chi A a / 1.3 ^ #A else 0) *ᵥ v) A‖ ≤ w ↔ 2 ≤ #A → |v ⬝ᵥ chi A| ≤ 1.3 ^ #A * w
  have p : (0 : ℝ) < 1.3 := by norm_num
  by_cases k : 2 ≤ #A <;> simp [mulVec, dotProduct, k, h, mul_comm _ (v _), ← mul_div_assoc, ← sum_div, abs_of_pos, p, div_le_iff₀']
lemma w2_smul : w2 (x • v) = |x| * w2 v := by simp [w2, mulVec_smul, norm_smul]
lemma w2_sub : w2 (v - x • u) ≤ w2 v + |x| * w2 u := by rw [← w2_smul, w2, mulVec_sub]; /-> ⊢ ‖(of fun A a => if 2 ≤ #A then chi A a / 1.3 ^ #A else 0) *ᵥ v - (of fun A a => if 2 ≤ #A then chi A a / 1.3 ^ #A else 0) *ᵥ x • u‖ ≤ w2 v + w2 (x • u) -/ exact norm_sub_le _ _
@[simp] lemma w1_sub : w1 (v - u) = w1 v - w1 u := sub_dotProduct ..
@[simp] lemma w1_smul : w1 (x • u) = x * w1 u := smul_dotProduct ..

lemma chi_act (A g c) (a : Cf n) : chi A (act g c a) = sp c ^ #A * ∏ x ∈ A, sp (a (g + x)) := by
  simp [chi, act_apply, sp_xor, prod_mul_distrib]
lemma Sy.dot (h : Sy s v) (g c f) : v ⬝ᵥ f = sp (s && c) * v ⬝ᵥ fun a => f (act g c a) := by
  rw [dotProduct, ← (act g c).sum_comp]; simp only [h g, dotProduct]; /-> ⊢ ∑ x, sp (s && c) * v x * f ((act g c) x) = sp (s && c) * ∑ x, v x * f ((act g c) x) -/ sumring
lemma Sy.single (h : Sy s v) (x) : v ⬝ᵥ chi {x} = w1 v := by rw [h.dot (-x) false]; unfold w1 chi; /-> ⊢ (sp (s && false) * v ⬝ᵥ fun a => ∏ x_1 ∈ {x}, sp ((act (-x) false) a x_1)) = v ⬝ᵥ fun σ => ∏ x ∈ {0}, sp (σ x) -/ simp [act_apply]
lemma Sy.par (h : Sy s v) {A} (k : sp s * (-1) ^ #A = -1) : v ⬝ᵥ chi A = 0 := by
  have := h.dot 0 true (chi A)
  --> this : v ⬝ᵥ chi A = sp (s && true) * v ⬝ᵥ fun a => chi A ((act 0 true) a)
  rw [show (fun a => chi A (act 0 true a)) = (-1 : ℝ) ^ #A • chi A by ext; simp [chi_act]; rfl] at this
  --> this : v ⬝ᵥ chi A = sp (s && true) * v ⬝ᵥ (-1) ^ #A • chi A
  simp [← mul_assoc, k] at this; /-> this : v ⬝ᵥ chi A = -(v ⬝ᵥ chi A) -/ linarith
lemma word_chi (l : List (Tor n)) : ∃ A k, word l = chi A ∧ l.length = #A + 2 * k := by
  induction l with
  --> ⊢ ∃ A k, word [] = chi A ∧ [].length = #A + 2 * k
  | nil => exact ⟨∅, 0, rfl, rfl⟩
  | cons x l ih =>
    --> x : Tor n;  ih : ∃ A k, word l = chi A ∧ l.length = #A + 2 * k
    --> ⊢ ∃ A k, word (x :: l) = chi A ∧ (x :: l).length = #A + 2 * k
    obtain ⟨A, k, e, h⟩ := ih
    --> A : Finset (Tor n);  k : ℕ;  e : word l = chi A;  h : l.length = #A + 2 * k
    rw [show word (x :: l) = fun a => sp (a x) * word l a from rfl, e]
    --> ⊢ ∃ A_1 k, (fun a => sp (a x) * chi A a) = chi A_1 ∧ (x :: l).length = #A_1 + 2 * k
    by_cases hx : x ∈ A
    --> hx : x ∈ A
    · exact ⟨A.erase x, k + 1, by ext; simp [chi, ← mul_prod_erase _ _ hx, ← mul_assoc], by grind [card_erase_add_one]⟩
    --> hx : x ∉ A
    · exact ⟨insert x A, k, by ext; simp [chi, hx], by grind⟩

lemma Sy.eq_zero (h : Sy s v) (h0 : v ⬝ᵥ chi ∅ = 0) (h1 : w1 v = 0) (h2 : w2 v ≤ 0) : v = 0 := by
  have e (A) : v ⬝ᵥ chi A = 0 := by
    obtain k | k | k : #A = 0 ∨ #A = 1 ∨ 2 ≤ #A := by omega
    · rwa [card_eq_zero.1 k]
    · obtain ⟨x, rfl⟩ := card_eq_one.1 k; /-> x : Tor n;  k : #{x} = 1  ⊢ v ⬝ᵥ chi {x} = 0 -/ rwa [h.single]
    · simpa using (w2_le le_rfl).1 h2 A k
  ext a
  --> a : Cf n  ⊢ v a = 0 a
  have : ∑ b, v b * ∏ x, (1 + sp (b x) * sp (a x)) = ∑ A, v ⬝ᵥ chi A * chi A a := by
    simp only [prod_one_add, powerset_univ, dotProduct, chi, prod_mul_distrib]; /-> ⊢ ∑ x, v x * ∑ x_1, (∏ x_2 ∈ x_1, sp (x x_2)) * ∏ x ∈ x_1, sp (a x) = ∑ A, (∑ i, v i * ∏ x ∈ A, sp (i x)) * ∏ x ∈ A, sp (a x) -/ sumring
  rw [Fintype.sum_eq_single a fun b h => ?_] at this
  --> this : v a * ∏ x, (1 + sp (a x) * sp (a x)) = ∑ A, v ⬝ᵥ chi A * chi A a
  · simpa [e] using this
  --> b : Cf n;  h : b ≠ a  ⊢ v b * ∏ x, (1 + sp (b x) * sp (a x)) = 0
  obtain ⟨x, hx⟩ := ne_iff.1 h
  --> x : Tor n;  hx : b x ≠ a x
  rw [prod_eq_zero (mem_univ x) (by simp [Bool.eq_not_of_ne hx]), mul_zero]

def it (v : Cf n → ℝ) (r : ℕ) := v ᵥ* PP n ^ r
@[simp] lemma it_zero : it v 0 = v := by simp [it]
lemma it_succ (r) : it v (r + 1) = it v r ᵥ* PP n := by simp [it, pow_succ]
lemma Sy.it (h : Sy s v) (r) : Sy s (it v r) := by induction r <;> simp [it_succ, Sy.step, *]
variable (n) in
def prof (r : ℕ) := PP n ^ r *ᵥ chi {0}
lemma prof_act (r g c a) : prof n r (act g c a) = sp c * prof n r (act g false a) := by
  suffices ∀ f a, (PP n ^ r *ᵥ f) (act 0 c a) = (PP n ^ r *ᵥ fun a => f (act 0 c a)) a by
    --> this : ∀ (f : Cf n → ℝ) (a : Cf n), (PP n ^ r *ᵥ f) ((act 0 c) a) = (PP n ^ r *ᵥ fun a => f ((act 0 c) a)) a
    convert this (chi {0}) (act g false a) using 1
    --> ⊢ prof n r ((act g c) a) = (PP n ^ r *ᵥ chi {0}) ((act 0 c) ((act g false) a))
    · congr 1; ext; /-> ⊢ (act g c) a x✝ = (act 0 c) ((act g false) a) x✝ -/ simp [act_apply]
    --> ⊢ sp c * prof n r ((act g false) a) = (PP n ^ r *ᵥ fun a => chi {0} ((act 0 c) a)) ((act g false) a)
    · simp [prof, mulVec, dotProduct, chi, act_apply, sp_xor]; /-> ⊢ sp c * ∑ x, (PP n ^ r) ((act g false) a) x * sp (x 0) = ∑ x, (PP n ^ r) ((act g false) a) x * (sp c * sp (x 0)) -/ sumring
  have e (f a) : (PP n *ᵥ f) a = (TT n *ᵥ fun b => Phi n b * f b) a / (L0 n * Phi n a) := by
    simp only [mulVec, dotProduct, Pm, sum_div]; /-> ⊢ ∑ x, TT n a x * Phi n x / (L0 n * Phi n a) * f x = ∑ i, TT n a i * (Phi n i * f i) / (L0 n * Phi n a) -/ sumring
  induction r <;> simp [pow_succ', ← mulVec_mulVec, TT_act, Phi_act, *]
lemma w1_symz (r) : w1 (it (symz true v) r) = (∑ g, v ⬝ᵥ fun a => prof n r (act (-g) false a)) / (2 * n ^ 2) := by
  rw [w1, it, ← dotProduct_mulVec, symz_dot, sum_div]
  --> ⊢ (∑ g, ∑ c, sp (true && c) / (4 * ↑n ^ 2) * v ⬝ᵥ fun b => (PP n ^ r *ᵥ chi {0}) ((act (-g) c) b)) = ∑ i, (v ⬝ᵥ fun a => prof n r ((act (-i) false) a)) / (2 * ↑n ^ 2)
  simp [← prof.eq_def, prof_act _ _ true, dotProduct]; congr! 1; /-> x✝ : Tor n;  a✝ : x✝ ∈ univ  ⊢ -(-1 / (4 * ↑n ^ 2) * ∑ x, v x * prof n r ((act (-x✝) false) x)) + (↑n ^ 2)⁻¹ * 4⁻¹ * ∑ x, v x * prof n r ((act (-x✝) false) x) = (∑ x, v x * prof n r ((act (-x✝) false) x)) / (2 * ↑n ^ 2) -/ ring
lemma symz_chi (A) : |symz true v ⬝ᵥ chi A| ≤ (∑ g, |∑ a, v a * ∏ x ∈ A, sp (a (-g + x))|) / (2 * n ^ 2) := by
  grw [symz_dot, abs_sum_le_sum_abs, sum_div]; gcongr; grw [abs_sum_le_sum_abs]
  --> i : Tor n;  a✝ : i ∈ univ
  --> ⊢ ∑ i_1, |sp (true && i_1) / (4 * ↑n ^ 2) * v ⬝ᵥ fun b => chi A ((act (-i) i_1) b)| ≤ |∑ a, v a * ∏ x ∈ A, sp (a (-i + x))| / (2 * ↑n ^ 2)
  simp only [chi_act, dotProduct, mul_left_comm (v _), ← mul_sum]; simp [abs_div]; apply le_of_eq; /-> ⊢ 2 * ((↑n ^ 2)⁻¹ * 4⁻¹ * |∑ i_1, v i_1 * ∏ x ∈ A, sp (i_1 (-i + x))|) = … -/ ring

variable (n) in
lemma ex_plus : ∃ v, Sy true v ∧ w1 v = 1 ∧ w2 v ≤ 0.4552 ∧ ∀ r, w1 (it (n := n) v r) = prof n r plus := by
  have e (r) : w1 (it (n := n) (symz true (Pi.single plus 1)) r) = prof n r plus := by simp [w1_symz, act, card_Tor, NeZero.ne n, plus]
  refine ⟨_, sy_symz _ _, by simpa [prof, chi] using e 0, (w2_le (by norm_num)).2 fun A h => ?_, e⟩
  --> A : Finset (Tor n);  h : 2 ≤ #A  ⊢ |symz true (Pi.single plus 1) ⬝ᵥ chi A| ≤ 1.3 ^ #A * 0.4552
  obtain h | (h : 3 ≤ #A) := h.eq_or_lt
  --> h : 2 = #A
  · rw [(sy_symz _ _).par (by simp [← h]), abs_zero]; /-> ⊢ 0 ≤ 1.3 ^ #A * 0.4552 -/ positivity
  --> h : 3 ≤ #A
  · grw [symz_chi, ← h] <;> norm_num [card_Tor, NeZero.ne n, Pi.single_apply]

lemma geo_rec {u : ℕ → ℝ} {c κ : ℝ} (h0 : u 0 = 1) (h : ∀ r, |u (r + 1) - l * u r| ≤ c * b ^ r) (hb : 0 ≤ b) (hl : 0 ≤ l)
    (hκ : 0 ≤ κ) (hc : c ≤ κ * (l - b)) (r) : |u r - l ^ r| ≤ κ * l ^ r := by
  refine le_trans ?_ (sub_le_self _ (show 0 ≤ κ * b ^ r by positivity))
  --> ⊢ |u r - l ^ r| ≤ κ * l ^ r - κ * b ^ r
  induction r with
  --> ⊢ |u 0 - l ^ 0| ≤ κ * l ^ 0 - κ * b ^ 0
  | zero => simp [h0]
  | succ r ih =>
    --> ih : |u r - l ^ r| ≤ κ * l ^ r - κ * b ^ r
    --> ⊢ |u (r + 1) - l ^ (r + 1)| ≤ κ * l ^ (r + 1) - κ * b ^ (r + 1)
    grw [abs_sub_le _ (l * u r), h, pow_succ', pow_succ', ← mul_sub, abs_mul, ih, abs_of_nonneg hl, hc]; /-> ⊢ κ * (l - b) * b ^ r + l * (κ * l ^ r - κ * b ^ r) ≤ κ * (l * l ^ r) - κ * (b * b ^ r) -/ linarith

variable (hn : 11 ≤ n)
include hn
lemma Sy.core (h : Sy s v) (h0 : v ⬝ᵥ chi ∅ = 0) (h1 : |w1 v| ≤ 2.197 * w) (h2 : w2 v ≤ w) (A) :
    |v ᵥ* PP n ⬝ᵥ chi A| ≤ (MM true #A).b * (|w1 v| / 1.3) + (MM true #A).c * w ∧
    (11 ≤ #A → |v ᵥ* PP n ⬝ᵥ chi A| ≤ 0.0664 * 1.3 ^ #A * (|w1 v| / 1.3 + w)) := by
  have w0 := (w2_nn v).trans h2
  --> w0 : 0 ≤ w
  have a0 := abs_nonneg (w1 v)
  --> a0 : 0 ≤ |w1 v|
  have e (l) : |v ⬝ᵥ word l| ≤ 1.3 ^ l.length * if l.length = 0 then 0 else if l.length = 1 then |w1 v| / 1.3 else w := by
    obtain ⟨A, j, e, e'⟩ := word_chi l
    --> j : ℕ;  e : word l = chi A;  e' : l.length = #A + 2 * j
    rw [e, e']
    --> ⊢ |v ⬝ᵥ chi A| ≤ 1.3 ^ (#A + 2 * j) * if #A + 2 * j = 0 then 0 else if #A + 2 * j = 1 then |w1 v| / 1.3 else w
    obtain k | k | k : #A = 0 ∨ #A = 1 ∨ 2 ≤ #A := by omega
    · rw [card_eq_zero.1 k, h0, abs_zero]; /-> ⊢ 0 ≤ 1.3 ^ (#∅ + 2 * j) * if #∅ + 2 * j = 0 then 0 else if #∅ + 2 * j = 1 then |w1 v| / 1.3 else w -/ positivity
    · obtain ⟨x, rfl⟩ := card_eq_one.1 k
      --> x : Tor n;  e : word l = chi {x};  e' : l.length = #{x} + 2 * j;  k : #{x} = 1
      --> ⊢ |v ⬝ᵥ chi {x}| ≤ 1.3 ^ (#{x} + 2 * j) * if #{x} + 2 * j = 0 then 0 else if #{x} + 2 * j = 1 then |w1 v| / 1.3 else w
      simp [h.single]; split_ifs with k
      --> k : j = 0  ⊢ |w1 v| ≤ 1.3 ^ (1 + 2 * j) * (|w1 v| / 1.3)
      · simp [k]; field_simp; /-> ⊢ |w1 v| ≤ |w1 v| -/ rfl
      --> k : ¬j = 0  ⊢ |w1 v| ≤ 1.3 ^ (1 + 2 * j) * w
      · grw [← Nat.one_le_iff_ne_zero.2 k, h1] <;> norm_num
    · grw [if_neg (by omega), if_neg (by omega), (w2_le w0).1 h2 A k, ← Nat.le_add_right]; /-> ⊢ 1 ≤ 1.3 -/ norm_num
  rw [← dotProduct_mulVec]
  --> ⊢ |v ⬝ᵥ PP n *ᵥ chi A| ≤ … ∧ (11 ≤ #A → |v ⬝ᵥ PP n *ᵥ chi A| ≤ …)
  refine ⟨(PP_le hn true A v (fun j => if j = 0 then 0 else if j = 1 then |w1 v| / 1.3 else w) (by clear * -; /-> ⊢ ∀ (j : ℕ), (true = true → 2 ≤ j) → (if j = 0 then 0 else if j = 1 then |w1 v| / 1.3 else w) = if 2 = 0 then 0 else if 2 = 1 then |w1 v| / 1.3 else w -/ grind)
    (fun _ => by positivity) e).trans (by simp [Maj.ev]), fun k => (PP_le hn false A v (fun _ => |w1 v| / 1.3 + w) (by simp)
    (fun _ => by positivity) fun l => (e l).trans (by gcongr; clear * - w0 a0; grind)).trans ?_⟩
  --> k : 11 ≤ #A  ⊢ ((MM false #A).ev fun x => |w1 v| / 1.3 + w) ≤ 664e-4 * 1.3 ^ #A * (|w1 v| / 1.3 + w)
  have := NNRat.cast_le (K := ℝ).2 (MM_tot (#A - 11))
  --> this : ↑(Maj.tot (MM false (#A - 11 + 11))) ≤ ↑(664 / 10000 * (13 / 10) ^ (#A - 11 + 11))
  rw [Nat.sub_add_cancel k] at this
  --> this : ↑(Maj.tot (MM false #A)) ≤ ↑(664 / 10000 * (13 / 10) ^ #A)
  simp only [Maj.ev, ← add_mul]; gcongr ?_ * _; /-> ⊢ ↑(MM false #A).a + ↑(MM false #A).b + ↑(MM false #A).c ≤ 664e-4 * 1.3 ^ #A -/ convert this using 1 <;> norm_num [Maj.tot]

lemma chk4R {k} (h : k < 11) (h2 : 2 ≤ k) : ((MM true k).c : ℝ) ≤ 0.1442 * 1.3 ^ k ∧
    (k % 2 = 1 → ((MM true k).b : ℝ) ≤ 0.0802 * 1.3 ^ k ∧ ((MM true k).c : ℝ) ≤ 0.0664 * 1.3 ^ k) := by
  have := chk4.1 k h h2
  --> this : (MM true k).c ≤ 1442 / 10000 * (13 / 10) ^ k ∧ (k % 2 = 1 → (MM true k).b ≤ 802 / 10000 * (13 / 10) ^ k ∧ (MM true k).c ≤ 664 / 10000 * (13 / 10) ^ k)
  simp only [← NNRat.cast_le (K := ℝ)] at this; norm_num at this ⊢; /-> this : ↑(MM true k).c ≤ 721 / 5000 * (13 / 10) ^ k ∧ (k % 2 = 1 → ↑(MM true k).b ≤ 401 / 5000 * (13 / 10) ^ k ∧ ↑(MM true k).c ≤ 83 / 1250 * (13 / 10) ^ k)  ⊢ ↑(MM true k).c ≤ 721 / 5000 * (13 / 10) ^ k ∧ (k % 2 = 1 → ↑(MM true k).b ≤ 401 / 5000 * (13 / 10) ^ k ∧ ↑(MM true k).c ≤ 83 / 1250 * (13 / 10) ^ k) -/ exact this

theorem even_top (h : HasEig n false x) : x = 1 ∨ x ≤ 0.1442 := by
  obtain ⟨v, h, v0, e⟩ := h
  --> v : Cf n → ℝ;  h : Sy false v;  v0 : v ≠ 0;  e : v ᵥ* PP n = x • v
  by_contra! k
  --> k : x ≠ 1 ∧ 0.1442 < x  ⊢ False
  have h0 : v ⬝ᵥ 1 = 0 := by
    have := congr(v ⬝ᵥ $((perT n).one 1))
    --> this : v ⬝ᵥ Pm (TT n) (L0 n) (Phi n) ^ 1 *ᵥ 1 = v ⬝ᵥ 1
    rw [pow_one, dotProduct_mulVec, e, smul_dotProduct] at this; /-> this : x • (v ⬝ᵥ 1) = v ⬝ᵥ 1 -/ exact eq_zero_of_mul_eq_self_left k.1 this
  have h1 : w1 v = 0 := h.par (by simp)
  have w0 := w2_nn v
  --> w0 : 0 ≤ w2 v
  suffices w2 (v ᵥ* PP n) ≤ 0.1442 * w2 v by grw [e, w2_smul, ← le_abs_self] at this; /-> this : x * w2 v ≤ 0.1442 * w2 v -/ exact v0 (h.eq_zero h0 h1 (by nlinarith))
  refine (w2_le (by positivity)).2 fun A h2 => ?_
  --> A : Finset (Tor n);  h2 : 2 ≤ #A  ⊢ |v ᵥ* PP n ⬝ᵥ chi A| ≤ 1.3 ^ #A * (0.1442 * w2 v)
  obtain ⟨a, b⟩ := h.core hn h0 (by rw [h1, abs_zero]; positivity) le_rfl A
  --> a : |v ᵥ* PP n ⬝ᵥ chi A| ≤ ↑(MM true #A).b * (|w1 v| / 1.3) + ↑(MM true #A).c * w2 v
  --> b : 11 ≤ #A → |v ᵥ* PP n ⬝ᵥ chi A| ≤ 664e-4 * 1.3 ^ #A * (|w1 v| / 1.3 + w2 v)
  simp only [h1, abs_zero, zero_div, mul_zero, zero_add] at a b
  --> a : |v ᵥ* PP n ⬝ᵥ chi A| ≤ ↑(MM true #A).c * w2 v
  --> b : 11 ≤ #A → |v ᵥ* PP n ⬝ᵥ chi A| ≤ 664e-4 * 1.3 ^ #A * w2 v
  obtain k | k := lt_or_ge #A 11
  --> k : #A < 11
  · grw [a, (chk4R hn k h2).1]; /-> ⊢ 0.1442 * 1.3 ^ #A * w2 v ≤ 1.3 ^ #A * (0.1442 * w2 v) -/ linarith
  --> k : 11 ≤ #A
  · linarith [b k, show 0 ≤ 1.3 ^ #A * w2 v by positivity]

lemma Sy.odd (h : Sy true v) (h1 : |w1 v| ≤ 2.197 * w) (h2 : w2 v ≤ w) :
    |w1 (v ᵥ* PP n)| ≤ 0.3366 * |w1 v| + 0.0337 * w ∧ w2 (v ᵥ* PP n) ≤ 0.0617 * |w1 v| + 0.0664 * w := by
  have w0 := (w2_nn v).trans h2
  --> w0 : 0 ≤ w
  have a0 := abs_nonneg (w1 v)
  --> a0 : 0 ≤ |w1 v|
  have c := h.core hn (h.par (by simp)) h1 h2
  --> c : ∀ (A : Finset (Tor n)), |v ᵥ* PP n ⬝ᵥ chi A| ≤ ↑(MM true #A).b * (|w1 v| / 1.3) + ↑(MM true #A).c * w ∧ (11 ≤ #A → |v ᵥ* PP n ⬝ᵥ chi A| ≤ 664e-4 * 1.3 ^ #A * (|w1 v| / 1.3 + w))
  refine ⟨(c _).1.trans ?_, (w2_le (by positivity)).2 fun A h2 => ?_⟩
  --> ⊢ ↑(MM true #{0}).b * (|w1 v| / 1.3) + ↑(MM true #{0}).c * w ≤ 0.3366 * |w1 v| + 337e-4 * w
  · grw [card_singleton, MM, chk4.2.1.1, chk4.2.1.2]; norm_num; /-> ⊢ 7 / 16 * (|w1 v| / (13 / 10)) ≤ 1683 / 5000 * |w1 v| -/ linarith
  --> A : Finset (Tor n);  h2 : 2 ≤ #A  ⊢ |v ᵥ* PP n ⬝ᵥ chi A| ≤ 1.3 ^ #A * (617e-4 * |w1 v| + 664e-4 * w)
  obtain e | e := (#A).even_or_odd
  --> e : Even #A
  · rw [h.step.par (by simp [e]), abs_zero]; /-> ⊢ 0 ≤ 1.3 ^ #A * (617e-4 * |w1 v| + 664e-4 * w) -/ positivity
  --> e : Odd #A
  have : 0 ≤ 1.3 ^ #A * |w1 v| := by positivity
  obtain k | k := lt_or_ge #A 11
  --> k : #A < 11
  · have d := (chk4R hn k h2).2 (Nat.odd_iff.1 e)
    --> d : ↑(MM true #A).b ≤ 802e-4 * 1.3 ^ #A ∧ ↑(MM true #A).c ≤ 664e-4 * 1.3 ^ #A
    grw [(c A).1, d.1, d.2]; /-> ⊢ 802e-4 * 1.3 ^ #A * (|w1 v| / 1.3) + 664e-4 * 1.3 ^ #A * w ≤ 1.3 ^ #A * (617e-4 * |w1 v| + 664e-4 * w) -/ linear_combination (0.0617 - 0.0802 / 1.3) * this
  --> k : 11 ≤ #A
  · grw [(c A).2 k]; /-> ⊢ 664e-4 * 1.3 ^ #A * (|w1 v| / 1.3 + w) ≤ 1.3 ^ #A * (617e-4 * |w1 v| + 664e-4 * w) -/ linear_combination (0.0617 - 0.0664 / 1.3) * this

lemma HasEig.contr (h : HasEig n true l) (hl : 0.21 ≤ l) (hx : 0.09193 ≤ l * x) : ∃ u, Sy true u ∧ u ᵥ* PP n = l • u ∧ w1 u = 1 ∧ w2 u ≤ x ∧
    ∀ v, Sy true v → |w1 (v ᵥ* PP n) - l * w1 v| ≤ 0.0337 * w2 (v - w1 v • u) ∧
      w2 (v ᵥ* PP n - w1 (v ᵥ* PP n) • u) ≤ (0.0664 + 0.0337 * x) * w2 (v - w1 v • u) := by
  have l0 : 0 < l := by linarith
  have k (u) (h : Sy true u) (e : u ᵥ* PP n = l • u) : w2 u ≤ x * |w1 u| := by
    have k (w a b) := (h.odd (w := w) hn a b).2
    --> k : ∀ (w : ℝ), |w1 u| ≤ 2.197 * w → w2 u ≤ w → w2 (u ᵥ* PP n) ≤ 617e-4 * |w1 u| + 664e-4 * w
    rw [e, w2_smul, abs_of_pos l0] at k
    --> k : ∀ (w : ℝ), |w1 u| ≤ 2.197 * w → w2 u ≤ w → l * w2 u ≤ 617e-4 * |w1 u| + 664e-4 * w
    have := abs_nonneg (w1 u)
    --> this : 0 ≤ |w1 u|
    have := k (0.4552 * |w1 u|) (by linarith) (by by_contra! a; /-> a : 0.4552 * |w1 u| < w2 u  ⊢ False -/ nlinarith [k _ (by linarith) le_rfl])
    --> this : l * w2 u ≤ 617e-4 * |w1 u| + 664e-4 * (0.4552 * |w1 u|)
    apply le_of_mul_le_mul_left _ l0; grw [← mul_assoc, ← hx]; /-> ⊢ l * w2 u ≤ 9193e-5 * |w1 u| -/ linarith
  obtain ⟨u, h, e, u1⟩ : ∃ u, Sy true u ∧ u ᵥ* PP n = l • u ∧ w1 u = 1 := by
    obtain ⟨u, h, u0, e⟩ := h
    --> u : Cf n → ℝ;  h : Sy true u;  u0 : u ≠ 0;  e : u ᵥ* PP n = l • u
    have : w1 u ≠ 0 := fun a => u0 (h.eq_zero (h.par (by simp)) a (by simpa [a] using k u h e))
    exact ⟨(w1 u)⁻¹ • u, fun g _ _ => by simp [h g]; ring, by rw [smul_vecMul, e, smul_comm], by simp [this]⟩
  replace k : w2 u ≤ x := by simpa [u1] using k u h e
  refine ⟨u, h, e, u1, k, fun v hv => ?_⟩
  --> v : Cf n → ℝ;  hv : Sy true v
  have w0 := w2_nn (v - w1 v • u)
  --> w0 : 0 ≤ w2 (v - w1 v • u)
  obtain ⟨a, b⟩ := (hv.sub h (w1 v)).odd hn (by simp [u1]; positivity) le_rfl
  --> a : |w1 ((v - w1 v • u) ᵥ* PP n)| ≤ 0.3366 * |w1 (v - w1 v • u)| + 337e-4 * w2 (v - w1 v • u)
  --> b : w2 ((v - w1 v • u) ᵥ* PP n) ≤ 617e-4 * |w1 (v - w1 v • u)| + 664e-4 * w2 (v - w1 v • u)
  simp [u1, sub_vecMul, smul_vecMul, e, mul_comm _ l] at a b
  --> a : |w1 (v ᵥ* PP n) - l * w1 v| ≤ 337e-4 * w2 (v - w1 v • u)
  --> b : w2 (v ᵥ* PP n - w1 v • l • u) ≤ 664e-4 * w2 (v - w1 v • u)
  refine ⟨a, le_trans (le_of_eq (congrArg _ (by module))) ((w2_sub (v := v ᵥ* PP n - w1 v • l • u) (x := w1 (v ᵥ* PP n) - l * w1 v) (u := u)).trans ?_)⟩
  --> ⊢ w2 (v ᵥ* PP n - w1 v • l • u) + |w1 (v ᵥ* PP n) - l * w1 v| * w2 u ≤ (664e-4 + 337e-4 * x) * w2 (v - w1 v • u)
  have := w2_nn u
  --> this : 0 ≤ w2 u
  grw [a, b, k]; /-> ⊢ 664e-4 * w2 (v - w1 v • u) + 337e-4 * w2 (v - w1 v • u) * x ≤ (664e-4 + 337e-4 * x) * w2 (v - w1 v • u) -/ linarith

theorem odd_top (h : HasEig n true l) (hl : 0.3109 ≤ l) (k : HasEig n true x) : x = l ∨ x ≤ 0.0764 := by
  obtain ⟨u, h, -, u1, -, c⟩ := h.contr (x := 0.2957) hn (by linarith) (by linarith)
  --> u : Cf n → ℝ;  h : Sy true u;  u1 : w1 u = 1
  --> c : ∀ (v : Cf n → ℝ), Sy true v → |w1 (v ᵥ* PP n) - l * w1 v| ≤ 337e-4 * w2 (v - w1 v • u) ∧ w2 (v ᵥ* PP n - w1 (v ᵥ* PP n) • u) ≤ (664e-4 + 337e-4 * 0.2957) * w2 (v - w1 v • u)
  obtain ⟨v, hv, v0, e⟩ := k
  --> v : Cf n → ℝ;  hv : Sy true v;  v0 : v ≠ 0;  e : v ᵥ* PP n = x • v
  obtain ⟨a, b⟩ := c v hv
  --> a : |w1 (v ᵥ* PP n) - l * w1 v| ≤ 337e-4 * w2 (v - w1 v • u)
  --> b : w2 (v ᵥ* PP n - w1 (v ᵥ* PP n) • u) ≤ (664e-4 + 337e-4 * 0.2957) * w2 (v - w1 v • u)
  by_contra! k
  --> k : x ≠ l ∧ 764e-4 < x  ⊢ False
  have := w2_nn (v - w1 v • u)
  --> this : 0 ≤ w2 (v - w1 v • u)
  grw [e, w1_smul, mul_smul, ← smul_sub, w2_smul, ← le_abs_self] at b
  --> b : x * w2 (v - w1 v • u) ≤ (664e-4 + 337e-4 * 0.2957) * w2 (v - w1 v • u)
  replace b : w2 (v - w1 v • u) ≤ 0 := by nlinarith
  grw [b] at a
  --> a : |w1 (v ᵥ* PP n) - l * w1 v| ≤ 337e-4 * 0
  simp [e, ← sub_mul, -abs_mul, sub_eq_zero, k.1] at a
  --> a : w1 v = 0
  exact v0 (hv.eq_zero (hv.par (by simp)) a (by simpa [a] using b))

lemma HasEig.recur (h : HasEig n true l) (hl : 0.21 ≤ l) (x) (hx : 0.09193 ≤ l * x) (hv : Sy true v) (h1 : w1 v = 1) (h2 : w2 v ≤ w) (r) :
    |w1 (it v (r + 1)) - l * w1 (it v r)| ≤ 0.0337 * (w + x) * (0.0664 + 0.0337 * x) ^ r := by
  obtain ⟨u, h, -, -, u2, c⟩ := h.contr hn hl hx
  --> u : Cf n → ℝ;  h : Sy true u;  u2 : w2 u ≤ x
  --> c : ∀ (v : Cf n → ℝ), Sy true v → |w1 (v ᵥ* PP n) - l * w1 v| ≤ 337e-4 * w2 (v - w1 v • u) ∧ w2 (v ᵥ* PP n - w1 (v ᵥ* PP n) • u) ≤ (664e-4 + 337e-4 * x) * w2 (v - w1 v • u)
  have := (w2_nn u).trans u2
  --> this : 0 ≤ x
  grw [it_succ, (c _ (hv.it r)).1, mul_assoc]; gcongr
  --> ⊢ w2 (it v r - w1 (it v r) • u) ≤ (w + x) * (664e-4 + 337e-4 * x) ^ r
  induction r with
  --> ⊢ w2 (it v 0 - w1 (it v 0) • u) ≤ (w + x) * (664e-4 + 337e-4 * x) ^ 0
  | zero => grw [w2_sub, it_zero, h2, u2]; /-> ⊢ w + |w1 v| * x ≤ (w + x) * (664e-4 + 337e-4 * x) ^ 0 -/ simp [h1]
  --> ih : w2 (it v r - w1 (it v r) • u) ≤ (w + x) * (664e-4 + 337e-4 * x) ^ r
  --> ⊢ w2 (it v (r + 1) - w1 (it v (r + 1)) • u) ≤ (w + x) * (664e-4 + 337e-4 * x) ^ (r + 1)
  | succ r ih => grw [it_succ, (c _ (hv.it r)).2, ih, pow_succ]; /-> ⊢ (664e-4 + 337e-4 * x) * ((w + x) * (664e-4 + 337e-4 * x) ^ r) ≤ (w + x) * ((664e-4 + 337e-4 * x) ^ r * (664e-4 + 337e-4 * x)) -/ linarith

theorem HasEig.profile (h : HasEig n true l) (hl : 0.3109 ≤ l) (r) :
    |prof n (r + 1) plus - l * prof n r plus| ≤ 0.0254 * 0.0764 ^ r ∧ |prof n r plus - l ^ r| ≤ 0.11 * l ^ r := by
  obtain ⟨v, hv, h1, h2, e⟩ := ex_plus n
  --> v : Cf n → ℝ;  hv : Sy true v;  h1 : w1 v = 1;  h2 : w2 v ≤ 0.4552
  --> e : ∀ (r : ℕ), w1 (it v r) = prof n r plus
  have k (r) : |prof n (r + 1) plus - l * prof n r plus| ≤ 0.0254 * 0.0764 ^ r := by
    grw [← e, ← e, h.recur hn (by linarith) 0.2957 (by linarith) hv h1 h2]; /-> ⊢ 337e-4 * (0.4552 + 0.2957) * (664e-4 + 337e-4 * 0.2957) ^ r ≤ 254e-4 * 764e-4 ^ r -/ gcongr <;> norm_num
  exact ⟨k r, geo_rec (u := (prof n · plus)) (by simp [← e, h1]) k (by norm_num) (by linarith) (by norm_num) (by linarith) r⟩

theorem ex_eig (h : ∀ r ≤ 11, |prof n (r + 1) plus - l * prof n r plus| ≤ 0.03 * 0.0764 ^ r + 1e-12 ∧ 0.8 * 0.3 ^ r ≤ prof n r plus)
    (hl : 0.311 ≤ l) : ∃ x ≥ 0.3109, HasEig n true x := by
  obtain ⟨v, hv, h1, h2, e⟩ := ex_plus n
  --> v : Cf n → ℝ;  hv : Sy true v;  h1 : w1 v = 1;  h2 : w2 v ≤ 0.4552
  --> e : ∀ (r : ℕ), w1 (it v r) = prof n r plus
  simp only [← e] at h
  --> h : ∀ r ≤ 11, |w1 (it v (r + 1)) - l * w1 (it v r)| ≤ 3e-2 * 764e-4 ^ r + 1e-12 ∧ 0.8 * 0.3 ^ r ≤ w1 (it v r)
  have h0 := neg_le_of_abs_le (h 0 (by simp)).1
  --> h0 : -(3e-2 * 764e-4 ^ 0 + 1e-12) ≤ w1 (it v (0 + 1)) - l * w1 (it v 0)
  grw [it_succ, it_zero, h1, ← hl] at h0
  --> h0 : -(3e-2 * 764e-4 ^ 0 + 1e-12) ≤ w1 (v ᵥ* PP n) - 0.311 * 1
  have k (r) : 0.24 ^ r ≤ w1 (it v r) ∧ w2 (it v r) ≤ 0.4552 * w1 (it v r) := by
    induction r with
    --> ⊢ 0.24 ^ 0 ≤ w1 (it v 0) ∧ w2 (it v 0) ≤ 0.4552 * w1 (it v 0)
    | zero => simp [h1, h2]
    | succ r ih =>
      --> ih : 0.24 ^ r ≤ w1 (it v r) ∧ w2 (it v r) ≤ 0.4552 * w1 (it v r)
      --> ⊢ 0.24 ^ (r + 1) ≤ w1 (it v (r + 1)) ∧ w2 (it v (r + 1)) ≤ 0.4552 * w1 (it v (r + 1))
      have p : 0 ≤ w1 (it v r) := le_trans (by positivity) ih.1
      have a := ((hv.it r).odd hn (by rw [abs_of_nonneg p]; linarith) ih.2).2
      --> a : w2 (it v r ᵥ* PP n) ≤ 617e-4 * |w1 (it v r)| + 664e-4 * (0.4552 * w1 (it v r))
      have b := neg_le_of_abs_le (((hv.it r).sub hv (w1 (it v r))).odd (w := w1 (it v r)) hn (by simp [h1]; /-> ⊢ 0 ≤ 2.197 * w1 (it v r) -/ linarith)
        (by grw [w2_sub, h2, abs_of_nonneg p]; linarith)).1
      --> b : -(0.3366 * |w1 (it v r - w1 (it v r) • v)| + 337e-4 * w1 (it v r)) ≤ w1 ((it v r - w1 (it v r) • v) ᵥ* PP n)
      simp [h1, sub_vecMul, smul_vecMul, abs_of_nonneg p] at a b
      --> a : w2 (it v r ᵥ* PP n) ≤ 617e-4 * w1 (it v r) + 664e-4 * (0.4552 * w1 (it v r))
      --> b : w1 (it v r) * w1 (v ᵥ* PP n) ≤ w1 (it v r ᵥ* PP n) + 337e-4 * w1 (it v r)
      rw [it_succ, pow_succ]; /-> ⊢ 0.24 ^ r * 0.24 ≤ w1 (it v r ᵥ* PP n) ∧ w2 (it v r ᵥ* PP n) ≤ 0.4552 * w1 (it v r ᵥ* PP n) -/ constructor <;> linarith [mul_le_mul_of_nonneg_left h0 p]
  obtain ⟨x, hx, ex⟩ : ∃ x ≥ 0.21, HasEig n true x := by
    by_contra! c
    --> c : ∀ x ≥ 0.21, ¬HasEig n true x  ⊢ False
    obtain ⟨x, u, s1, -, s2, -⟩ := spec (perT n).symm
    --> x : Cf n → ℝ;  u : Cf n → Cf n → ℝ;  s1 : ∀ (i : Cf n), TT n *ᵥ u i = x i • u i
    --> s2 : ∀ (M : ℕ) (f g : Cf n → ℝ), f ⬝ᵥ TT n ^ M *ᵥ g = ∑ i, x i ^ M * (u i ⬝ᵥ f * u i ⬝ᵥ g)
    have l0 := (perT n).lpos
    --> l0 : 0 < L0 n
    refine absurd (le_of_pow_le (b := 0.21) (by norm_num) (∑ i, |u i ⬝ᵥ (v / Phi n) * u i ⬝ᵥ (Phi n * chi {0})|) 0 0
      fun r _ => (k r).1.trans ?_) (by norm_num)
    --> r : ℕ;  x✝ : r ≥ 0
    --> ⊢ w1 (it v r) ≤ (∑ i, |u i ⬝ᵥ (v / Phi n) * u i ⬝ᵥ (Phi n * chi {0})|) * ↑r ^ 0 * 0.21 ^ r
    calc _ = (v / Phi n) ⬝ᵥ TT n ^ r *ᵥ (Phi n * chi {0}) / L0 n ^ r := by
          rw [(perT n).conj, w1, it, ← dotProduct_mulVec, dotProduct, dotProduct, sum_div]
          --> ⊢ ∑ i, v i * (PP n ^ r *ᵥ chi {0}) i = ∑ i, (v / Phi n) i * (L0 n ^ r • (Phi n * Pm (TT n) (L0 n) (Phi n) ^ r *ᵥ chi {0})) i / L0 n ^ r
          congr 1 with a; have := (perT n).pos a; dsimp; /-> a : Cf n;  this : 0 < Phi n a  ⊢ v a * (PP n ^ r *ᵥ chi {0}) a = v a / Phi n a * (L0 n ^ r * (Phi n a * (Pm (TT n) (L0 n) (Phi n) ^ r *ᵥ chi {0}) a)) / L0 n ^ r -/ field_simp
      _ ≤ _ := by
        rw [s2, sum_div, pow_zero, mul_one, sum_mul]; gcongr 1 with i
        --> i : Cf n;  a✝ : i ∈ univ
        --> ⊢ x i ^ r * (u i ⬝ᵥ (v / Phi n) * u i ⬝ᵥ (Phi n * chi {0})) / L0 n ^ r ≤ … * 0.21 ^ r
        by_cases z : u i ⬝ᵥ (v / Phi n) = 0
        --> z : u i ⬝ᵥ (v / Phi n) = 0
        · simp [z]
        --> z : ¬u i ⬝ᵥ (v / Phi n) = 0
        have := TT_psd (s1 i) fun h => by simp [h] at z
        --> this : 0 ≤ x i
        have := not_le.1 fun h => c _ h (hasEig (fun g _ _ => by simp [hv g, Phi_act, mul_div_assoc]) (s1 i) z)
        --> this : x i / L0 n < 0.21
        grw [← this.le, ← le_abs_self]; apply le_of_eq; /-> ⊢ … = … * (x i / L0 n) ^ r -/ ring
  refine ⟨x, ?_, ex⟩
  --> ⊢ x ≥ 0.3109
  have a := le_of_abs_le (ex.recur hn hx 0.44 (by linarith) hv h1 h2 11)
  --> a : w1 (it v (11 + 1)) - x * w1 (it v 11) ≤ 337e-4 * (0.4552 + 0.44) * (664e-4 + 337e-4 * 0.44) ^ 11
  obtain ⟨b, c⟩ := h 11 le_rfl
  --> b : |w1 (it v (11 + 1)) - l * w1 (it v 11)| ≤ 3e-2 * 764e-4 ^ 11 + 1e-12
  --> c : 0.8 * 0.3 ^ 11 ≤ w1 (it v 11)
  nlinarith only [a, neg_le_of_abs_le b, c, hl]

theorem HasEig.var (h : HasEig n true l) (hl : 0.3109 ≤ l) (r : ℕ) :
    (l ^ r) ^ 2 ≤ 80 * n ^ 4 * (Phi n * Phi n) ⬝ᵥ (chi {0} * prof n (r + r)) := by
  let M (a) := ∑ g, prof n r (act (-g) false a)
  have n0 := NeZero.ne n
  --> n0 : n ≠ 0
  have k (a : Cf n) : (l ^ r) ^ 2 ≤ 2 * M a ^ 2 + 2 * M (update a 0 (!a 0)) ^ 2 := by
    let v : Cf n → ℝ := symz true ((n ^ 2 * sp (a 0)) • (Pi.single a 1 - Pi.single (update a 0 (!a 0)) 1))
    have e (r) : w1 (it v r) = sp (a 0) * (∑ g, (prof n r (act (-g) false a) - prof n r (act (-g) false (update a 0 (!a 0))))) / 2 := by
      simp [v, w1_symz, ← mul_sum]; /-> ⊢ ↑n ^ 2 * sp (a 0) * (∑ x, prof n r ((act (-x) false) a) - ∑ x, prof n r ((act (-x) false) (update a 0 !a 0))) / (2 * ↑n ^ 2) = sp (a 0) * (∑ x, prof n r ((act (-x) false) a) - ∑ x, prof n r ((act (-x) false) (update a 0 !a 0))) / 2 -/ field_simp
    have h1 : w1 (it v 0) = 1 := by rw [e, Fintype.sum_eq_single 0] <;> simp +contextual [prof, chi, act_apply, mul_add]
    have h2 : w2 v ≤ 1.42 := (w2_le (by norm_num)).2 fun A _ => by
      --> A : Finset (Tor n);  x✝ : 2 ≤ #A  ⊢ |v ⬝ᵥ chi A| ≤ 1.3 ^ #A * 1.42
      grw [symz_chi, sum_le_sum (g := fun g => if g ∈ A then (2 * n ^ 2 : ℝ) else 0) fun g _ => ?_]
      --> ⊢ (∑ i, if i ∈ A then 2 * ↑n ^ 2 else 0) / (2 * ↑n ^ 2) ≤ 1.3 ^ #A * 1.42
      · simp [n0]
        --> ⊢ ↑(#A) ≤ 1.3 ^ #A * 1.42
        induction #A with
        --> ⊢ ↑0 ≤ 1.3 ^ 0 * 1.42
        | zero => norm_num
        | succ k ih =>
          --> k : ℕ;  ih : ↑k ≤ 1.3 ^ k * 1.42  ⊢ ↑(k + 1) ≤ 1.3 ^ (k + 1) * 1.42
          obtain h | h := lt_or_ge k 4
          --> h : k < 4
          · interval_cases k <;> norm_num
          --> h : 4 ≤ k
          · rw [pow_succ]; push_cast; /-> ⊢ ↑k + 1 ≤ 1.3 ^ k * 1.3 * 1.42 -/ linarith [show (4 : ℝ) ≤ k from mod_cast h]
      --> g : Tor n;  x✝ : g ∈ univ
      --> ⊢ |∑ a_1, ((↑n ^ 2 * sp (a 0)) • (Pi.single a 1 - Pi.single (update a 0 !a 0) 1)) a_1 * ∏ x ∈ A, sp (a_1 (-g + x))| ≤ if g ∈ A then 2 * ↑n ^ 2 else 0
      rw [← dotProduct.eq_def, smul_dotProduct]; split_ifs with h
      --> h : g ∈ A  ⊢ |(↑n ^ 2 * sp (a 0)) • (… ⬝ᵥ fun a => ∏ x ∈ A, sp (a (-g + x)))| ≤ 2 * ↑n ^ 2
      · simp; grw [abs_sub]; simp [abs_prod]; /-> ⊢ ↑n ^ 2 * (1 + 1) ≤ 2 * ↑n ^ 2 -/ linarith
      --> h : g ∉ A  ⊢ |(↑n ^ 2 * sp (a 0)) • (… ⬝ᵥ fun a => ∏ x ∈ A, sp (a (-g + x)))| ≤ 0
      · simp [n0, -abs_mul]; /-> ⊢ sp (a 0) = 0 ∨ ∏ x ∈ A, sp (a (-g + x)) - ∏ x ∈ A, sp (update a 0 (!a 0) (-g + x)) = 0 -/ exact .inr (sub_eq_zero.2 (prod_congr rfl fun x hx => by rw [update_of_ne (by clear * - h hx; /-> x : Tor n;  hx : x ∈ A  ⊢ -g + x ≠ 0 -/ grind)]))
    have := neg_le_of_abs_le (geo_rec (u := fun r => w1 (it v r)) (κ := 0.5) h1 (h.recur hn (by linarith) 0.3 (by linarith) (sy_symz _ _)
      (by simpa using h1) h2) (by norm_num) (by linarith) (by norm_num) (by linarith) r)
    --> this : -(0.5 * l ^ r) ≤ w1 (it v r) - l ^ r
    rw [e, sum_sub_distrib] at this
    --> this : -(0.5 * l ^ r) ≤ sp (a 0) * (∑ x, prof n r ((act (-x) false) a) - ∑ x, prof n r ((act (-x) false) (update a 0 !a 0))) / 2 - l ^ r
    grw [show l ^ r ≤ sp (a 0) * (M a - M (update a 0 (!a 0))) by linarith, mul_pow, sq, sp_mul_self]
    --> ⊢ 1 * (M a - M (update a 0 !a 0)) ^ 2 ≤ 2 * M a ^ 2 + 2 * M (update a 0 !a 0) ^ 2
    linarith [sq_nonneg (M a + M (update a 0 (!a 0)))]
  have p := (perT n).pos
  --> p : ∀ (a : Cf n), 0 < Phi n a
  rw [prof, pow_add, ← mulVec_mulVec, (perT n).adj]
  --> ⊢ (l ^ r) ^ 2 ≤ 80 * ↑n ^ 4 * (Phi n * Phi n) ⬝ᵥ (Pm (TT n) (L0 n) (Phi n) ^ r *ᵥ chi {0} * PP n ^ r *ᵥ chi {0})
  calc _ = ∑ a, Phi n a * Phi n a * (l ^ r) ^ 2 := by rw [← sum_mul, ← dotProduct.eq_def, (perT n).norm, one_mul]
    _ ≤ ∑ a, (2 * (Phi n a * M a) ^ 2 + 18 * (Phi n (update a 0 (!a 0)) * M (update a 0 (!a 0))) ^ 2) := sum_le_sum fun a _ => by
      --> a : Cf n;  x✝ : a ∈ univ
      --> ⊢ Phi n a * Phi n a * (l ^ r) ^ 2 ≤ 2 * (Phi n a * M a) ^ 2 + 18 * (Phi n (update a 0 !a 0) * M (update a 0 !a 0)) ^ 2
      have := p a; have := p (update a 0 (!a 0))
      --> this✝ : 0 < Phi n a;  this : 0 < Phi n (update a 0 !a 0)
      have : Phi n a ^ 2 ≤ (3 * Phi n (update a 0 (!a 0))) ^ 2 := by grw [Phi_flip a (!a 0), exp_one_lt_three.le]
      grw [k a]; /-> ⊢ Phi n a * Phi n a * (2 * M a ^ 2 + 2 * M (update a 0 !a 0) ^ 2) ≤ … -/ linarith [mul_le_mul_of_nonneg_right this (sq_nonneg (M (update a 0 (!a 0))))]
    _ = 20 * ∑ a, Phi n a ^ 2 * M a ^ 2 := by
      rw [sum_add_distrib, (Involutive.bijective (f := fun a : Cf n => update a 0 (!a 0)) fun _ => by simp).sum_comp
        fun a => 18 * (Phi n a * M a) ^ 2, ← sum_add_distrib, mul_sum]; congr! 1; /-> x✝ : Cf n;  a✝ : x✝ ∈ univ  ⊢ 2 * (Phi n x✝ * M x✝) ^ 2 + 18 * (Phi n x✝ * M x✝) ^ 2 = 20 * (Phi n x✝ ^ 2 * M x✝ ^ 2) -/ ring
    _ ≤ 20 * ∑ a, Phi n a ^ 2 * (#(univ : Finset (Tor n)) * ∑ g, prof n r (act (-g) false a) ^ 2) := by gcongr; /-> a : Cf n;  a✝ : a ∈ univ  ⊢ M a ^ 2 ≤ ↑(#univ) * ∑ g, prof n r ((act (-g) false) a) ^ 2 -/ exact sq_sum_le_card_mul_sum_sq
    _ = 40 * n ^ 2 * ∑ g, ∑ a, (Phi n * Phi n * (prof n r * prof n r)) (act (-g) false a) := by simp [card_Tor, Phi_act]; /-> ⊢ 20 * ∑ x, Phi n x ^ 2 * (2 * ↑n ^ 2 * ∑ g, prof n r ((act (-g) false) x) ^ 2) = 40 * ↑n ^ 2 * ∑ x, ∑ x_1, Phi n x_1 * Phi n x_1 * (prof n r ((act (-x) false) x_1) * prof n r ((act (-x) false) x_1)) -/ sumring
    _ = _ := by simp only [Equiv.sum_comp]; simp [card_Tor, dotProduct, prof]; /-> ⊢ 40 * ↑n ^ 2 * (2 * ↑n ^ 2 * ∑ i, Phi n i * Phi n i * ((PP n ^ r *ᵥ chi {0}) i * (PP n ^ r *ᵥ chi {0}) i)) = 80 * ↑n ^ 4 * ∑ x, Phi n x * Phi n x * ((Pm (TT n) (L0 n) (Phi n) ^ r *ᵥ chi {0}) x * (PP n ^ r *ᵥ chi {0}) x) -/ ring

end Is
end
end

section -- I.Box

/-! From tubes to the boxes of the problem. -/
open Finset Real Function Matrix
noncomputable section
namespace Is
set_option maxHeartbeats 300000
open Problem (Site boxCorrelation correlation)
variable {n : ℕ} [NeZero n] {s r ρ : ℕ} {b l : ℝ}
lemma mem_box {p : Site} : p ∈ Problem.box ρ ↔ Small ρ (p 0) (p 1) (p 2) := by simp [Problem.box, Small, Fin.forall_fin_succ]; /-> ⊢ (-↑ρ ≤ p 0 ∧ p 0 ≤ ↑ρ) ∧ (-↑ρ ≤ p 1 ∧ p 1 ≤ ↑ρ) ∧ -↑ρ ≤ p 2 ∧ p 2 ≤ ↑ρ ↔ (p 0).natAbs ≤ ρ ∧ (p 1).natAbs ≤ ρ ∧ (p 2).natAbs ≤ ρ -/ omega
def emb (s : ℕ) (p : Site) : Vx n := pr (s + p 0) (p 1) (p 2)
def UB (s ρ : ℕ) : Finset (Vx n) := (Problem.box ρ).image (emb s)
def two (s r : ℕ) (τ : Vx n → Bool) := sp (τ (s, 0)) * sp (τ (s + r, 0))
lemma emb_add (p i) : (emb s (p + Pi.single i 1) : Vx n) = emb s p + gen i := by fin_cases i <;> simp [emb, pr, gen] <;> module
lemma box_nb {p : Site} (h : p ∈ Problem.box ρ) (i) : p + Pi.single i 1 ∈ Problem.box (ρ + 1) ∧ p - Pi.single i 1 ∈ Problem.box (ρ + 1) := by
  fin_cases i <;> simp [mem_box, Small] at h ⊢ <;> omega
lemma box_mono (h : r ≤ ρ) : Problem.box r ⊆ Problem.box ρ := fun _ => by grind [mem_box, Small]
lemma axis_mem (h : r ≤ ρ) : Pi.single 0 (r : ℤ) ∈ Problem.box ρ := by simpa [mem_box, Small]
lemma axis_UB (s) (h : r ≤ ρ) : ((s + r, 0) : Vx n) ∈ UB (s : ℕ) ρ := mem_image.2 ⟨_, axis_mem h, by simp [emb, pr]⟩
lemma UB_rows {H} (h : ρ < s) (k : s + ρ ≤ H) : UB (n := n) s ρ ⊆ rows H := image_subset_iff.2 (by simp [mem_box, Small, emb, pr]; /-> ⊢ ∀ (x : Site), (x 0).natAbs ≤ ρ → (x 1).natAbs ≤ ρ → (x 2).natAbs ≤ ρ → 0 < ↑s + x 0 ∧ ↑s + x 0 ≤ ↑H -/ omega)
lemma rows_slab {H} : rows H ⊆ slab (n := n) H := by grind

theorem box_eq (hn : 2 * ρ + 1 < n) (hr : r ≤ ρ) (s σ) :
    boxCorrelation ρ (Pi.single 0 (r : ℤ)) = av (cfgs (UB s ρ) σ) (Ham (n := n) (EU (UB s ρ))) (two s r) := by
  have inj {p S} (hp : p ∈ Problem.box (ρ + 1)) (hS : S ⊆ Problem.box ρ) : (emb s p : Vx n) ∈ S.image (emb s) ↔ p ∈ S := by
    refine ⟨fun h => ?_, mem_image_of_mem _⟩
    --> h : emb s p ∈ image (emb s) S  ⊢ p ∈ S
    obtain ⟨q, h, e⟩ := mem_image.1 h
    --> q : Site;  h : q ∈ S;  e : emb s q = emb s p
    obtain ⟨_, _, _⟩ := mem_box.1 hp; obtain ⟨_, _, _⟩ := mem_box.1 (hS h)
    --> left✝³ : (p 0).natAbs ≤ ρ + 1;  left✝² : (p 1).natAbs ≤ ρ + 1;  right✝¹ : (p 2).natAbs ≤ ρ + 1
    --> left✝¹ : (q 0).natAbs ≤ ρ;  left✝ : (q 1).natAbs ≤ ρ;  right✝ : (q 2).natAbs ≤ ρ
    have := pr_inj e (by grind) (by grind)
    --> this : ↑s + q 0 = ↑s + p 0 ∧ q 1 = p 1 ∧ q 2 = p 2
    rwa [← show q = p by simpa [funext_iff, Fin.forall_fin_succ]]
  have up := box_mono ρ.le_succ
  --> up : Problem.box ρ ⊆ Problem.box ρ.succ
  let f (τ : Vx n → Bool) := {p ∈ Problem.box ρ | τ (emb s p)}
  have e (F : _ → ℝ) : ∑ τ ∈ cfgs (UB s ρ) σ, F (f τ) = ∑ S ∈ (Problem.box ρ).powerset, F S := by
    refine sum_nbij' f (fun S x => if x ∈ UB s ρ then x ∈ S.image (emb s) else σ x) (by simp [f]) (by simp +contextual)
      (fun _ _ => by ext; simp only [f, UB] at *; grind) (fun S h => ?_) (by simp)
    --> S : Finset Site;  h : S ∈ (Problem.box ρ).powerset
    --> ⊢ (f fun x => if x ∈ UB s ρ then decide (x ∈ image (emb s) S) else σ x) = S
    rw [mem_powerset] at h
    --> h : S ⊆ Problem.box ρ
    ext p; by_cases k : p ∈ Problem.box ρ
    --> p : Site;  k : p ∈ Problem.box ρ
    --> ⊢ (p ∈ f fun x => if x ∈ UB s ρ then decide (x ∈ image (emb s) S) else σ x) ↔ p ∈ S
    · simp [f, UB, inj (up k) h, inj (up k) le_rfl, k, -mem_image]
    --> p : Site;  k : p ∉ Problem.box ρ
    --> ⊢ (p ∈ f fun x => if x ∈ UB s ρ then decide (x ∈ image (emb s) S) else σ x) ↔ p ∈ S
    · simp [f, k, mt (@h p) k]
  have k (τ p) : Problem.spin ρ (f τ) p = if p ∈ Problem.box ρ then sp (τ (emb s p)) else 0 := by simp +contextual [Problem.spin, f, sp]
  have w (τ) : Problem.weight ρ (f τ) = exp (Ham (EU (UB s ρ)) τ) := by
    rw [Problem.weight, Ham, ← mul_sum, EU, sum_filter, sum_product, UB,
      sum_image fun p hp q hq e => by simpa [e] using inj (up hp) (singleton_subset_iff.2 hq)]
    --> ⊢ rexp (3 / 20 * ∑ x ∈ Problem.box ρ, ∑ i, Problem.spin ρ (f τ) x * Problem.spin ρ (f τ) (x + Pi.single i 1)) = rexp (3 / 20 * ∑ x ∈ Problem.box ρ, ∑ y, if (emb s x, y).1 + gen (emb s x, y).2 ∈ image (emb s) (Problem.box ρ) then ew (emb s x, y) τ else 0)
    congr! 4 with p hp i
    --> p : Site;  hp : p ∈ Problem.box ρ;  i : Fin 3;  a✝ : i ∈ univ
    --> ⊢ Problem.spin ρ (f τ) p * Problem.spin ρ (f τ) (p + Pi.single i 1) = if (emb s p, i).1 + gen (emb s p, i).2 ∈ image (emb s) (Problem.box ρ) then ew (emb s p, i) τ else 0
    simp only [ew, ← emb_add, inj (box_nb hp i).1 le_rfl, k, hp, if_true, mul_ite, mul_zero]
  have z : 0 ∈ Problem.box ρ := by simpa using axis_mem ρ.zero_le
  simp [boxCorrelation, ← e, w, k, z, axis_mem hr, emb, pr, av, Zs, two, mul_comm]

lemma box_pos (r : ℕ) : 0 < boxCorrelation r (Pi.single 0 (r : ℤ)) := by
  rw [box_eq (Nat.lt_add_one _) le_rfl 0 plus]
  --> ⊢ 0 < av (cfgs (UB 0 r) plus) (Ham (EU (UB 0 r))) (two 0 r)
  suffices ∀ k ≤ r, 0 < av (cfgs (UB 0 r) plus) (Ham (EU (UB 0 r))) (two (n := 2 * r + 1 + 1) 0 k) from this r le_rfl
  intro k hk
  --> k : ℕ;  hk : k ≤ r
  induction k with
  --> hk : 0 ≤ r  ⊢ 0 < av (cfgs (UB 0 r) plus) (Ham (EU (UB 0 r))) (two 0 0)
  | zero => unfold two; /-> ⊢ 0 < av (cfgs (UB 0 r) plus) (Ham (EU (UB 0 r))) fun τ => sp (τ (↑0, 0)) * sp (τ (↑0 + ↑0, 0)) -/ simp [av_const]
  | succ k ih =>
    --> ih : k ≤ r → 0 < av (cfgs (UB 0 r) plus) (Ham (EU (UB 0 r))) (two 0 k);  hk : k + 1 ≤ r
    --> ⊢ 0 < av (cfgs (UB 0 r) plus) (Ham (EU (UB 0 r))) (two 0 (k + 1))
    refine (mul_pos (ih (by omega)) (gks_pos _ _ (e := ((k, 0), 0)) ?_)).trans_le
      ((gks2 _ _ (.mul (.spin _) (.spin _)) (fer_ew _)).trans_eq (av_congr fun τ _ => ?_))
    --> ⊢ ((↑k, 0), 0) ∈ EU (UB 0 r)
    · simpa [gen] using And.intro (axis_UB 0 (Nat.le_of_lt hk)) (axis_UB 0 hk)
    --> τ : Vx (2 * r + 1 + 1) → Bool;  x✝ : τ ∈ cfgs (UB 0 r) plus
    --> ⊢ sp (τ (↑0, 0)) * sp (τ (↑0 + ↑k, 0)) * ew ((↑k, 0), 0) τ = two 0 (k + 1) τ
    · simp [two, ew, gen]; /-> ⊢ sp (τ (0, 0)) * sp (τ (↑k, 0)) * (sp (τ (↑k, 0)) * sp (τ (↑k + 1, 0))) = sp (τ (0, 0)) * sp (τ (↑k + 1, 0)) -/ cases τ (k, 0) <;> simp

theorem box_upper (hn : 2 * ρ + 11 < n) (h : HasEig n true l) (hl : 0.3109 ≤ l) : boxCorrelation ρ (Pi.single 0 (r : ℤ)) ≤ l ^ r := by
  obtain hr | hr := lt_or_ge ρ r
  --> hr : ρ < r
  · simp [boxCorrelation, Problem.spin, mem_box, Small, hr.not_ge]; /-> ⊢ 0 ≤ l ^ r -/ positivity
  --> hr : r ≤ ρ
  have e (s) := box_eq (n := n) (by omega) hr s plus
  --> e : ∀ (s : ℕ), boxCorrelation ρ (Pi.single 0 ↑r) = av (cfgs (UB s ρ) plus) (Ham (EU (UB s ρ))) (two s r)
  generalize boxCorrelation _ _ = G at *
  --> G : ℝ;  e : ∀ (s : ℕ), G = av (cfgs (UB s ρ) plus) (Ham (EU (UB s ρ))) (two s r)  ⊢ G ≤ l ^ r
  have g0 : 0 ≤ G := e 0 ▸ gks1 _ _ (.mul (.spin _) (.spin _))
  have k (s) (hs : ρ < s) : G * prof n s plus ≤ prof n (s + r) plus := by
    have t (s) := tav_lim (n := n) plus 0 s 1 (chi {0})
    --> t : ∀ (s : ℕ), Filter.Tendsto (fun H => tav H plus 0 s 1 (chi {0})) Filter.atTop (nhds ((PP n ^ 0 *ᵥ (1 * PP n ^ s *ᵥ chi {0})) plus))
    simp [tav, FF, chi, lay] at t
    --> t : ∀ (s : ℕ), Filter.Tendsto (fun H => av (cfgs (rows H) fun x => plus x.2) (Ham (EU (slab H))) fun τ => sp (τ (↑s, 0))) Filter.atTop (nhds ((PP n ^ s *ᵥ chi {0}) plus))
    refine le_of_tendsto_of_tendsto ((t s).const_mul G) (t _) (Filter.eventually_atTop.2 ⟨s + ρ, fun H hH => ?_⟩)
    --> H : ℕ;  hH : s + ρ ≤ H
    --> ⊢ (fun x => G * av (cfgs (rows x) fun x => plus x.2) (Ham (EU (slab x))) fun τ => sp (τ (↑s, 0))) H ≤ (fun H => av (cfgs (rows H) fun x => plus x.2) (Ham (EU (slab H))) fun τ => sp (τ (↑(s + r), 0))) H
    have u := UB_rows (n := n) hs hH
    --> u : UB s ρ ⊆ rows H
    have a := av_factor u (G := 0) (H := Ham (EU (UB s ρ))) (f := two s r) (σ := plus) (by simp) fun τ υ h => by
      --> τ υ : Vx n → Bool;  h : υ ∈ cfgs (rows H \ UB s ρ) τ
      --> ⊢ Ham (EU (UB s ρ)) υ = Ham (EU (UB s ρ)) τ ∧ two s r υ = two s r τ
      replace h (x) (hx : x ∈ UB s ρ) := mem_cfgs.1 h x (by simp [hx])
      --> h : ∀ x ∈ UB s ρ, υ x = τ x
      exact ⟨sum_congr rfl (by simp +contextual [ew, h]), by rw [two, two, h _ (axis_UB s hr), h (s, 0) (axis_UB s ρ.zero_le)]⟩
    --> a : av (cfgs (rows H) plus) (fun τ => 0 τ + Ham (EU (UB s ρ)) τ) (two s r) = av (cfgs (UB s ρ) plus) (Ham (EU (UB s ρ))) (two s r)
    simp only [Pi.zero_apply, zero_add, ← e] at a
    --> a : av (cfgs (rows H) plus) (fun τ => Ham (EU (UB s ρ)) τ) (two s r) = G
    have f : Fer (two (n := n) s r) := .mul (.spin _) (.spin _)
    refine (mul_le_mul_of_nonneg_right (a ▸ gks_mono _ f fun _ => by clear * - u; grind) (gks1 _ _ (.spin _))).trans
      ((gks2 _ _ f (.spin _)).trans_eq (av_congr fun τ _ => by simp [two, mul_right_comm]))
  have p (s) := abs_le.1 (h.profile (by omega) hl s).2
  --> p : ∀ (s : ℕ), -(0.11 * l ^ s) ≤ prof n s plus - l ^ s ∧ prof n s plus - l ^ s ≤ 0.11 * l ^ s
  refine le_of_pow_le (by positivity) 2 0 0 fun M _ => ?_
  --> M : ℕ;  x✝ : M ≥ 0  ⊢ G ^ M ≤ 2 * ↑M ^ 0 * (l ^ r) ^ M
  have : G ^ M * (0.89 * l ^ (ρ + 1)) ≤ prof n (ρ + 1 + r * M) plus := by
    induction M with
    --> x✝ : 0 ≥ 0  ⊢ G ^ 0 * (0.89 * l ^ (ρ + 1)) ≤ prof n (ρ + 1 + r * 0) plus
    | zero => simp; /-> ⊢ 0.89 * l ^ (ρ + 1) ≤ prof n (ρ + 1) plus -/ linarith [p (ρ + 1)]
    --> ih : M ≥ 0 → G ^ M * (0.89 * l ^ (ρ + 1)) ≤ prof n (ρ + 1 + r * M) plus;  x✝ : M + 1 ≥ 0
    --> ⊢ G ^ (M + 1) * (0.89 * l ^ (ρ + 1)) ≤ prof n (ρ + 1 + r * (M + 1)) plus
    | succ M ih => grw [mul_add_one, ← add_assoc, ← k _ (by omega), ← ih M.zero_le, pow_succ]; /-> ⊢ G ^ M * G * (0.89 * l ^ (ρ + 1)) ≤ G * (G ^ M * (0.89 * l ^ (ρ + 1))) -/ linarith
  have a := (p (ρ + 1 + r * M)).2
  --> a : prof n (ρ + 1 + r * M) plus - l ^ (ρ + 1 + r * M) ≤ 0.11 * l ^ (ρ + 1 + r * M)
  rw [pow_add, pow_mul] at a
  --> a : prof n (ρ + 1 + r * M) plus - l ^ (ρ + 1) * (l ^ r) ^ M ≤ 0.11 * (l ^ (ρ + 1) * (l ^ r) ^ M)
  apply le_of_mul_le_mul_left _ (show 0 < l ^ (ρ + 1) by positivity)
  --> ⊢ l ^ (ρ + 1) * G ^ M ≤ l ^ (ρ + 1) * (2 * ↑M ^ 0 * (l ^ r) ^ M)
  linarith [show 0 < l ^ (ρ + 1) * (l ^ r) ^ M by positivity]

theorem box_lower (R) (hn : 2 * (r + R) + 1 < n) :
    (Phi n * Phi n) ⬝ᵥ (chi {0} * prof n r) ≤ boxCorrelation (r + R) (Pi.single 0 (r : ℤ)) + 76 * n ^ 3 * 0.8 ^ R := by
  obtain ⟨s, hs⟩ := exists_gt (r + R)
  --> s : ℕ;  hs : r + R < s
  rw [← (perT n).stat s, ← one_mul (_ + _ * _), ← (perT n).norm, dotProduct, dotProduct, sum_mul]
  --> ⊢ ∑ i, (Phi n * Phi n) i * (Pm (TT n) (L0 n) (Phi n) ^ s *ᵥ (chi {0} * prof n r)) i ≤ ∑ i, Phi n i * Phi n i * (… + 76 * ↑n ^ 3 * 0.8 ^ R)
  refine sum_le_sum fun a _ => mul_le_mul_of_nonneg_left (le_of_tendsto (tav_lim a s r _ _)
    (Filter.eventually_atTop.2 ⟨s + (r + R), fun H hH => ?_⟩)) (mul_self_nonneg _)
  --> a : Cf n;  x✝ : a ∈ univ;  H : ℕ;  hH : s + (r + R) ≤ H
  --> ⊢ tav H a s r (chi {0}) (chi {0}) ≤ boxCorrelation (r + R) (Pi.single 0 ↑r) + 76 * ↑n ^ 3 * 0.8 ^ R
  have u := UB_rows (n := n) hs hH
  --> u : UB s (r + R) ⊆ rows H
  have := neg_le_of_abs_le (locality (n := n) (fun k => UB s (r + k)) (slab H) (rows H) R (a ·.2) (two s r)
    (fun _ _ _ => image_subset_image (box_mono (by omega))) (u.trans rows_slab)
    ⟨fun _ _ h => by rw [two, two, h _ (axis_UB (r := r) s le_rfl), h (s, 0) (axis_UB s r.zero_le)], by simp [two]⟩ fun k e _ h => by
      --> k : ℕ;  e : Ed n;  x✝ : e ∈ EU (slab H);  h : e.1 ∈ UB s (r + k) ∨ e.1 + gen e.2 ∈ UB s (r + k)
      --> ⊢ e ∈ EU (UB s (r + (k + 1)))
      obtain h | h := h <;> obtain ⟨p, hp, q⟩ := mem_image.1 h <;> replace h := image_subset_image (box_mono (Nat.le_succ _)) h
      --> p : Site;  hp : p ∈ Problem.box (r + k);  q : emb s p = e.1
      --> h : e.1 ∈ image (emb s) (Problem.box (r + k).succ)
      · exact mem_EU.2 ⟨h, mem_image.2 ⟨_, (box_nb hp e.2).1, by rw [emb_add, q]⟩⟩
      --> p : Site;  hp : p ∈ Problem.box (r + k);  q : emb s p = e.1 + gen e.2
      --> h : e.1 + gen e.2 ∈ image (emb s) (Problem.box (r + k).succ)
      · exact mem_EU.2 ⟨mem_image.2 ⟨_, (box_nb hp e.2).2, add_right_cancel (b := gen e.2) (by simpa [← emb_add])⟩, h⟩)
  --> this : -(76 * ↑(#(UB s (r + R))) * 0.8 ^ R) ≤ av (cfgs (rows H ∩ UB s (r + R)) fun x => a x.2) (Ham (EU (UB s (r + R)))) (two s r) - av (cfgs (rows H) fun x => a x.2) (Ham (EU (slab H))) (two s r)
  have c : #(UB (n := n) s (r + R)) ≤ n ^ 3 := card_image_le.trans (by rw [Problem.box, Fintype.card_piFinset_const, Int.card_Icc]; gcongr; /-> ⊢ (↑(r + R) + 1 - -↑(r + R)).toNat ≤ n -/ omega)
  grw [inter_eq_right.2 u, ← box_eq hn (by omega), c] at this
  --> this : -(76 * ↑(n ^ 3) * 0.8 ^ R) ≤ boxCorrelation (r + R) (Pi.single 0 ↑r) - …
  simp [tav, FF, chi, lay] at this ⊢; /-> this : … ≤ boxCorrelation (r + R) (Pi.single 0 ↑r) + 76 * ↑n ^ 3 * 0.8 ^ R  ⊢ (av (cfgs (rows H) fun x => a x.2) (Ham (EU (slab H))) fun τ => sp (τ (↑s, 0)) * sp (τ (↑s + ↑r, 0))) ≤ … -/ exact this

lemma box_le_corr : boxCorrelation ρ (Pi.single 0 (r : ℤ)) ≤ correlation r := by
  refine le_ciSup (f := fun ρ => boxCorrelation ρ _) ⟨1, Set.forall_mem_range.2 fun ρ => ?_⟩ ρ
  --> ⊢ boxCorrelation ρ (Pi.single 0 ↑r) ≤ 1
  refine div_le_one_of_le₀ (sum_le_sum fun S _ => mul_le_of_le_one_left (exp_pos _).le ?_) (sum_nonneg fun _ _ => (exp_pos _).le)
  --> S : Finset Site;  x✝ : S ∈ (Problem.box ρ).powerset
  --> ⊢ Problem.spin ρ S 0 * Problem.spin ρ S (Pi.single 0 ↑r) ≤ 1
  unfold Problem.spin; /-> ⊢ ((if 0 ∈ Problem.box ρ then if 0 ∈ S then -1 else 1 else 0) * if Pi.single 0 ↑r ∈ Problem.box ρ then if Pi.single 0 ↑r ∈ S then -1 else 1 else 0) ≤ 1 -/ split_ifs <;> simp
lemma corr_pos : 0 < correlation r := (box_pos r).trans_le box_le_corr

def Far (N) (p : ℝ → Prop) := ∀ M ≥ N, ∃ (m : ℕ) (_ : NeZero m), M ≤ m ∧ m ≤ 2 * M ∧ ∃ x ≥ 0.3109, HasEig m true x ∧ p x
theorem lower_of (N) (h : Far N (· ≤ exp (-b))) : Lower b := by
  refine le_ciInf fun r => ?_
  --> r : ℕ  ⊢ b ≤ -log (correlation (r + 1)) / (↑r + 1)
  rw [le_div_iff₀' (by positivity), le_neg, log_le_iff_le_exp corr_pos, ← mul_neg, ← Nat.cast_succ, exp_nat_mul]
  --> ⊢ correlation (r + 1) ≤ rexp (-b) ^ r.succ
  refine ciSup_le fun ρ => ?_
  --> ρ : ℕ  ⊢ boxCorrelation ρ (Pi.single 0 ↑(r + 1)) ≤ rexp (-b) ^ r.succ
  obtain ⟨m, _, _, -, x, hx, e, k⟩ := h (N + 2 * ρ + 12) (by omega)
  --> m : ℕ;  w✝ : NeZero m;  left✝ : N + 2 * ρ + 12 ≤ m;  x : ℝ;  hx : x ≥ 0.3109;  e : HasEig m true x
  --> k : x ≤ rexp (-b)
  grw [box_upper (by omega) e hx, k]

theorem upper_of (N) (h : Far N fun x => x ≤ 1 ∧ exp (-b) ≤ x) (hb : 0.3 ≤ exp (-b)) : Upper b := by
  have c1 (r) : correlation r ≤ 1 := ciSup_le fun ρ => by
    --> r ρ : ℕ  ⊢ boxCorrelation ρ (Pi.single 0 ↑r) ≤ 1
    obtain ⟨m, _, _, -, x, hx, e, k, -⟩ := h (N + 2 * ρ + 12) (by omega)
    --> m : ℕ;  w✝ : NeZero m;  left✝ : N + 2 * ρ + 12 ≤ m;  x : ℝ;  hx : x ≥ 0.3109;  e : HasEig m true x
    --> k : x ≤ 1
    grw [box_upper (by omega) e hx, k, one_pow]
  have c (r) (hr : r ≠ 0) : correlation r ≤ exp (-value) ^ r := by
    obtain ⟨r, rfl⟩ := Nat.exists_eq_succ_of_ne_zero hr
    --> hr : r.succ ≠ 0  ⊢ correlation r.succ ≤ rexp (-value) ^ r.succ
    rw [← exp_nat_mul, ← log_le_iff_le_exp corr_pos, mul_neg, le_neg, ← le_div_iff₀' (by positivity), Nat.cast_succ]
    --> ⊢ value ≤ -log (correlation r.succ) / (↑r + 1)
    exact ciInf_le ⟨0, Set.forall_mem_range.2 fun r => div_nonneg (neg_nonneg.2 (log_nonpos corr_pos.le (c1 _))) (by positivity)⟩ r
  suffices exp (-b) ^ 2 ≤ max (exp (-value)) (0.8 ^ 6) ^ 2 by
    --> this : rexp (-b) ^ 2 ≤ max (rexp (-value)) (0.8 ^ 6) ^ 2
    simpa [Upper] using (le_max_iff.1 (le_of_sq_le_sq this (by positivity))).resolve_right (by linarith)
  refine le_of_pow_le (by positivity) (80 * 77 * 62 ^ 7) 7 (N + 11) fun r hr => ?_
  --> r : ℕ;  hr : r ≥ N + 11
  --> ⊢ (rexp (-b) ^ 2) ^ r ≤ 80 * 77 * 62 ^ 7 * ↑r ^ 7 * (max (rexp (-value)) (0.8 ^ 6) ^ 2) ^ r
  have : NeZero r := ⟨by omega⟩
  obtain ⟨n, _, _, hn, x, hx, e, -, k⟩ := h (31 * r) (by omega)
  --> n : ℕ;  w✝ : NeZero n;  left✝ : 31 * r ≤ n;  hn : n ≤ 2 * (31 * r);  x : ℝ;  hx : x ≥ 0.3109
  --> e : HasEig n true x;  k : rexp (-b) ≤ x
  have m := max_le_iff.1 (le_refl (max (exp (-value)) (0.8 ^ 6)))
  --> m : rexp (-value) ≤ max (rexp (-value)) (0.8 ^ 6) ∧ 0.8 ^ 6 ≤ max (rexp (-value)) (0.8 ^ 6)
  generalize max (exp _) _ = y at *
  --> y : ℝ;  m : rexp (-value) ≤ y ∧ 0.8 ^ 6 ≤ y
  --> ⊢ (rexp (-b) ^ 2) ^ r ≤ 80 * 77 * 62 ^ 7 * ↑r ^ 7 * (y ^ 2) ^ r
  have y0 := (exp_pos _).trans_le m.1
  --> y0 : 0 < y
  grw [k, pow_right_comm, e.var (by omega) hx, box_lower (6 * (r + r)) (by omega), box_le_corr, c _ (by omega), pow_mul, m.1, m.2,
    ← two_mul, pow_mul, hn]
  --> ⊢ 80 * ↑(2 * (31 * r)) ^ 4 * ((y ^ 2) ^ r + 76 * ↑n ^ 3 * (y ^ 2) ^ r) ≤ 80 * 77 * 62 ^ 7 * ↑r ^ 7 * (y ^ 2) ^ r
  repeat grw [hn]
  --> ⊢ 80 * ↑(2 * (31 * r)) ^ 4 * ((y ^ 2) ^ r + 76 * ↑(2 * (31 * r)) ^ 3 * (y ^ 2) ^ r) ≤ …
  nth_grw 1 [le_mul_of_one_le_left (b := (y ^ 2) ^ r) (by positivity) (one_le_pow₀ (a := ((2 * (31 * r) : ℕ) : ℝ)) (n := 3) (by norm_cast; /-> ⊢ 1 ≤ 2 * (31 * r) -/ omega))]
  --> ⊢ 80 * ↑(2 * (31 * r)) ^ 4 * (↑(2 * (31 * r)) ^ 3 * (y ^ 2) ^ r + …) ≤ …
  push_cast; /-> ⊢ 80 * (2 * (31 * ↑r)) ^ 4 * ((2 * (31 * ↑r)) ^ 3 * (y ^ 2) ^ r + 76 * (2 * (31 * ↑r)) ^ 3 * (y ^ 2) ^ r) ≤ … -/ linarith

end Is
end
end

section -- I.Cover

/-! Random currents: a double cover differs from two copies only through cycles that wind. -/
open Finset Real Function Matrix
noncomputable section
namespace Is
set_option maxHeartbeats 300000
set_option autoImplicit false
variable {V V' : Type} [AddCommGroup V] [DecidableEq V] [AddCommGroup V'] [DecidableEq V'] (γ : Fin 3 → V) (Λ : Finset V) (𝓔 : Finset (V × Fin 3)) (tw : V × Fin 3 → Bool)
def eb (σ : V → Bool) (e : V × Fin 3) := σ e.1 ^^ σ (e.1 + γ e.2)
def chr {E : Type} (η : Finset E) (f : E → Bool) := ∏ e ∈ η, sp (f e)
lemma chr_xor {E} (η : Finset E) (f g) : (chr η fun e => f e ^^ g e) = chr η f * chr η g := by simp [chr, sp_xor, prod_mul_distrib]
lemma chr_pm {E} (η : Finset E) (f) : chr η f = 1 ∨ chr η f = -1 := eq_or_eq_neg_of_abs_eq (by simp [chr, abs_prod])
lemma chr_erase {η : Finset (V × Fin 3)} {e} (h : e ∈ η) (f) : chr (η.erase e) f = sp (f e) * chr η f := by simp [chr, ← mul_prod_erase _ _ h, ← mul_assoc]
def Cyc (η) := ∀ σ, chr η (eb γ σ) = 1
open Classical in
def odds := 𝓔.powerset.filter (Minimal fun η => Cyc γ η ∧ chr η tw = -1)
def Zf (x) (t : V × Fin 3 → ℝ) := ∑ σ ∈ cfgs Λ plus, sp (σ x) * exp (∑ e ∈ 𝓔, 3 / 20 * (sp (eb γ σ e) * t e))
def src (x η) := ∑ σ ∈ cfgs Λ plus, sp (σ x) * chr η (eb γ σ)
lemma sum_xr {σ} (h : σ ∈ cfgs Λ plus) (f : _ → ℝ) : ∑ τ ∈ cfgs Λ plus, f τ = ∑ τ ∈ cfgs Λ plus, f fun x => τ x ^^ σ x := …  -- left out, as it's much like another proof
lemma eb_xor (σ τ) : (eb γ fun x => σ x ^^ τ x) = fun e => eb γ σ e ^^ eb γ τ e := by ext; /-> x✝ : V × Fin 3  ⊢ eb γ (fun x => σ x ^^ τ x) x✝ = (eb γ σ x✝ ^^ eb γ τ x✝) -/ simp [eb, Bool.xor_left_comm]
lemma src_mul (x η τ) (h : τ ∈ cfgs Λ plus) : sp (τ x) * chr η (eb γ τ) * src γ Λ x η = src γ Λ x η := by
  rw [src, mul_sum]; symm; rw [sum_xr Λ h]; simp only [eb_xor, chr_xor, sp_xor]; /-> ⊢ ∑ x_1 ∈ cfgs Λ plus, sp (x_1 x) * sp (τ x) * (chr η (eb γ x_1) * chr η (eb γ τ)) = ∑ i ∈ cfgs Λ plus, sp (τ x) * chr η (eb γ τ) * (sp (i x) * chr η (eb γ i)) -/ sumring
lemma src_nn (x η) : 0 ≤ src γ Λ x η := by
  have := (mul_self_nonneg _).trans_eq ((sum_mul ..).trans (sum_congr rfl (src_mul γ Λ x η))); /-> this : 0 ≤ ∑ x_1 ∈ cfgs Λ plus, src γ Λ x η -/ simpa using this

def cur (β : ℝ) (s : Bool) : Option Bool → ℝ | none => 1 | some false => cosh β - 1 | some true => sinh β * sp s
lemma cur_nn {β} (h : 0 ≤ β) (k) : 0 ≤ cur β false k := by rcases k with _ | _ | _ <;> simp [cur, one_le_cosh, h]
def live (t : Bool) (k : Option Bool) : ℝ := if k.isSome ∧ t then 0 else 1
variable {𝓔} in
def odd (k : 𝓔 → Option Bool) := (univ.filter (k · = true)).map (.subtype _)
def wt (β x) (t : V × Fin 3 → Bool) (k : 𝓔 → Option Bool) := ∑ σ ∈ cfgs Λ plus, sp (σ x) * ∏ e : 𝓔, cur β (eb γ σ e ^^ t e) (k e)
lemma wt_eq (β x t k) : wt γ Λ 𝓔 β x t k = chr (odd k) t * ((∏ e, cur β false (k e)) * src γ Λ x (odd k)) := by
  have this (f : V × Fin 3 → Bool) : ∏ e : 𝓔, cur β (f e) (k e) = (∏ e, cur β false (k e)) * chr (odd k) f := by
    rw [chr, odd, prod_map, prod_filter, ← prod_mul_distrib]; congr! 1 with e; /-> e : ↥𝓔;  a✝ : e ∈ univ  ⊢ cur β (f ↑e) (k e) = cur β false (k e) * if k e = some true then sp (f ((Embedding.subtype fun x => x ∈ 𝓔) e)) else 1 -/ rcases k e with _ | _ | _ <;> simp [cur]
  simp only [wt, src, mul_sum]; congr! 1 with σ; rw [this fun e => eb γ σ e ^^ t e, chr_xor]; /-> σ : V → Bool;  a✝ : σ ∈ cfgs Λ plus  ⊢ sp (σ x) * ((∏ e, cur β false (k e)) * (chr (odd k) (eb γ σ) * chr (odd k) t)) = chr (odd k) t * ((∏ e, cur β false (k e)) * (sp (σ x) * chr (odd k) (eb γ σ))) -/ ring
@[simp] lemma chr_plus {E} (η : Finset E) : chr η plus = 1 := prod_const_one
lemma wt_nn {β} (h : 0 ≤ β) (x k) : 0 ≤ wt γ Λ 𝓔 β x plus k := by
  simpa [wt_eq, -univ_eq_attach] using mul_nonneg (prod_nonneg fun e _ => cur_nn h (k e)) (src_nn γ Λ x _)
lemma sum_wt (β x t) (u : V × Fin 3 → _ → ℝ) : ∑ k : 𝓔 → _, (∏ e : 𝓔, u e (k e)) * wt γ Λ 𝓔 β x t k =
    ∑ σ ∈ cfgs Λ plus, sp (σ x) * ∏ e ∈ 𝓔, ∑ j, u e j * cur β (eb γ σ e ^^ t e) j := by
  simp only [wt, ← prod_coe_sort 𝓔, Fintype.prod_sum, prod_mul_distrib]; /-> ⊢ ∑ k, (∏ e, u (↑e) (k e)) * ∑ σ ∈ cfgs Λ plus, sp (σ x) * ∏ e, cur β (eb γ σ ↑e ^^ t ↑e) (k e) = ∑ x_1 ∈ cfgs Λ plus, sp (x_1 x) * ∑ x, (∏ x_2, u (↑x_2) (x x_2)) * ∏ x_2, cur β (eb γ x_1 ↑x_2 ^^ t ↑x_2) (x x_2) -/ sumring
lemma Zf_one (x) : Zf γ Λ 𝓔 x 1 = ∑ k, wt γ Λ 𝓔 (3 / 20) x plus k := by
  have := sum_wt γ Λ 𝓔 (3 / 20) x plus 1
  --> this : ∑ k, (∏ e, 1 (↑e) (k e)) * wt γ Λ 𝓔 (3 / 20) x plus k = ∑ σ ∈ cfgs Λ plus, sp (σ x) * ∏ e ∈ 𝓔, ∑ j, 1 e j * cur (3 / 20) (eb γ σ e ^^ plus e) j
  simp at this; simp only [this, Zf, exp_sum]; congr! 3 with σ _ e; cases eb γ σ e <;> simp [cur, ← cosh_add_sinh] <;> ring
lemma Zf_two (x t) (f : _ → Bool) : (Zf γ Λ 𝓔 x fun e => sp (t e) * (1 + sp (f e))) =
    ∑ k : 𝓔 → _, (∏ e : 𝓔, live (f e) (k e)) * wt γ Λ 𝓔 (3 / 10) x t k := by
  simp only [sum_wt _ _ _ _ _ _ fun e => live (f e), Zf, exp_sum]; congr! 3 with σ _ e
  --> σ : V → Bool;  a✝¹ : σ ∈ cfgs Λ plus;  e : V × Fin 3;  a✝ : e ∈ 𝓔
  --> ⊢ rexp (3 / 20 * (sp (eb γ σ e) * (sp (t e) * (1 + sp (f e))))) = ∑ j, live (f e) j * cur (3 / 10) (eb γ σ e ^^ t e) j
  cases eb γ σ e <;> cases t e <;> cases f e <;> norm_num [cur, live, ← cosh_add_sinh] <;> ring

lemma peierls (x η) (h : Cyc γ η) (hη : η ⊆ 𝓔) : ∑ k : 𝓔 → _, (if η ⊆ odd k then 1 else 0) * wt γ Λ 𝓔 (3 / 20) x plus k ≤ vv ^ #η * Zf γ Λ 𝓔 x 1 := by
  have a := sum_wt γ Λ 𝓔 (3 / 20) x plus fun e j => if e ∈ η → j = true then 1 else 0
  --> a : ∑ k, (∏ e, if ↑e ∈ η → k e = some true then 1 else 0) * wt γ Λ 𝓔 (3 / 20) x plus k = ∑ σ ∈ cfgs Λ plus, sp (σ x) * ∏ e ∈ 𝓔, ∑ j, (if e ∈ η → j = some true then 1 else 0) * cur (3 / 20) (eb γ σ e ^^ plus e) j
  have b := sum_wt γ Λ 𝓔 (3 / 20) x plus fun e j => if e ∈ η → j ≠ true then 1 else 0
  --> b : ∑ k, (∏ e, if ↑e ∈ η → k e ≠ some true then 1 else 0) * wt γ Λ 𝓔 (3 / 20) x plus k = ∑ σ ∈ cfgs Λ plus, sp (σ x) * ∏ e ∈ 𝓔, ∑ j, (if e ∈ η → j ≠ some true then 1 else 0) * cur (3 / 20) (eb γ σ e ^^ plus e) j
  have := vv_mem.1
  --> this : 0 < vv
  simp only [Fintype.prod_boole] at a b
  --> a : ∑ x_1, (if ∀ (i : ↥𝓔), ↑i ∈ η → x_1 i = some true then 1 else 0) * wt γ Λ 𝓔 (3 / 20) x plus x_1 = …
  --> b : ∑ x_1, (if ∀ (i : ↥𝓔), ↑i ∈ η → x_1 i ≠ some true then 1 else 0) * wt γ Λ 𝓔 (3 / 20) x plus x_1 = …
  grw [Zf_one, ← b.ge.trans (sum_le_sum fun k _ => mul_le_of_le_one_left (wt_nn _ _ _ (by norm_num) ..) (by split <;> simp)), mul_sum]
  --> ⊢ … ≤ ∑ i ∈ cfgs Λ plus, vv ^ #η * (sp (i x) * ∏ e ∈ 𝓔, ∑ j, (if e ∈ η → j ≠ some true then 1 else 0) * cur (3 / 20) (eb γ i e ^^ plus e) j)
  refine (Eq.trans (by congr! 3; simp [odd, subset_iff]; clear * - hη; grind) (a.trans (sum_congr rfl fun σ _ => ?_))).le
  --> σ : V → Bool;  x✝ : σ ∈ cfgs Λ plus
  --> ⊢ sp (σ x) * ∏ e ∈ 𝓔, ∑ j, (if e ∈ η → j = some true then 1 else 0) * cur (3 / 20) (eb γ σ e ^^ plus e) j = vv ^ #η * (sp (σ x) * ∏ e ∈ 𝓔, ∑ j, … * cur (3 / 20) (eb γ σ e ^^ plus e) j)
  rw [← mul_one (vv ^ _), ← congrArg (_ * ·) (h σ), chr, pow_card_mul_prod, ← congrArg (Finset.prod · _) (inter_eq_right.2 hη), ← prod_ite_mem, mul_left_comm, ← prod_mul_distrib]
  --> ⊢ … = sp (σ x) * ∏ x ∈ 𝓔, (if x ∈ η then vv * sp (eb γ σ x) else 1) * ∑ j, (if x ∈ η → j ≠ some true then 1 else 0) * cur (3 / 20) (eb γ σ x ^^ plus x) j
  congr! 2 with e; by_cases k : e ∈ η <;> simp [k, cur, vv, tanh_eq_sinh_div_cosh]; /-> e : V × Fin 3;  a✝ : e ∈ 𝓔;  k : e ∈ η  ⊢ sinh (3 / 20) * sp (eb γ σ e) = sinh (3 / 20) / cosh (3 / 20) * sp (eb γ σ e) * cosh (3 / 20) -/ field_simp

lemma switch (x y) (hy : y ∉ Λ) (B : _ → ℝ) : ∑ k : 𝓔 → _, B k * ∑ τ ∈ cfgs Λ plus, (∏ e : 𝓔, live (eb γ τ e) (k e)) * wt γ Λ 𝓔 (3 / 10) x plus k =
    ∑ a : 𝓔 → _, ∑ b : 𝓔 → _, B (fun e => .merge xor (a e) (b e)) * (wt γ Λ 𝓔 (3 / 20) x plus a * wt γ Λ 𝓔 (3 / 20) y plus b) := by
  have d (s t k) : live (t ^^ s) k * cur (3 / 10) s k = ∑ a, ∑ b, (if .merge xor a b = k then 1 else 0) * (cur (3 / 20) s a * cur (3 / 20) t b) := by
    have := cosh_sq (3 / 20); rw [show (3 / 10 : ℝ) = 2 * (3 / 20) by norm_num]
    --> this : cosh (3 / 20) ^ 2 = sinh (3 / 20) ^ 2 + 1  ⊢ live (t ^^ s) k * cur (2 * (3 / 20)) s k = …
    cases s <;> cases t <;> rcases k with _ | _ | _ <;> simp [cur, live, cosh_two_mul, sinh_two_mul] <;> linarith
  trans ∑ k, ∑ a : 𝓔 → _, ∑ b : 𝓔 → _, B k * ((∏ e, if .merge xor (a e) (b e) = k e then 1 else 0) * (wt γ Λ 𝓔 (3 / 20) x plus a * wt γ Λ 𝓔 (3 / 20) y plus b))
  swap; rw [← rot3]; simp only [Fintype.prod_boole, ← funext_iff]; /-> ⊢ ∑ x_1, ∑ x_2, ∑ x_3, B x_3 * ((if (fun x => Option.merge xor (x_1 x) (x_2 x)) = x_3 then 1 else 0) * (wt γ Λ 𝓔 (3 / 20) x plus x_1 * wt γ Λ 𝓔 (3 / 20) y plus x_2)) = … -/ simp
  --> ⊢ … = ∑ k, ∑ a, ∑ b, B k * ((∏ e, if Option.merge xor (a e) (b e) = k e then 1 else 0) * …)
  congr! 1 with k; simp only [← mul_sum]; congr 1
  --> k : ↥𝓔 → Option Bool;  a✝ : k ∈ univ
  --> ⊢ … = ∑ i, ∑ i_1, (∏ e, if Option.merge xor (i e) (i_1 e) = k e then 1 else 0) * (wt γ Λ 𝓔 (3 / 20) x plus i * wt γ Λ 𝓔 (3 / 20) y plus i_1)
  trans ∑ σ ∈ cfgs Λ plus, ∑ τ ∈ cfgs Λ plus, sp (τ y) * sp (σ x) * ∏ e : 𝓔, live (eb γ τ e ^^ eb γ σ e) (k e) * cur (3 / 10) (eb γ σ e) (k e)
  --> ⊢ … = ∑ σ ∈ cfgs Λ plus, ∑ τ ∈ cfgs Λ plus, sp (τ y) * sp (σ x) * ∏ e, live (eb γ τ ↑e ^^ eb γ σ ↑e) (k e) * cur (3 / 10) (eb γ σ ↑e) (k e)
  · simp only [wt, mul_sum]; rw [sum_comm]; congr! 1 with σ h; rw [sum_xr Λ h]; congr! 1 with τ h
    --> σ : V → Bool;  h✝ : σ ∈ cfgs Λ plus;  τ : V → Bool;  h : τ ∈ cfgs Λ plus
    --> ⊢ (∏ e, live (eb γ (fun x => τ x ^^ σ x) ↑e) (k e)) * (sp (σ x) * ∏ e, cur (3 / 10) (eb γ σ ↑e ^^ plus ↑e) (k e)) = …
    simp [eb_xor, mem_cfgs.1 h y hy, prod_mul_distrib]; /-> ⊢ (∏ e ∈ 𝓔.attach, live (eb γ τ ↑e ^^ eb γ σ ↑e) (k e)) * (sp (σ x) * ∏ e ∈ 𝓔.attach, cur (3 / 10) (eb γ σ ↑e) (k e)) = sp (σ x) * ((∏ e ∈ 𝓔.attach, live (eb γ τ ↑e ^^ eb γ σ ↑e) (k e)) * ∏ e ∈ 𝓔.attach, cur (3 / 10) (eb γ σ ↑e) (k e)) -/ ring
  --> ⊢ ∑ σ ∈ cfgs Λ plus, ∑ τ ∈ cfgs Λ plus, sp (τ y) * sp (σ x) * ∏ e, live (eb γ τ ↑e ^^ eb γ σ ↑e) (k e) * cur (3 / 10) (eb γ σ ↑e) (k e) = …
  · simp only [d, Fintype.prod_sum, prod_mul_distrib, wt, plus, Bool.xor_false, mul_sum, sum_mul]; rw [sum_comm]; sumring

lemma ex_odd {x k τ} (h : wt γ Λ 𝓔 (3 / 20) x plus k ≠ 0) (hτ : τ ∈ cfgs Λ plus) (hk : ∀ e ∈ odd k, eb γ τ e = false)
    (hs : (chr (odd k) fun e => τ e.1 && tw e) = -1) : ∃ η ∈ odds γ 𝓔 tw, η ⊆ odd k := by
  have a (σ hσ) := (mul_eq_right₀ fun e => h (by simp [wt_eq, e])).1 (src_mul γ Λ x (odd k) σ hσ)
  --> a : ∀ σ ∈ cfgs Λ plus, sp (σ x) * chr (odd k) (eb γ σ) = 1
  have b : τ x = false := by have := a τ hτ; rw [chr, prod_eq_one (by simp +contextual [hk])] at this; clear * - this; /-> this : sp (τ x) * 1 = 1 -/ grind [sp]
  obtain ⟨η, c, d⟩ := exists_minimal_le_of_wellFoundedLT (fun η => Cyc γ η ∧ chr η tw = -1) ((odd k).filter (τ ·.1)) (by
    --> ⊢ Cyc γ ({x ∈ odd k | τ x.1 = true}) ∧ chr ({x ∈ odd k | τ x.1 = true}) tw = -1
    refine ⟨fun σ => .trans ?_ (a (fun x => τ x && σ x) (by clear * - hτ; simp_all)), .trans ?_ hs⟩ <;> simp [chr, prod_filter, b] <;> congr! 1 with e he <;>
      have := hk e he <;> simp [eb] at this <;> cases k : τ e.1 <;> simp [eb, ← this, k])
  --> η : Finset (V × Fin 3);  c : η ⊆ {x ∈ odd k | τ x.1 = true}
  --> d : Minimal (fun η => Cyc γ η ∧ chr η tw = -1) η
  replace c := c.trans (filter_subset ..)
  --> c : η ⊆ odd k
  exact ⟨η, by simpa [odds, d] using c.trans (by simp +contextual [odd, subset_iff]), c⟩

theorem twisted (x y) (hy : y ∉ Λ) : |Zf γ Λ 𝓔 x 1 * Zf γ Λ 𝓔 y 1 - ∑ τ ∈ cfgs Λ plus, Zf γ Λ 𝓔 x fun e => sp (τ e.1 && tw e) * (1 + sp (eb γ τ e))| ≤
    4 * (∑ η ∈ odds γ 𝓔 tw, vv ^ #η) * (Zf γ Λ 𝓔 x 1 * Zf γ Λ 𝓔 y 1) := by
  have e := switch γ Λ 𝓔 x y hy 1
  --> e : ∑ k, 1 k * ∑ τ ∈ cfgs Λ plus, (∏ e, live (eb γ τ ↑e) (k e)) * wt γ Λ 𝓔 (3 / 10) x plus k = ∑ a, ∑ b, (1 fun e => Option.merge xor (a e) (b e)) * (wt γ Λ 𝓔 (3 / 20) x plus a * wt γ Λ 𝓔 (3 / 20) y plus b)
  simp only [Pi.one_apply, one_mul, ← sum_mul_sum, ← Zf_one] at e
  --> e : ∑ x_1, ∑ τ ∈ cfgs Λ plus, (∏ e, live (eb γ τ ↑e) (x_1 e)) * wt γ Λ 𝓔 (3 / 10) x plus x_1 = Zf γ Λ 𝓔 x 1 * Zf γ Λ 𝓔 y 1
  have w1 := wt_nn γ Λ 𝓔 (β := 3 / 20) (by norm_num); have w2 := wt_nn γ Λ 𝓔 (β := 3 / 10) (by norm_num)
  --> w1 : ∀ (x : V) (k : ↥𝓔 → Option Bool), 0 ≤ wt γ Λ 𝓔 (3 / 20) x plus k
  --> w2 : ∀ (x : V) (k : ↥𝓔 → Option Bool), 0 ≤ wt γ Λ 𝓔 (3 / 10) x plus k
  have z (x) : 0 ≤ Zf γ Λ 𝓔 x 1 := by rw [Zf_one]; /-> ⊢ 0 ≤ ∑ k, wt γ Λ 𝓔 (3 / 20) x plus k -/ exact sum_nonneg fun _ _ => w1 ..
  refine le_trans ?_ ((switch γ Λ 𝓔 x y hy fun k => if ∃ τ ∈ cfgs Λ plus, (∀ e : 𝓔, live (eb γ τ e) (k e) ≠ 0) ∧ (chr (odd k) fun e => τ e.1 && tw e) = -1 then 2 else 0).trans_le ?_)
  --> ⊢ … ≤ ∑ k, (if ∃ τ ∈ cfgs Λ plus, (∀ (e : ↥𝓔), live (eb γ τ ↑e) (k e) ≠ 0) ∧ (chr (odd k) fun e => τ e.1 && tw e) = -1 then 2 else 0) * ∑ τ ∈ cfgs Λ plus, (∏ e, live (eb γ τ ↑e) (k e)) * wt γ Λ 𝓔 (3 / 10) x plus k
  · simp only [← e, Zf_two]; grw [sum_comm (s := cfgs ..), ← sum_sub_distrib, abs_sum_le_sum_abs]; gcongr 1 with k
    --> k : ↥𝓔 → Option Bool;  a✝ : k ∈ univ
    --> ⊢ |… - ∑ x_1 ∈ cfgs Λ plus, (∏ e, live (eb γ x_1 ↑e) (k e)) * wt γ Λ 𝓔 (3 / 10) x (fun e => x_1 e.1 && tw e) k| ≤ (if ∃ τ ∈ cfgs Λ plus, (∀ (e : ↥𝓔), live (eb γ τ ↑e) (k e) ≠ 0) ∧ (chr (odd k) fun e => τ e.1 && tw e) = -1 then 2 else 0) * ∑ τ ∈ cfgs Λ plus, (∏ e, live (eb γ τ ↑e) (k e)) * wt γ Λ 𝓔 (3 / 10) x plus k
    grw [← sum_sub_distrib, abs_sum_le_sum_abs, mul_sum]; gcongr 1 with τ h
    --> τ : V → Bool;  h : τ ∈ cfgs Λ plus
    --> ⊢ |… - (∏ e, live (eb γ τ ↑e) (k e)) * wt γ Λ 𝓔 (3 / 10) x (fun e => τ e.1 && tw e) k| ≤ … * ((∏ e, live (eb γ τ ↑e) (k e)) * wt γ Λ 𝓔 (3 / 10) x plus k)
    have c (t) : wt γ Λ 𝓔 (3 / 10) x t k = chr (odd k) t * wt γ Λ 𝓔 (3 / 10) x plus k := by simp [wt_eq]
    obtain l | l := (prod_nonneg fun e _ => by unfold live; positivity : 0 ≤ ∏ e : 𝓔, live (eb γ τ e) (k e)).eq_or_lt; rw [← l]; /-> l : 0 = ∏ i, live (eb γ τ ↑i) (k i)  ⊢ |0 * wt γ Λ 𝓔 (3 / 10) x plus k - 0 * …| ≤ … * (0 * wt γ Λ 𝓔 (3 / 10) x plus k) -/ simp
    --> l : 0 < ∏ i, live (eb γ τ ↑i) (k i)
    have := mul_nonneg l.le (w2 x k)
    --> this : 0 ≤ (∏ i, live (eb γ τ ↑i) (k i)) * wt γ Λ 𝓔 (3 / 10) x plus k
    obtain s | s := chr_pm (odd k) fun e => τ e.1 && tw e <;> rw [c fun e => _ && _, s]
    --> s : (chr (odd k) fun e => τ e.1 && tw e) = 1
    --> ⊢ |… - (∏ e, live (eb γ τ ↑e) (k e)) * (1 * wt γ Λ 𝓔 (3 / 10) x plus k)| ≤ …
    · rw [one_mul, sub_self, abs_zero]; /-> ⊢ 0 ≤ (if ∃ τ ∈ cfgs Λ plus, (∀ (e : ↥𝓔), live (eb γ τ ↑e) (k e) ≠ 0) ∧ (chr (odd k) fun e => τ e.1 && tw e) = -1 then 2 else 0) * ((∏ e, live (eb γ τ ↑e) (k e)) * wt γ Λ 𝓔 (3 / 10) x plus k) -/ positivity
    --> s : (chr (odd k) fun e => τ e.1 && tw e) = -1
    --> ⊢ |… - (∏ e, live (eb γ τ ↑e) (k e)) * (-1 * wt γ Λ 𝓔 (3 / 10) x plus k)| ≤ …
    · rw [if_pos ⟨τ, h, fun e => prod_ne_zero_iff.1 l.ne' e (mem_univ _), s⟩, abs_of_nonneg] <;> linarith
  --> ⊢ ∑ a, ∑ b, (if ∃ τ ∈ cfgs Λ plus, (∀ (e : ↥𝓔), live (eb γ τ ↑e) ((fun e => Option.merge xor (a e) (b e)) e) ≠ 0) ∧ (chr (odd fun e => Option.merge xor (a e) (b e)) fun e => τ e.1 && tw e) = -1 then 2 else 0) * (wt γ Λ 𝓔 (3 / 20) x plus a * wt γ Λ 𝓔 (3 / 20) y plus b) ≤ …
  trans ∑ a : 𝓔 → _, ∑ b : 𝓔 → _, (∑ η ∈ odds γ 𝓔 tw, 2 * ((if η ⊆ odd a then 1 else 0) + if η ⊆ odd b then 1 else 0)) * (wt γ Λ 𝓔 (3 / 20) x plus a * wt γ Λ 𝓔 (3 / 20) y plus b)
  --> ⊢ … ≤ ∑ a, ∑ b, (∑ η ∈ odds γ 𝓔 tw, 2 * ((if η ⊆ odd a then 1 else 0) + if η ⊆ odd b then 1 else 0)) * (wt γ Λ 𝓔 (3 / 20) x plus a * wt γ Λ 𝓔 (3 / 20) y plus b)
  · gcongr 2 with a _ b
    --> a : ↥𝓔 → Option Bool;  a✝¹ : a ∈ univ;  b : ↥𝓔 → Option Bool;  a✝ : b ∈ univ
    --> ⊢ (if ∃ τ ∈ cfgs Λ plus, (∀ (e : ↥𝓔), live (eb γ τ ↑e) ((fun e => Option.merge xor (a e) (b e)) e) ≠ 0) ∧ (chr (odd fun e => Option.merge xor (a e) (b e)) fun e => τ e.1 && tw e) = -1 then 2 else 0) * (wt γ Λ 𝓔 (3 / 20) x plus a * wt γ Λ 𝓔 (3 / 20) y plus b) ≤ (∑ η ∈ odds γ 𝓔 tw, 2 * ((if η ⊆ odd a then 1 else 0) + if η ⊆ odd b then 1 else 0)) * (wt γ Λ 𝓔 (3 / 20) x plus a * wt γ Λ 𝓔 (3 / 20) y plus b)
    obtain l | l := (mul_nonneg (w1 x a) (w1 y b)).eq_or_lt; /-> l : 0 = wt γ Λ 𝓔 (3 / 20) x plus a * wt γ Λ 𝓔 (3 / 20) y plus b -/ simp only [← l, mul_zero, le_rfl]
    --> l : 0 < wt γ Λ 𝓔 (3 / 20) x plus a * wt γ Λ 𝓔 (3 / 20) y plus b
    gcongr 1; split; swap; /-> h✝ : ¬∃ τ ∈ cfgs Λ plus, (∀ (e : ↥𝓔), live (eb γ τ ↑e) ((fun e => Option.merge xor (a e) (b e)) e) ≠ 0) ∧ (chr (odd fun e => Option.merge xor (a e) (b e)) fun e => τ e.1 && tw e) = -1  ⊢ 0 ≤ ∑ η ∈ odds γ 𝓔 tw, 2 * ((if η ⊆ odd a then 1 else 0) + if η ⊆ odd b then 1 else 0) -/ positivity
    --> h✝ : ∃ τ ∈ cfgs Λ plus, (∀ (e : ↥𝓔), live (eb γ τ ↑e) ((fun e => Option.merge xor (a e) (b e)) e) ≠ 0) ∧ (chr (odd fun e => Option.merge xor (a e) (b e)) fun e => τ e.1 && tw e) = -1
    --> ⊢ 2 ≤ ∑ η ∈ odds γ 𝓔 tw, 2 * ((if η ⊆ odd a then 1 else 0) + if η ⊆ odd b then 1 else 0)
    rename_i h; obtain ⟨τ, h, k, s⟩ := h
    --> τ : V → Bool;  h : τ ∈ cfgs Λ plus
    --> k : ∀ (e : ↥𝓔), live (eb γ τ ↑e) ((fun e => Option.merge xor (a e) (b e)) e) ≠ 0
    --> s : (chr (odd fun e => Option.merge xor (a e) (b e)) fun e => τ e.1 && tw e) = -1
    have c (f) : chr (odd fun e => .merge xor (a e) (b e)) f = chr (odd a) f * chr (odd b) f := by
      simp only [chr, odd, prod_map, prod_filter, ← prod_mul_distrib]; congr! 1 with e; /-> e : ↥𝓔;  a✝ : e ∈ univ  ⊢ (if Option.merge xor (a e) (b e) = some true then sp (f ((Embedding.subtype fun x => x ∈ 𝓔) e)) else 1) = (if a e = some true then sp (f ((Embedding.subtype fun x => x ∈ 𝓔) e)) else 1) * if b e = some true then sp (f ((Embedding.subtype fun x => x ∈ 𝓔) e)) else 1 -/ rcases a e with _ | _ | _ <;> rcases b e with _ | _ | _ <;> simp
    replace k (e) : a e = true ∨ b e = true → eb γ τ e = false := by have := k e; /-> this : live (eb γ τ ↑e) ((fun e => Option.merge xor (a e) (b e)) e) ≠ 0 -/ rintro (h | h) <;> simpa [live, h] using this
    obtain ⟨η, h, k⟩ : ∃ η ∈ odds γ 𝓔 tw, η ⊆ odd a ∨ η ⊆ odd b := by
      obtain t | t := chr_pm (odd a) fun e => τ e.1 && tw e
      --> t : (chr (odd a) fun e => τ e.1 && tw e) = 1
      · exact (ex_odd _ _ _ tw (right_ne_zero_of_mul l.ne') h (by simp +contextual [odd]; exact fun _ _ h e => k ⟨_, h⟩ (.inr e)) (by simpa [c, t] using s)).imp (by simp +contextual)
      --> t : (chr (odd a) fun e => τ e.1 && tw e) = -1
      · exact (ex_odd _ _ _ tw (left_ne_zero_of_mul l.ne') h (by simp +contextual [odd]; exact fun _ _ h e => k ⟨_, h⟩ (.inl e)) t).imp (by simp +contextual)
    exact (single_le_sum (fun _ _ => by positivity) h).trans' (by clear * - k; /-> ⊢ 2 ≤ 2 * ((if η ⊆ odd a then 1 else 0) + if η ⊆ odd b then 1 else 0) -/ grind)
  --> ⊢ ∑ a, ∑ b, (∑ η ∈ odds γ 𝓔 tw, 2 * ((if η ⊆ odd a then 1 else 0) + if η ⊆ odd b then 1 else 0)) * … ≤ …
  trans ∑ η ∈ odds γ 𝓔 tw, 2 * ((∑ k : 𝓔 → _, (if η ⊆ odd k then 1 else 0) * wt γ Λ 𝓔 (3 / 20) x plus k) * Zf γ Λ 𝓔 y 1 + (∑ k : 𝓔 → _, (if η ⊆ odd k then 1 else 0) * wt γ Λ 𝓔 (3 / 20) y plus k) * Zf γ Λ 𝓔 x 1)
  --> ⊢ … ≤ ∑ η ∈ odds γ 𝓔 tw, 2 * ((∑ k, (if η ⊆ odd k then 1 else 0) * wt γ Λ 𝓔 (3 / 20) x plus k) * Zf γ Λ 𝓔 y 1 + (∑ k, (if η ⊆ odd k then 1 else 0) * wt γ Λ 𝓔 (3 / 20) y plus k) * Zf γ Λ 𝓔 x 1)
  · simp only [mul_add, add_mul, sum_add_distrib, Zf_one]; refine (congrArg₂ _ ?_ ?_).le <;> sumring
  --> ⊢ ∑ η ∈ odds γ 𝓔 tw, 2 * ((∑ k, (if η ⊆ odd k then 1 else 0) * wt γ Λ 𝓔 (3 / 20) x plus k) * Zf γ Λ 𝓔 y 1 + (∑ k, (if η ⊆ odd k then 1 else 0) * wt γ Λ 𝓔 (3 / 20) y plus k) * Zf γ Λ 𝓔 x 1) ≤ …
  rw [mul_sum, sum_mul]; gcongr 1 with η h; simp [odds] at h
  --> η : Finset (V × Fin 3);  h : η ⊆ 𝓔 ∧ Minimal (fun η => Cyc γ η ∧ chr η tw = -1) η
  --> ⊢ … ≤ 4 * vv ^ #η * (Zf γ Λ 𝓔 x 1 * Zf γ Λ 𝓔 y 1)
  have := z x; have := z y
  --> this✝ : 0 ≤ Zf γ Λ 𝓔 x 1;  this : 0 ≤ Zf γ Λ 𝓔 y 1
  grw [peierls _ _ _ _ _ h.2.1.1 h.1, peierls _ _ _ _ _ h.2.1.1 h.1]; /-> ⊢ 2 * (vv ^ #η * Zf γ Λ 𝓔 x 1 * Zf γ Λ 𝓔 y 1 + vv ^ #η * Zf γ Λ 𝓔 y 1 * Zf γ Λ 𝓔 x 1) ≤ … -/ linarith

lemma sum_peel {ι E : Type} [DecidableEq E] {A : Finset (Finset E)} (I : Finset ι) (e : ι → E) (B : ι → Finset _) (h : ∀ η ∈ A, ∃ i ∈ I, e i ∈ η ∧ η.erase (e i) ∈ B i) :
    ∑ η ∈ A, vv ^ #η ≤ ∑ i ∈ I, 0.14889 * ∑ η ∈ B i, vv ^ #η := by
  have := vv_mem.1
  --> this : 0 < vv
  grw [← vv_mem.2]; simp only [mul_sum, sum_sigma']
  --> ⊢ ∑ η ∈ A, vv ^ #η ≤ ∑ x ∈ I.sigma B, vv * vv ^ #x.snd
  trans ∑ p ∈ I.sigma fun i => A.filter (e i ∈ ·) |>.filter (·.erase (e i) ∈ B i), vv ^ #p.2
  --> ⊢ ∑ η ∈ A, vv ^ #η ≤ ∑ p ∈ I.sigma fun i => {x ∈ {x ∈ A | e i ∈ x} | x.erase (e i) ∈ B i}, vv ^ #p.snd
  · exact (sum_image_le_of_nonneg (f := (vv ^ #·)) (g := Sigma.snd (β := fun _ => _)) fun _ _ => by positivity).trans' (sum_le_sum_of_subset_of_nonneg (fun η k => by simpa [k] using h η k) fun _ _ _ => by positivity)
  --> ⊢ ∑ p ∈ I.sigma fun i => {x ∈ {x ∈ A | e i ∈ x} | x.erase (e i) ∈ B i}, vv ^ #p.snd ≤ ∑ x ∈ I.sigma B, vv * vv ^ #x.snd
  classical
  refine le_trans ?_ (sum_le_sum_of_subset_of_nonneg (image_subset_iff.2 (by simp +contextual) : (I.sigma fun i => A.filter (e i ∈ ·) |>.filter (·.erase (e i) ∈ B i)).image (fun p => ⟨p.1, p.2.erase (e p.1)⟩) ⊆ I.sigma B) fun _ _ _ => by positivity)
  --> ⊢ … ≤ ∑ i ∈ image (fun p => ⟨p.fst, p.snd.erase (e p.fst)⟩) (I.sigma fun i => {x ∈ {x ∈ A | e i ∈ x} | x.erase (e i) ∈ B i}), vv * vv ^ #i.snd
  rw [sum_image fun ⟨i, a⟩ h ⟨j, b⟩ k => by simp at h k ⊢; rintro rfl e; /-> h✝ : ∀ η ∈ A, ∃ i ∈ I, e✝ i ∈ η ∧ η.erase (e✝ i) ∈ B i;  x✝¹ x✝ : (_ : ι) × Finset E;  i : ι;  a b : Finset E;  h : i ∈ I ∧ (a ∈ A ∧ e✝ i ∈ a) ∧ a.erase (e✝ i) ∈ B i;  k : i ∈ I ∧ (b ∈ A ∧ e✝ i ∈ b) ∧ b.erase (e✝ i) ∈ B i;  e : a.erase (e✝ i) = b.erase (e✝ i)  ⊢ i = i ∧ a = b -/ exact ⟨rfl, erase_injOn' _ h.2.1.2 k.2.1.2 e⟩]
  --> ⊢ … ≤ ∑ x ∈ I.sigma …, vv * vv ^ #⟨x.fst, x.snd.erase (e x.fst)⟩.snd
  gcongr 1 with p h; simp at h; /-> p : (_ : ι) × Finset E;  h : p.fst ∈ I ∧ (p.snd ∈ A ∧ e p.fst ∈ p.snd) ∧ p.snd.erase (e p.fst) ∈ B p.fst  ⊢ vv ^ #p.snd ≤ vv * vv ^ #⟨p.fst, p.snd.erase (e p.fst)⟩.snd -/ rw [← pow_succ', card_erase_add_one h.2.1.2]

def tilt (k c : ℤ) : ℝ := 0.43585 ^ k * (1.52 * (1 - 0.14889 / 0.43585 ^ c))
def dc (s : Bool) (d : Dir) := dz d 1 + if s then -dz d 2 else dz d 2
lemma tilt_ok (s d k) (c : ℤ) (h : c = 1 ∨ c = -1) : 0.43585 ^ k ≤ tilt k (c * dc s d) ∧
    ∑ e ∈ univ.erase (d.1, !d.2), 0.14889 * tilt (k + c * dc s e) (c * dc s e) ≤ tilt k (c * dc s d) := by
  simp only [tilt, zpow_add₀ (show (0.43585 : ℝ) ≠ 0 by norm_num), mul_assoc, mul_left_comm _ (_ ^ k), ← mul_sum _ _ (_ ^ k)]
  --> ⊢ 0.43585 ^ k ≤ 0.43585 ^ k * (1.52 * (1 - 0.14889 / 0.43585 ^ (c * dc s d))) ∧ 0.43585 ^ k * ∑ i ∈ univ.erase (d.1, !d.2), 0.14889 * (0.43585 ^ (c * dc s i) * (1.52 * (1 - 0.14889 / 0.43585 ^ (c * dc s i)))) ≤ 0.43585 ^ k * (1.52 * (1 - 0.14889 / 0.43585 ^ (c * dc s d)))
  refine And.imp (le_mul_of_one_le_right (by positivity)) (mul_le_mul_of_nonneg_left · (by positivity)) ?_
  --> ⊢ 1 ≤ 1.52 * … ∧ … ≤ 1.52 * …
  have : (1 : ℚ) ≤ 1.52 * (1 - 0.14889 / 0.43585 ^ (c * dc s d)) ∧ (∑ e ∈ univ.erase (d.1, !d.2), 0.14889 * (0.43585 ^ (c * dc s e) * (1.52 * (1 - 0.14889 / 0.43585 ^ (c * dc s e)))) : ℚ) ≤ 1.52 * (1 - 0.14889 / 0.43585 ^ (c * dc s d)) := by
    revert s d; /-> ⊢ ∀ (s : Bool) (d : Dir), … -/ obtain rfl | rfl := h <;> decide +kernel
  rify at this; norm_num at this ⊢; exact this

variable (γ : Fin 3 → V') (p : V' →+ V) (sh : V' → Bool) {L : ℕ} (ξ : V' →+ ZMod (2 * L)) (s : Bool)
open Classical in
def paths (x t) := {η ∈ 𝓔.powerset | (∀ ζ ⊆ η, Cyc (p ∘ γ) ζ → ζ = ∅) ∧ (∀ σ, chr η (eb (p ∘ γ) σ) = sp (σ (p x)) * sp (σ (p t))) ∧ chr η tw = sp (sh x) * sp (sh t)}
variable {γ p sh ξ s tw} (hi : ∀ x y, p x = p y → sh x = sh y → x = y) (ht : ∀ x i, tw (p x, i) = (sh x ^^ sh (x + γ i))) (hξ : ∀ i, ξ (γ i) = dc s (i, false))
include hi ht hξ in
lemma paths_le (x t) (d : Dir) (k : ℤ) (hd : (p (if d.2 then x else x - γ d.1), d.1) ∉ 𝓔) (hk : ξ x - ξ t = k) :
    ∑ η ∈ paths 𝓔 tw γ p sh x t, vv ^ #η ≤ tilt k (1 * dc s d) + tilt (2 * L - k) (-1 * dc s d) := by
  induction 𝓔 using Finset.strongInduction generalizing x d k with | H 𝓔 ih =>
  --> ih : ∀ t_1 ⊂ 𝓔, ∀ (x : V') (d : Dir) (k : ℤ), (p (if d.2 = true then x else x - γ d.1), d.1) ∉ t_1 → ξ x - ξ t = ↑k → ∑ η ∈ paths t_1 tw γ p sh x t, vv ^ #η ≤ tilt k (1 * dc s d) + tilt (2 * ↑L - k) (-1 * dc s d)
  have a (d k) := tilt_ok s d k 1 (by simp); have b (d k) := tilt_ok s d k (-1) (by simp)
  --> a : ∀ (d : Dir) (k : ℤ), 0.43585 ^ k ≤ tilt k (1 * dc s d) ∧ ∑ e ∈ univ.erase (d.1, !d.2), 0.14889 * tilt (k + 1 * dc s e) (1 * dc s e) ≤ tilt k (1 * dc s d)
  --> b : ∀ (d : Dir) (k : ℤ), 0.43585 ^ k ≤ tilt k (-1 * dc s d) ∧ ∑ e ∈ univ.erase (d.1, !d.2), 0.14889 * tilt (k + -1 * dc s e) (-1 * dc s e) ≤ tilt k (-1 * dc s d)
  have z (k : ℤ) : 0 ≤ (0.43585 : ℝ) ^ k := by positivity
  by_cases h : p x = p t
  --> h : p x = p t
  · grw [← (a ..).1, ← (b ..).1]
    --> ⊢ ∑ η ∈ paths 𝓔 tw γ p sh x t, vv ^ #η ≤ 0.43585 ^ k + 0.43585 ^ (2 * ↑L - k)
    obtain e | ⟨η, e⟩ := (paths 𝓔 tw γ p sh x t).eq_empty_or_nonempty; rw [e, sum_empty]; /-> e : paths 𝓔 tw γ p sh x t = ∅  ⊢ 0 ≤ 0.43585 ^ k + 0.43585 ^ (2 * ↑L - k) -/ positivity
    --> η : Finset (V × Fin 3);  e : η ∈ paths 𝓔 tw γ p sh x t
    have c (η) (e : η ∈ paths 𝓔 tw γ p sh x t) : η = ∅ := by simp [paths, h] at e; /-> e : η ⊆ 𝓔 ∧ (∀ ζ ⊆ η, Cyc (⇑p ∘ γ) ζ → ζ = ∅) ∧ (∀ (σ : V → Bool), chr η (eb (⇑p ∘ γ) σ) = 1) ∧ chr η tw = sp (sh x) * sp (sh t) -/ exact e.2.1 _ le_rfl e.2.2.1
    obtain rfl := c _ e
    --> e : ∅ ∈ paths 𝓔 tw γ p sh x t
    obtain rfl := hi _ _ h (by simp only [paths, mem_filter] at e; have := e.2.2.2; clear * - this; rw [chr, prod_empty] at this; /-> this : 1 = sp (sh x) * sp (sh t)  ⊢ sh x = sh t -/ grind [sp])
    --> ih : ∀ t ⊂ 𝓔, ∀ (x_1 : V') (d : Dir) (k : ℤ), (p (if d.2 = true then x_1 else x_1 - γ d.1), d.1) ∉ t → ξ x_1 - ξ x = ↑k → ∑ η ∈ paths t tw γ p sh x_1 x, vv ^ #η ≤ …
    --> hk : ξ x - ξ x = ↑k;  h : p x = p x;  c : ∀ η ∈ paths 𝓔 tw γ p sh x x, η = ∅
    --> e : ∅ ∈ paths 𝓔 tw γ p sh x x
    --> ⊢ ∑ η ∈ paths 𝓔 tw γ p sh x x, vv ^ #η ≤ 0.43585 ^ k + 0.43585 ^ (2 * ↑L - k)
    obtain ⟨j, rfl⟩ := (ZMod.intCast_zmod_eq_zero_iff_dvd ..).1 (hk ▸ sub_self _)
    --> j : ℤ;  hk : ξ x - ξ x = ↑(↑(2 * L) * j)
    --> ⊢ ∑ η ∈ paths 𝓔 tw γ p sh x x, vv ^ #η ≤ 0.43585 ^ (↑(2 * L) * j) + 0.43585 ^ (2 * ↑L - ↑(2 * L) * j)
    rw [eq_singleton_iff_unique_mem.2 ⟨e, c⟩]; simp
    --> ⊢ 1 ≤ 0.43585 ^ (2 * ↑L * j) + 0.43585 ^ (2 * ↑L - 2 * ↑L * j)
    obtain h | h := le_or_gt j 0 <;> [apply le_add_of_le_of_nonneg _ (z _); apply le_add_of_nonneg_of_le (z _)] <;>
      exact one_le_zpow_of_nonpos₀ (by norm_num) (by norm_num) (by nlinarith only [h])
  --> h : ¬p x = p t
  grw [← (a ..).2, ← (b ..).2, ← sum_add_distrib]
  --> ⊢ … ≤ ∑ x ∈ univ.erase (d.1, !d.2), (0.14889 * tilt (k + 1 * dc s x) (1 * dc s x) + 0.14889 * tilt (2 * ↑L - k + -1 * dc s x) (-1 * dc s x))
  let e (d : Dir) := (p (if d.2 then x - γ d.1 else x), d.1)
  let y (d : Dir) := if d.2 then x - γ d.1 else x + γ d.1
  refine (sum_peel ((univ.erase (d.1, !d.2)).filter (e · ∈ 𝓔)) e (fun d => paths (𝓔.erase (e d)) tw γ p sh (y d) t) fun η k => ?_).trans ?_
  --> hk : ξ x - ξ t = ↑k✝;  η : Finset (V × Fin 3);  k : η ∈ paths 𝓔 tw γ p sh x t
  --> ⊢ ∃ i ∈ {x ∈ univ.erase (d.1, !d.2) | e x ∈ 𝓔}, e i ∈ η ∧ η.erase (e i) ∈ paths (𝓔.erase (e i)) tw γ p sh (y i) t
  · simp only [paths, mem_filter, mem_powerset] at k ⊢
    --> k : η ⊆ 𝓔 ∧ (∀ ζ ⊆ η, Cyc (⇑p ∘ γ) ζ → ζ = ∅) ∧ (∀ (σ : V → Bool), chr η (eb (⇑p ∘ γ) σ) = sp (σ (p x)) * sp (σ (p t))) ∧ chr η tw = sp (sh x) * sp (sh t)
    --> ⊢ ∃ i, (i ∈ univ.erase (d.1, !d.2) ∧ e i ∈ 𝓔) ∧ e i ∈ η ∧ η.erase (e i) ⊆ 𝓔.erase (e i) ∧ (∀ ζ ⊆ η.erase (e i), Cyc (⇑p ∘ γ) ζ → ζ = ∅) ∧ (∀ (σ : V → Bool), chr (η.erase (e i)) (eb (⇑p ∘ γ) σ) = sp (σ (p (y i))) * sp (σ (p t))) ∧ chr (η.erase (e i)) tw = sp (sh (y i)) * sp (sh t)
    obtain ⟨k0, k1, k2, k3⟩ := k
    --> k : ℤ;  hk : ξ x - ξ t = ↑k;  k0 : η ⊆ 𝓔;  k1 : ∀ ζ ⊆ η, Cyc (⇑p ∘ γ) ζ → ζ = ∅
    --> k2 : ∀ (σ : V → Bool), chr η (eb (⇑p ∘ γ) σ) = sp (σ (p x)) * sp (σ (p t))
    --> k3 : chr η tw = sp (sh x) * sp (sh t)
    obtain ⟨⟨u, i⟩, m, n⟩ := exists_ne_one_of_prod_ne_one ((k2 (p x = ·)).trans_ne (by norm_num [h]))
    --> u : V;  i : Fin 3;  m : (u, i) ∈ η;  n : sp (eb (⇑p ∘ γ) (fun x_1 => decide (p x = x_1)) (u, i)) ≠ 1
    obtain ⟨f, hf⟩ : ∃ f, e f = (u, i) := ⟨(i, p x ≠ u), by simp [e, eb, sp, apply_ite p] at n ⊢; clear * - n; /-> n : ¬(p x = u ↔ p x = u + p (γ i)) ∧ ¬-1 = 1  ⊢ (if p x = u then p x else p x - p (γ i)) = u -/ grind⟩
    rw [← hf] at m
    --> m : e f ∈ η
    refine ⟨f, ⟨mem_erase.2 ⟨by clear * - k0 m hd; grind, mem_univ _⟩, k0 m⟩, m, erase_subset_erase _ k0, fun _ h => k1 _ (h.trans (erase_subset ..)), ?_⟩
    --> ⊢ (∀ (σ : V → Bool), chr (η.erase (e f)) (eb (⇑p ∘ γ) σ) = sp (σ (p (y f))) * sp (σ (p t))) ∧ chr (η.erase (e f)) tw = sp (sh (y f)) * sp (sh t)
    simp only [chr_erase m, k2, k3, ← sp_xor]; simp only [e, y, ht]; /-> ⊢ (∀ (σ : V → Bool), sp (eb (⇑p ∘ γ) σ (p (if f.2 = true then x - γ f.1 else x), f.1) ^^ (σ (p x) ^^ σ (p t))) = sp (σ (p (if f.2 = true then x - γ f.1 else x + γ f.1)) ^^ σ (p t))) ∧ sp (sh (if f.2 = true then x - γ f.1 else x) ^^ sh ((if f.2 = true then x - γ f.1 else x) + γ f.1) ^^ (sh x ^^ sh t)) = sp (sh (if f.2 = true then x - γ f.1 else x + γ f.1) ^^ sh t) -/ obtain ⟨i, _ | _⟩ := f <;> simp [eb, Bool.xor_left_comm]
  --> ⊢ ∑ i ∈ univ.erase (d.1, !d.2) with e i ∈ 𝓔, 0.14889 * ∑ η ∈ paths (𝓔.erase (e i)) tw γ p sh (y i) t, vv ^ #η ≤ …
  rw [sum_filter]; gcongr 1 with f; split
  --> f : Dir;  a✝ : f ∈ univ.erase (d.1, !d.2);  h✝ : e f ∈ 𝓔
  --> ⊢ 0.14889 * ∑ η ∈ paths (𝓔.erase (e f)) tw γ p sh (y f) t, vv ^ #η ≤ 0.14889 * tilt (k + 1 * dc s f) (1 * dc s f) + 0.14889 * tilt (2 * ↑L - k + -1 * dc s f) (-1 * dc s f)
  · rw [show 2 * L - k + -1 * dc s f = 2 * L - (k + dc s f) by ring, ← mul_add]; nth_rw 1 [one_mul]; gcongr
    --> ⊢ … ≤ tilt (k + dc s f) (1 * dc s f) + tilt (2 * ↑L - (k + dc s f)) (-1 * dc s f)
    refine ih _ (erase_ssubset ‹_›) _ _ _ ?_ ?_ <;> obtain ⟨i, _ | _⟩ := f <;> simp [e, y, hξ, ← hk] <;> simp [dc, dz] <;> split_ifs <;> ring
  --> f : Dir;  a✝ : f ∈ univ.erase (d.1, !d.2);  h✝ : e f ∉ 𝓔
  --> ⊢ 0 ≤ 0.14889 * tilt (k + 1 * dc s f) (1 * dc s f) + 0.14889 * tilt (2 * ↑L - k + -1 * dc s f) (-1 * dc s f)
  · grw [← (a ..).1, ← (b ..).1]; /-> ⊢ 0 ≤ 0.14889 * 0.43585 ^ (k + 1 * dc s f) + 0.14889 * 0.43585 ^ (2 * ↑L - k + -1 * dc s f) -/ positivity

include hξ in
theorem cover [NeZero L] (hp : Surjective p) (κ) (hκ : ∀ x, p x = 0 ↔ x = 0 ∨ x = κ) (hL : ξ κ = L) (Λ' : Finset V') (𝓔' : Finset (V' × Fin 3))
    (hΛ : ∀ x, x ∈ Λ' ↔ p x ∈ Λ) (h𝓔 : ∀ e, e ∈ 𝓔' ↔ (p e.1, e.2) ∈ 𝓔) (x y) (hx : ξ x = 0) (hy : y ∉ Λ) : let Z := Zf (p ∘ γ) Λ 𝓔 (p x) 1 * Zf (p ∘ γ) Λ 𝓔 y 1
    |Z - Zf γ Λ' 𝓔' x 1| ≤ 4 * (#𝓔 * (0.56 * 0.43585 ^ L)) * Z := by
  have L0 := NeZero.pos L
  --> L0 : 0 < L
  obtain ⟨sh, s0, s1⟩ : ∃ sh : V' → Bool, sh x = false ∧ ∀ x, sh (x + κ) = !sh x := ⟨fun x => L ≤ (ξ x).val, by simp [hx, L0.ne'], fun x => by
    --> hx : ξ x✝ = 0  ⊢ (fun x => decide (L ≤ (ξ x).val)) (x + κ) = !(fun x => decide (L ≤ (ξ x).val)) x
    have := (ξ x).val_lt; simp only [map_add, hL, ZMod.val_add, ZMod.val_cast_of_lt (show L < 2 * L by omega)]
    --> this : (ξ x).val < 2 * L  ⊢ decide (L ≤ ((ξ x).val + L) % (2 * L)) = !decide (L ≤ (ξ x).val)
    rw [Nat.add_mod_eq_ite, Nat.mod_eq_of_lt this, Nat.mod_eq_of_lt (by omega)]; clear * - this; /-> ⊢ decide (L ≤ if 2 * L ≤ (ξ x).val + L then (ξ x).val + L - 2 * L else (ξ x).val + L) = !decide (L ≤ (ξ x).val) -/ grind⟩
  have k0 := (hκ κ).2 (.inr rfl)
  --> k0 : p κ = 0
  have k1 (x y) (h : p x = p y) : x = y ∨ x = y + κ := by simpa [h, sub_eq_iff_eq_add'] using hκ (x - y)
  have hi (x y) (h : p x = p y) (k : sh x = sh y) : x = y := (k1 x y h).resolve_right fun e => by simp [e, s1] at k
  have this (x b) : ∃ y, p y = x ∧ sh y = b := by obtain ⟨x, rfl⟩ := hp x; by_cases h : sh x = b; /-> x : V';  h : sh x = b  ⊢ ∃ y, p y = p x ∧ sh y = b -/ exacts [⟨x, rfl, h⟩, ⟨x + κ, by simpa [k0, s1, Bool.eq_not]⟩]
  choose lf l0 l1 using this
  --> lf : V → Bool → V';  l0 : ∀ (x : V) (b : Bool), p (lf x b) = x
  --> l1 : ∀ (x : V) (b : Bool), sh (lf x b) = b
  have l2 (x) : lf (p x) (sh x) = x := hi _ _ (l0 ..) (l1 ..)
  obtain ⟨tw, ht⟩ : ∃ tw : _ → _, ∀ x i, tw (p x, i) = (sh x ^^ sh (x + γ i)) := ⟨fun e => sh (lf e.1 false + γ e.2), fun x i => by
    --> hx : ξ x✝ = 0;  s0 : sh x✝ = false;  i : Fin 3
    --> ⊢ (fun e => sh (lf e.1 false + γ e.2)) (p x, i) = (sh x ^^ sh (x + γ i))
    have := l1 (p x) false; /-> this : sh (lf (p x) false) = false -/ obtain h | h := k1 _ x (l0 _ false) <;> simp [h, s1] at this <;> simp [h, this, add_right_comm _ κ, s1]⟩
  --> tw : V × Fin 3 → Bool;  ht : ∀ (x : V') (i : Fin 3), tw (p x, i) = (sh x ^^ sh (x + γ i))
  have z (x) : 0 ≤ Zf (p ∘ γ) Λ 𝓔 x 1 := by rw [Zf_one]; /-> ⊢ 0 ≤ ∑ k, wt (⇑p ∘ γ) Λ 𝓔 (3 / 20) x plus k -/ exact sum_nonneg fun _ _ => wt_nn _ _ _ (by norm_num) ..
  refine (Eq.trans_le ?_ (twisted (p ∘ γ) Λ 𝓔 tw (p x) y hy)).trans (mul_le_mul_of_nonneg_right ?_ (mul_nonneg (z _) (z _)))
  --> ⊢ |… - Zf γ Λ' 𝓔' x 1| = |Zf (⇑p ∘ γ) Λ 𝓔 (p x) 1 * Zf (⇑p ∘ γ) Λ 𝓔 y 1 - ∑ τ ∈ cfgs Λ plus, Zf (⇑p ∘ γ) Λ 𝓔 (p x) fun e => sp (τ e.1 && tw e) * (1 + sp (eb (⇑p ∘ γ) τ e))|
  · congr 2; unfold Zf; rw [← sum_product']; symm
    --> ⊢ ∑ x_1 ∈ cfgs Λ plus ×ˢ cfgs Λ plus, sp (x_1.2 (p x)) * rexp (∑ e ∈ 𝓔, 3 / 20 * (sp (eb (⇑p ∘ γ) x_1.2 e) * (fun e => sp (x_1.1 e.1 && tw e) * (1 + sp (eb (⇑p ∘ γ) x_1.1 e))) e)) = ∑ σ ∈ cfgs Λ' plus, sp (σ x) * rexp (∑ e ∈ 𝓔', 3 / 20 * (sp (eb γ σ e) * 1 e))
    refine sum_nbij' (fun σ x => σ.2 (p x) ^^ (sh x && σ.1 (p x))) (fun σ => (fun x => σ (lf x false) ^^ σ (lf x true), fun x => σ (lf x false)))
      (by simp +contextual [hΛ]) (by simp +contextual [hΛ, l0]) (by simp [l0, l1]) (fun σ _ => funext fun x => by have := l2 x; cases h : sh x <;> simp_all only <;> simp [*]) fun σ _ => ?_
    --> σ : (V → Bool) × (V → Bool);  x✝ : σ ∈ cfgs Λ plus ×ˢ cfgs Λ plus
    --> ⊢ sp (σ.2 (p x)) * rexp (∑ e ∈ 𝓔, 3 / 20 * (sp (eb (⇑p ∘ γ) σ.2 e) * (fun e => sp (σ.1 e.1 && tw e) * (1 + sp (eb (⇑p ∘ γ) σ.1 e))) e)) = sp ((fun x => σ.2 (p x) ^^ sh x && σ.1 (p x)) x) * rexp (∑ e ∈ 𝓔', 3 / 20 * (sp (eb γ (fun x => σ.2 (p x) ^^ sh x && σ.1 (p x)) e) * 1 e))
    simp only [s0, Bool.false_and, Bool.xor_false]; congr 2
    --> ⊢ ∑ x ∈ 𝓔, 3 / 20 * (sp (eb (⇑p ∘ γ) σ.2 x) * (sp (σ.1 x.1 && tw x) * (1 + sp (eb (⇑p ∘ γ) σ.1 x)))) = ∑ e ∈ 𝓔', …
    rw [← sum_nbij' (s := 𝓔 ×ˢ univ) (t := 𝓔') (fun e => (lf e.1.1 e.2, e.1.2)) (fun e => ((p e.1, e.2), sh e.1)) (by simp [h𝓔, l0]) (by simp [h𝓔]) (by simp [l0, l1]) (by simp [l2]) fun _ _ => rfl, sum_product]
    --> ⊢ … = ∑ x ∈ 𝓔, ∑ y, 3 / 20 * (sp (eb γ … (lf (x, y).1.1 (x, y).2, (x, y).1.2)) * 1 (lf (x, y).1.1 (x, y).2, (x, y).1.2))
    apply sum_congr rfl; rintro ⟨x, i⟩ -
    --> hx : ξ x✝¹ = 0;  s0 : sh x✝¹ = false;  x : V;  i : Fin 3
    --> ⊢ 3 / 20 * (sp (eb (⇑p ∘ γ) σ.2 (x, i)) * (sp (σ.1 (x, i).1 && tw (x, i)) * (1 + sp (eb (⇑p ∘ γ) σ.1 (x, i))))) = ∑ y, 3 / 20 * (sp (eb γ … (lf ((x, i), y).1.1 ((x, i), y).2, ((x, i), y).1.2)) * 1 (lf ((x, i), y).1.1 ((x, i), y).2, ((x, i), y).1.2))
    have this (b) : sh (lf x b + γ i) = (b ^^ tw (x, i)) := by have := ht (lf x b) i; simp [l0, l1] at this; /-> this : tw (x, i) = (b ^^ sh (lf x b + γ i)) -/ simp [this]
    simp [eb, this, l0, l1]; /-> ⊢ 3 / 20 * (sp (σ.2 x ^^ σ.2 (x + p (γ i))) * (sp (σ.1 x && tw (x, i)) * (1 + sp (σ.1 x ^^ σ.1 (x + p (γ i)))))) = 3 / 20 * sp (σ.2 x != (σ.1 x != (σ.2 (x + p (γ i)) ^^ !tw (x, i) && σ.1 (x + p (γ i))))) + 3 / 20 * sp (σ.2 x != (σ.2 (x + p (γ i)) ^^ tw (x, i) && σ.1 (x + p (γ i)))) -/ cases tw (x, i) <;> cases σ.1 x <;> simp [sp_xor] <;> ring
  --> ⊢ 4 * ∑ η ∈ odds (⇑p ∘ γ) 𝓔 tw, vv ^ #η ≤ 4 * (↑(#𝓔) * (0.56 * 0.43585 ^ L))
  grw [sum_peel 𝓔 id (fun e => paths (𝓔.erase e) tw γ p sh (lf e.1 false + γ e.2) (lf e.1 false + κ)) fun η h => ?_, sum_le_card_nsmul _ _ (0.56 * 0.43585 ^ L : ℝ) fun e _ => ?_, nsmul_eq_mul]
  --> e : V × Fin 3;  x✝ : e ∈ 𝓔
  --> ⊢ 0.14889 * ∑ η ∈ paths (𝓔.erase e) tw γ p sh (lf e.1 false + γ e.2) (lf e.1 false + κ), vv ^ #η ≤ 0.56 * 0.43585 ^ L
  · obtain ⟨x, i⟩ := e; grw [paths_le _ hi ht hξ _ _ (i, false) (L + dc s (i, false)) (by simp [l0]) (by have := ZMod.natCast_self (2 * L); push_cast at this; simp [hξ, hL]; /-> hx : ξ x✝¹ = 0;  s0 : sh x✝¹ = false;  x : V;  i : Fin 3;  x✝ : (x, i) ∈ 𝓔;  this : 2 * ↑L = 0  ⊢ ↑(dc s (i, false)) - ↑L = ↑L + ↑(dc s (i, false)) -/ linear_combination -this),
      show 2 * L - (L + dc s (i, false)) = L + -dc s (i, false) by ring]
    --> hx : ξ x✝¹ = 0;  s0 : sh x✝¹ = false;  x : V;  i : Fin 3;  x✝ : (x, i) ∈ 𝓔
    --> ⊢ 0.14889 * (tilt (↑L + dc s (i, false)) (1 * dc s (i, false)) + tilt (↑L + -dc s (i, false)) (-1 * dc s (i, false))) ≤ 0.56 * 0.43585 ^ L
    simp only [tilt, zpow_add₀ (show (0.43585 : ℝ) ≠ 0 by norm_num), zpow_natCast]
    --> ⊢ 0.14889 * (0.43585 ^ L * 0.43585 ^ dc s (i, false) * (1.52 * (1 - 0.14889 / 0.43585 ^ (1 * dc s (i, false)))) + 0.43585 ^ L * 0.43585 ^ (-dc s (i, false)) * (1.52 * (1 - 0.14889 / 0.43585 ^ (-1 * dc s (i, false))))) ≤ 0.56 * 0.43585 ^ L
    have : 0 ≤ (0.43585 : ℝ) ^ L := by positivity
    generalize (0.43585 : ℝ) ^ L = u at *
    --> u : ℝ;  this : 0 ≤ u
    --> ⊢ 0.14889 * (u * 0.43585 ^ dc s (i, false) * … + u * 0.43585 ^ (-dc s (i, false)) * …) ≤ 0.56 * u
    obtain h | h | h := (by decide : ∀ s d, dc s d = 0 ∨ dc s d = 1 ∨ dc s d = -1) s (i, false) <;> norm_num [h] <;> linarith only [this]
  --> η : Finset (V × Fin 3);  h : η ∈ odds (⇑p ∘ γ) 𝓔 tw
  --> ⊢ ∃ i ∈ 𝓔, id i ∈ η ∧ η.erase (id i) ∈ paths (𝓔.erase i) tw γ p sh (lf i.1 false + γ i.2) (lf i.1 false + κ)
  simp [odds] at h; obtain ⟨h0, h⟩ := h
  --> h0 : η ⊆ 𝓔;  h : Minimal (fun η => Cyc (⇑p ∘ γ) η ∧ chr η tw = -1) η
  obtain ⟨⟨x, i⟩, m, -⟩ := exists_ne_one_of_prod_ne_one (h.1.2.trans_ne (by norm_num))
  --> hx : ξ x✝ = 0;  s0 : sh x✝ = false;  x : V;  i : Fin 3;  m : (x, i) ∈ η
  refine ⟨_, h0 m, m, ?_⟩
  --> ⊢ η.erase (id (x, i)) ∈ paths (𝓔.erase (x, i)) tw γ p sh (lf (x, i).1 false + γ (x, i).2) (lf (x, i).1 false + κ)
  simp only [paths, mem_filter, mem_powerset, id, chr_erase m, h.1.1 _, h.1.2]
  --> ⊢ η.erase (x, i) ⊆ 𝓔.erase (x, i) ∧ (∀ ζ ⊆ η.erase (x, i), Cyc (⇑p ∘ γ) ζ → ζ = ∅) ∧ (∀ (σ : V → Bool), sp (eb (⇑p ∘ γ) σ (x, i)) * 1 = sp (σ (p (lf x false + γ i))) * sp (σ (p (lf x false + κ)))) ∧ sp (tw (x, i)) * -1 = sp (sh (lf x false + γ i)) * sp (sh (lf x false + κ))
  refine ⟨erase_subset_erase _ h0, fun ζ a b => ?_, by simp [eb, l0, k0, sp_xor, mul_comm], by have := ht (lf x false) i; simp [l0, l1] at this; /-> this : tw (x, i) = sh (lf x false + γ i)  ⊢ sp (tw (x, i)) * -1 = sp (sh (lf x false + γ i)) * sp (sh (lf x false + κ)) -/ simp [this, s1, l1]⟩
  --> ζ : Finset (V × Fin 3);  a : ζ ⊆ η.erase (x, i);  b : Cyc (⇑p ∘ γ) ζ  ⊢ ζ = ∅
  rw [subset_erase] at a
  --> a : ζ ⊆ η ∧ (x, i) ∉ ζ
  have c (f) : chr (η \ ζ) f * chr ζ f = chr η f := prod_sdiff a.1
  obtain t | t := chr_pm ζ tw
  --> t : chr ζ tw = 1
  · have := h.2 (y := η \ ζ) ⟨fun σ => by simpa [b σ, h.1.1 σ] using c (eb (p ∘ γ) σ), by simpa [t, h.1.2] using c tw⟩ sdiff_subset
    --> this : η ⊆ η \ ζ
    clear * - this a; ext e; have := @this e; /-> e : V × Fin 3;  this : e ∈ η → e ∈ η \ ζ  ⊢ e ∈ ζ ↔ e ∈ ∅ -/ grind
  --> t : chr ζ tw = -1
  · exact (a.2 (h.2 ⟨b, t⟩ a.1 m)).elim

end Is
end
end

section -- I.Deep


/-! The odd eigenvalue hardly depends on the size of the torus. -/
open Finset Real Function Matrix
noncomputable section
namespace Is
set_option maxHeartbeats 300000
set_option autoImplicit false
variable {H n : ℕ} [NeZero n] {l : ℝ}
def uH (n : ℕ) [NeZero n] (H r : ℕ) := av (cfgs (rows H) plus) (Ham (n := n) (EU (slab H))) fun τ : Vx n → Bool => sp (τ (r, 0))
lemma uH_depth (n : ℕ) [NeZero n] (r K : ℕ) : |uH n (r + K) r - prof n r plus| ≤ 76 * ((r + K + 1) * (2 * n ^ 2)) * 0.8 ^ K := by
  refine le_of_tendsto (.abs (.const_sub _ (by simpa [prof] using tav_lim (n := n) plus 0 r 1 (chi {0})))) (Filter.eventually_atTop.2 ⟨r + K, fun H h => ?_⟩)
  --> H : ℕ;  h : r + K ≤ H
  --> ⊢ |uH n (r + K) r - tav H plus 0 r 1 (chi {0})| ≤ 76 * ((↑r + ↑K + 1) * (2 * ↑n ^ 2)) * 0.8 ^ K
  convert locality (n := n) (fun k => slab (r + k)) (slab H) (rows H) K plus (fun τ => sp (τ (r, 0))) (fun _ _ _ _ => by grind) (by grind)
    ⟨by grind, by simp⟩ (fun k ⟨x, i⟩ => by fin_cases i <;> simp [gen] <;> omega) using 1
  --> ⊢ instPreorder.toLE = instLE
  · rfl
  --> ⊢ … = |(av (cfgs (rows H ∩ slab (r + K)) plus) (Ham (EU (slab (r + K)))) fun τ => sp (τ (↑r, 0))) - av (cfgs (rows H) plus) (Ham (EU (slab H))) fun τ => sp (τ (↑r, 0))|
  · simp [tav, FF, chi, lay, uH, show rows H ∩ slab (n := n) (r + K) = rows (r + K) by grind]
  --> ⊢ 76 * ((↑r + ↑K + 1) * (2 * ↑n ^ 2)) * 0.8 ^ K = 76 * ↑(#(slab (r + K))) * 0.8 ^ K
  · simp [slab, card_Tor]; norm_cast; /-> ⊢ (r + K + 1 = r + K + 1 ∨ n = 0) ∨ 0.8 = 0 ∧ ¬K = 0 -/ simp

def gn (a b : ℕ) : Fin 3 → ℤ × ZMod a × ZMod b := ![(1, 0), (0, 1, 0), (0, 1, 1)]
def ED (a b H : ℕ) [NeZero a] [NeZero b] : Finset ((ℤ × ZMod a × ZMod b) × Fin 3) := {e ∈ (Icc 0 (H : ℤ) ×ˢ univ) ×ˢ univ | e.2 = 0 → e.1.1 < H}
def ZD (a b H r : ℕ) [NeZero a] [NeZero b] := Zf (gn a b) (rows H) (ED a b H) (r, 0) 1
lemma uH_eq (n : ℕ) [NeZero n] (H r) : 0 < ZD (2 * n) n H 0 ∧ ZD (2 * n) n H r = uH n H r * ZD (2 * n) n H 0 := by
  have e (r : ℕ) : ZD (2 * n) n H r = ∑ τ ∈ cfgs (rows H) plus, exp (Ham (n := n) (EU (slab H)) τ) * sp (τ (r, 0)) := by
    refine sum_congr rfl fun τ _ => (mul_comm ..).trans (congrArg (exp · * _) (sum_congr ?_ fun e _ => ?_))
    --> τ : ℤ × ZMod (2 * n) × ZMod n → Bool;  x✝ : τ ∈ cfgs (rows H) plus  ⊢ ED (2 * n) n H = EU (slab H)
    · show Finset.filter (α := Ed n) (fun e => e.2 = 0 → e.1.1 < H) ((Icc 0 (H : ℤ) ×ˢ univ) ×ˢ univ) = _
      --> ⊢ {e ∈ (Icc 0 ↑H ×ˢ univ) ×ˢ univ | e.2 = 0 → e.1.1 < ↑H} = EU (slab H)
      ext ⟨x, i⟩; fin_cases i <;> simp [gen]; /-> x : Vx n  ⊢ 0 ≤ x.1 → x.1 ≤ ↑H → x.1 < ↑H → 0 ≤ x.1 + 1 -/ omega
    --> τ : ℤ × ZMod (2 * n) × ZMod n → Bool;  x✝¹ : τ ∈ cfgs (rows H) plus
    --> e : (ℤ × ZMod (2 * n) × ZMod n) × Fin 3;  x✝ : e ∈ EU (slab H)
    --> ⊢ 3 / 20 * (sp (eb (gn (2 * n) n) τ e) * 1 e) = 3 / 20 * ew e τ
    · rw [eb, sp_xor, Pi.one_apply, mul_one]; /-> ⊢ 3 / 20 * (sp (τ e.1) * sp (τ (e.1 + gn (2 * n) n e.2))) = 3 / 20 * ew e τ -/ rfl
  have z : ZD (2 * n) n H 0 = Zs (cfgs (rows H) plus) (Ham (n := n) (EU (slab H))) := (e 0).trans (sum_congr rfl fun τ h => by simp [mem_cfgs.1 h (0, 0)])
  rw [z, e, uH, av, div_mul_cancel₀ _ (Zs_pos cfgs_ne _).ne']; /-> ⊢ 0 < Zs (cfgs (rows H) plus) (Ham (EU (slab H))) ∧ ∑ τ ∈ cfgs (rows H) plus, rexp (Ham (EU (slab H)) τ) * sp (τ (↑r, 0)) = ∑ x ∈ cfgs (rows H) plus, rexp (Ham (EU (slab H)) x) * sp (x (↑r, 0)) -/ exact ⟨Zs_pos cfgs_ne _, rfl⟩

lemma half_ker (x : ZMod (2 * n)) : (x.cast : ZMod n) = 0 ↔ x = 0 ∨ x = n := by
  have := NeZero.pos n; have := x.val_lt
  --> this✝ : 0 < n;  this : x.val < 2 * n
  rw [← ZMod.natCast_val, ZMod.natCast_eq_zero_iff, ← ZMod.val_eq_zero, ← (ZMod.val_injective _).eq_iff, ZMod.val_cast_of_lt (by omega)]
  --> ⊢ n ∣ x.val ↔ x.val = 0 ∨ x.val = n
  exact ⟨fun h => or_iff_not_imp_left.2 (Nat.eq_of_dvd_of_lt_two_mul · h this), by rintro (h | h) <;> simp [h]⟩
lemma ZD_cover {a b m L : ℕ} [NeZero a] [NeZero b] [NeZero m] [NeZero L] (ha : a ∣ 2 * L) (hb : b ∣ m) (d : ZMod m →+ ZMod (2 * L)) (s : Bool) (hd : d 1 = if s then 2 else 0)
    (κ : _ × _) (hκ : ∀ x : _ × _, ZMod.castHom ha (ZMod a) x.1 = 0 ∧ ZMod.castHom hb (ZMod b) x.2 = 0 ↔ x = 0 ∨ x = κ) (hL : κ.1 - d κ.2 = L) {H r} {u δ : ℝ} (u0 : 0 ≤ u)
    (h : 0 < ZD a b H 0 ∧ ZD a b H r = u * ZD a b H 0) (hδ : 6.72 * (H + 1) * a * b * 0.43585 ^ L ≤ δ) (δ1 : δ ≤ 0.1) :
    ∃ w, (0 < ZD (2 * L) m H 0 ∧ ZD (2 * L) m H r = w * ZD (2 * L) m H 0) ∧ |w - u| ≤ 2.3 * δ * u := by
  suffices ∀ r, 0 ≤ ZD a b H r → |ZD a b H r * ZD a b H 0 - ZD (2 * L) m H r| ≤ δ * (ZD a b H r * ZD a b H 0) by
    --> this : ∀ (r : ℕ), 0 ≤ ZD a b H r → |ZD a b H r * ZD a b H 0 - ZD (2 * L) m H r| ≤ δ * (ZD a b H r * ZD a b H 0)
    obtain ⟨z0, h⟩ := h
    --> z0 : 0 < ZD a b H 0;  h : ZD a b H r = u * ZD a b H 0
    have p := abs_le.1 (this 0 z0.le); have q := abs_le.1 (this r (by rw [h]; positivity)); have d0 : 0 ≤ δ := hδ.trans' (by positivity)
    --> p : -(δ * (ZD a b H 0 * ZD a b H 0)) ≤ ZD a b H 0 * ZD a b H 0 - ZD (2 * L) m H 0 ∧ ZD a b H 0 * ZD a b H 0 - ZD (2 * L) m H 0 ≤ δ * (ZD a b H 0 * ZD a b H 0)
    --> q : -(δ * (ZD a b H r * ZD a b H 0)) ≤ ZD a b H r * ZD a b H 0 - ZD (2 * L) m H r ∧ ZD a b H r * ZD a b H 0 - ZD (2 * L) m H r ≤ δ * (ZD a b H r * ZD a b H 0)
    rw [h, mul_assoc] at q; replace z0 := mul_pos z0 z0
    --> q : -(δ * (u * (ZD a b H 0 * ZD a b H 0))) ≤ u * (ZD a b H 0 * ZD a b H 0) - ZD (2 * L) m H r ∧ u * (ZD a b H 0 * ZD a b H 0) - ZD (2 * L) m H r ≤ δ * (u * (ZD a b H 0 * ZD a b H 0))
    --> z0 : 0 < ZD a b H 0 * ZD a b H 0
    generalize ZD a b H 0 * ZD a b H 0 = z, ZD (2 * L) m H 0 = x, ZD (2 * L) m H r = y at *
    --> z x y : ℝ;  p : -(δ * z) ≤ z - x ∧ z - x ≤ δ * z
    --> q : -(δ * (u * z)) ≤ u * z - y ∧ u * z - y ≤ δ * (u * z);  z0 : 0 < z
    --> ⊢ ∃ w, (0 < x ∧ y = w * x) ∧ |w - u| ≤ 2.3 * δ * u
    have x1 : 0.9 * z ≤ x := by nlinarith only [p.2, δ1, z0]
    have x0 : 0 < x := by linarith only [x1, z0]
    refine ⟨y / x, ⟨x0, by field_simp⟩, abs_sub_le_iff.2 ⟨?_, ?_⟩⟩ <;> field_simp <;>
      linarith only [q.1, q.2, mul_le_mul_of_nonneg_left p.1 u0, mul_le_mul_of_nonneg_left p.2 u0, mul_le_mul_of_nonneg_left x1 (mul_nonneg d0 u0), show 0 ≤ δ * u * z by positivity]
  intro r r0; have z0 := h.1
  --> h : 0 < ZD a b H 0 ∧ ZD a b H r✝ = u * ZD a b H 0;  r0 : 0 ≤ ZD a b H r;  z0 : 0 < ZD a b H 0
  let p := (AddMonoidHom.id ℤ).prodMap ((ZMod.castHom ha (ZMod a)).toAddMonoidHom.prodMap (ZMod.castHom hb (ZMod b)).toAddMonoidHom)
  have := cover (rows H) (ED a b H) (γ := gn (2 * L) m) (p := p) (ξ := (.fst .. - d.comp (.snd ..)).comp (.snd ..)) (s := s) (fun i => by fin_cases i <;> cases s <;> simp [gn, dc, dz, hd]; /-> hd : d 1 = if true = true then 2 else 0  ⊢ 1 - 2 = -1 -/ ring)
    (surjective_id.prodMap ((ZMod.castHom_surjective ha).prodMap (ZMod.castHom_surjective hb))) (0, κ) (fun x => by have := hκ x.2; simp [p, Prod.ext_iff] at this ⊢; simp [this, and_or_left]) hL
    (rows H) (ED _ _ H) (by simp [p]) (by simp [p, ED]) (r, 0) (0, 0) (by simp) (by simp)
  --> this : have Z := Zf (⇑p ∘ gn (2 * L) m) (rows H) (ED a b H) (p (↑r, 0)) 1 * Zf (⇑p ∘ gn (2 * L) m) (rows H) (ED a b H) (0, 0) 1; |Z - Zf (gn (2 * L) m) (rows H) (ED (2 * L) m H) (↑r, 0) 1| ≤ 4 * (↑(#(ED a b H)) * (0.56 * 0.43585 ^ L)) * Z
  rw [show p ∘ gn _ _ = gn a b by funext i; fin_cases i <;> simp [p, gn, Prod.ext_iff, -ZMod.castHom_apply], show p (r, 0) = (↑r, 0) by simp [p, Prod.ext_iff]] at this
  --> this : have Z := Zf (gn a b) (rows H) (ED a b H) (↑r, 0) 1 * Zf (gn a b) (rows H) (ED a b H) (0, 0) 1; …
  refine this.trans (mul_le_mul_of_nonneg_right ?_ (mul_nonneg r0 z0.le))
  --> ⊢ 4 * (↑(#(ED a b H)) * (0.56 * 0.43585 ^ L)) ≤ δ
  grw [← hδ, ED, card_filter_le]; simp; /-> ⊢ 4 * ((↑H + 1) * (↑a * ↑b) * 3 * (0.56 * 0.43585 ^ L)) ≤ 6.72 * (↑H + 1) * ↑a * ↑b * 0.43585 ^ L -/ linarith

def wind (n : ℕ) : ℝ := n ^ 2 * 0.19 ^ n
omit [NeZero n] in
lemma wind_le (hn : 30 ≤ n) : 0 < wind n ∧ n ^ 2 * wind n ≤ 1.9e-16 ∧ wind n ≤ 1e-9 ∧ wind (2 * n) ≤ 0.001 * wind n := by
  have h : n ^ 2 * wind n ≤ 1.9e-16 := by
    induction n, hn using Nat.le_induction with
    --> ⊢ ↑30 ^ 2 * wind 30 ≤ 19e-17
    | base => norm_num [wind]
    --> ih : ↑n ^ 2 * wind n ≤ 19e-17  ⊢ ↑(n + 1) ^ 2 * wind (n + 1) ≤ 19e-17
    | succ n hn ih => rify at hn; grw [← ih, wind, wind, Nat.cast_succ, show (1 : ℝ) ≤ n / 30 by rwa [one_le_div₀]; simp, pow_succ _ n]; grw [show (1 : ℝ) ≤ n / 30 by linarith]; /-> hn : 30 ≤ ↑n  ⊢ (↑n + ↑n / 30) ^ 2 * ((↑n + ↑n / 30) ^ 2 * (0.19 ^ n * 0.19)) ≤ ↑n ^ 2 * (↑n ^ 2 * 0.19 ^ n) -/ linarith [show (0 : ℝ) ≤ n ^ 4 * 0.19 ^ n by positivity]
  have p : 0 < wind n := by unfold wind; /-> ⊢ 0 < ↑n ^ 2 * 0.19 ^ n -/ positivity
  refine ⟨p, h, ?_, ?_⟩ <;> nth_grw 1 [← hn] at h; /-> h : ↑30 ^ 2 * wind n ≤ 19e-17  ⊢ wind n ≤ 1e-9 -/ linarith
  --> h : ↑30 ^ 2 * wind n ≤ 19e-17  ⊢ wind (2 * n) ≤ 1e-3 * wind n
  rw [wind] at h; nth_grw 1 [← hn] at h
  --> h : ↑30 ^ 2 * (↑30 ^ 2 * 0.19 ^ n) ≤ 19e-17
  rw [wind, two_mul, pow_add]; nth_grw 1 [show (0.19 : ℝ) ^ n ≤ 0.00025 by linarith]; push_cast [wind]; /-> ⊢ (↑n + ↑n) ^ 2 * (25e-5 * 0.19 ^ n) ≤ 1e-3 * (↑n ^ 2 * 0.19 ^ n) -/ linarith

lemma prof_dbl (hn : 30 ≤ n) {r R : ℕ} (hR : n ^ 2 ≤ R) (hB : R * wind n ≤ 0.0005) (hr : r ≤ R) : |prof (2 * n) r plus - prof n r plus| ≤ 750 * (R * wind n) * |prof n r plus| + 0.01 * 0.3 ^ R := by
  have R0 : 250 ≤ R := by grw [← hR, ← hn]; /-> ⊢ 250 ≤ 30 ^ 2 -/ simp
  have R1 : (1 : ℝ) ≤ R / 10 := by grw [← R0]; /-> ⊢ 1 ≤ ↑250 / 10 -/ norm_num
  have R2 : (R : ℝ) ≤ 1.03 ^ R := by
    clear * - R0
    induction R, R0 using Nat.le_induction with
    --> ⊢ ↑250 ≤ 1.03 ^ 250
    | base => norm_num
    --> hn : 250 ≤ n;  ih : ↑n ≤ 1.03 ^ n  ⊢ ↑(n + 1) ≤ 1.03 ^ (n + 1)
    | succ n hn ih => rify at hn; push_cast [pow_succ]; /-> hn : 250 ≤ ↑n  ⊢ ↑n + 1 ≤ 1.03 ^ n * 1.03 -/ linarith
  have e (m) [NeZero m] (h : m ^ 2 ≤ 4 * R) : |uH m (r + 6 * R) r - prof m r plus| ≤ 0.004 * 0.3 ^ R := by
    grw [uH_depth, ← Nat.cast_pow, h, hr, R1, pow_mul]; push_cast; repeat grw [R2]
    --> ⊢ 76 * ((1.03 ^ R + 6 * 1.03 ^ R + 1.03 ^ R / 10) * (2 * (4 * 1.03 ^ R))) * (0.8 ^ 6) ^ R ≤ 4e-3 * 0.3 ^ R
    trans 4316.8 * (1.03 * 1.03 * 0.8 ^ 6) ^ R; simp only [mul_pow]; /-> ⊢ … ≤ 4316.8 * (1.03 ^ R * 1.03 ^ R * (0.8 ^ 6) ^ R) -/ linarith
    --> ⊢ 4316.8 * (1.03 * 1.03 * 0.8 ^ 6) ^ R ≤ 4e-3 * 0.3 ^ R
    grw [show (1.03 * 1.03 * 0.8 ^ 6 : ℝ) ≤ 0.93 * 0.3 by norm_num, mul_pow, pow_le_pow_of_le_one (a := (0.93 : ℝ)) (by norm_num) (by norm_num) R0, ← mul_assoc]; gcongr; /-> ⊢ 4316.8 * 0.93 ^ 250 ≤ 4e-3 -/ norm_num
  have w := (wind_le hn).1
  --> w : 0 < wind n
  have d : ((r + 6 * R : ℕ) + 1) * n ^ 2 * 0.43585 ^ (2 * n) ≤ 7.1 * (R * wind n) := by grw [hr, R1, pow_mul, show (0.43585 ^ 2 : ℝ) ≤ 0.19 by norm_num, wind]; push_cast; /-> ⊢ (↑R + 6 * ↑R + ↑R / 10) * ↑n ^ 2 * 0.19 ^ n ≤ 7.1 * (↑R * (↑n ^ 2 * 0.19 ^ n)) -/ linarith
  have δ0 : 0 ≤ R * wind n := by positivity
  generalize R * wind n = δ at *; push_cast at d
  --> δ : ℝ;  hB : δ ≤ 5e-4;  δ0 : 0 ≤ δ;  d : (↑r + 6 * ↑R + 1) * ↑n ^ 2 * 0.43585 ^ (2 * n) ≤ 7.1 * δ
  --> ⊢ |prof (2 * n) r plus - prof n r plus| ≤ 750 * δ * |prof n r plus| + 1e-2 * 0.3 ^ R
  have u0 : 0 ≤ uH n (r + 6 * R) r := gks1 _ _ (.spin _)
  obtain ⟨x, h, a⟩ := ZD_cover (L := 2 * n) (δ := 100 * δ) (by simp) dvd_rfl 0 false rfl ((2 * n : ℕ), 0) (by simp [Prod.ext_iff, half_ker, or_and_right]) (by simp) u0 (uH_eq n _ r) (by push_cast; linarith) (by linarith)
  --> x : ℝ
  --> h : 0 < ZD (2 * (2 * n)) n (r + 6 * R) 0 ∧ ZD (2 * (2 * n)) n (r + 6 * R) r = x * ZD (2 * (2 * n)) n (r + 6 * R) 0
  --> a : |x - uH n (r + 6 * R) r| ≤ 2.3 * (100 * δ) * uH n (r + 6 * R) r
  rw [abs_le] at a
  --> a : -(2.3 * (100 * δ) * uH n (r + 6 * R) r) ≤ x - uH n (r + 6 * R) r ∧ x - uH n (r + 6 * R) r ≤ …
  have u1 := mul_le_mul_of_nonneg_right hB u0
  --> u1 : δ * uH n (r + 6 * R) r ≤ 5e-4 * uH n (r + 6 * R) r
  obtain ⟨d, hd⟩ : ∃ d : ZMod (2 * n) →+ ZMod (2 * (2 * n)), ∀ k : ℤ, d k = 2 * k := ⟨ZMod.lift _ ⟨2 • Int.castAddHom _, by simp; exact_mod_cast ZMod.natCast_self _⟩, by simp⟩
  obtain ⟨y, h, b⟩ := ZD_cover (δ := 200 * δ) dvd_rfl (by simp) d true (by simpa using hd 1) (0, n) (by simp [Prod.ext_iff, half_ker, and_or_left])
    (by have a := ZMod.natCast_self (2 * (2 * n)); have b := hd n; push_cast at a b ⊢; linear_combination -a - b) (by linarith) h (by push_cast; linarith) (by linarith)
  --> y : ℝ
  --> h : 0 < ZD (2 * (2 * n)) (2 * n) (r + 6 * R) 0 ∧ ZD (2 * (2 * n)) (2 * n) (r + 6 * R) r = y * ZD (2 * (2 * n)) (2 * n) (r + 6 * R) 0
  --> b : |y - x| ≤ 2.3 * (200 * δ) * x
  obtain rfl := mul_right_cancel₀ h.1.ne' (h.2.symm.trans (uH_eq ..).2)
  --> h : … ∧ … = uH (2 * n) (r + 6 * R) r * …;  b : |uH (2 * n) (r + 6 * R) r - x| ≤ 2.3 * (200 * δ) * x
  have e1 := abs_le.1 (e n (by omega)); have e2 := abs_le.1 (e (2 * n) (by linarith))
  --> e1 : -(4e-3 * 0.3 ^ R) ≤ uH n (r + 6 * R) r - prof n r plus ∧ uH n (r + 6 * R) r - prof n r plus ≤ 4e-3 * 0.3 ^ R
  --> e2 : -(4e-3 * 0.3 ^ R) ≤ uH (2 * n) (r + 6 * R) r - prof (2 * n) r plus ∧ uH (2 * n) (r + 6 * R) r - prof (2 * n) r plus ≤ 4e-3 * 0.3 ^ R
  have p : (0 : ℝ) ≤ 0.3 ^ R := by positivity
  have := mul_le_mul_of_nonneg_left (show 460 * x + 230 * uH n (r + 6 * R) r ≤ 750 * (|prof n r plus| + 0.004 * 0.3 ^ R) by linarith [le_abs_self (prof n r plus)]) δ0
  --> this : δ * (460 * x + 230 * uH n (r + 6 * R) r) ≤ δ * (750 * (|prof n r plus| + 4e-3 * 0.3 ^ R))
  rw [abs_le] at b ⊢; /-> b : -(2.3 * (200 * δ) * x) ≤ uH (2 * n) (r + 6 * R) r - x ∧ uH (2 * n) (r + 6 * R) r - x ≤ 2.3 * (200 * δ) * x  ⊢ -(750 * δ * |prof n r plus| + 1e-2 * 0.3 ^ R) ≤ prof (2 * n) r plus - prof n r plus ∧ prof (2 * n) r plus - prof n r plus ≤ … -/ constructor <;> linarith [mul_le_mul_of_nonneg_right hB p]

lemma HasEig.dbl (h : HasEig n true l) (hl : 0.311 ≤ l) (hu : l ≤ 0.3121) (hn : 30 ≤ n) : ∃ x, HasEig (2 * n) true x ∧ |x - l| ≤ 450 * wind n := by
  have p := h.profile (by omega) (by linarith)
  --> p : ∀ (r : ℕ), |prof n (r + 1) plus - l * prof n r plus| ≤ 254e-4 * 764e-4 ^ r ∧ |prof n r plus - l ^ r| ≤ 0.11 * l ^ r
  have l0 : 0 < l := by linarith
  have u (r) : |prof n r plus| ≤ 1.11 * l ^ r := by linarith [abs_sub_abs_le_abs_sub (prof n r plus) (l ^ r), abs_of_pos (pow_pos l0 r), (p r).2]
  obtain ⟨w0, w1, w2, -⟩ := wind_le hn
  --> w0 : 0 < wind n;  w1 : ↑n ^ 2 * wind n ≤ 19e-17;  w2 : wind n ≤ 1e-9
  have n2 : 99 ≤ n ^ 2 := by grw [← hn]; /-> ⊢ 99 ≤ 30 ^ 2 -/ simp
  have a (r) (hr : r ≤ 12) : |prof (2 * n) r plus - prof n r plus| ≤ 1.6e-13 := by
    grw [prof_dbl hn le_rfl (by push_cast; linarith) (by omega), Nat.cast_pow, w1, u, pow_le_one₀ l0.le (by linarith), pow_le_pow_of_le_one _ _ n2] <;> norm_num
  obtain ⟨x, hx, e⟩ := ex_eig (n := 2 * n) (by omega) (fun r hr => by
    --> r : ℕ;  hr : r ≤ 11
    --> ⊢ |prof (2 * n) (r + 1) plus - l * prof (2 * n) r plus| ≤ 3e-2 * 764e-4 ^ r + 1e-12 ∧ 0.8 * 0.3 ^ r ≤ prof (2 * n) r plus
    have : (0.3 : ℝ) ^ 11 ≤ 0.3 ^ r := pow_le_pow_of_le_one (by norm_num) (by norm_num) hr
    have : 0 ≤ (0.0764 : ℝ) ^ r := by positivity
    have : 0.3 ^ r ≤ l ^ r := by gcongr; /-> ⊢ 0.3 ≤ l -/ linarith
    refine ⟨?_, by linarith [neg_le_of_abs_le (p r).2, neg_le_of_abs_le (a r (by omega))]⟩
    --> ⊢ |prof (2 * n) (r + 1) plus - l * prof (2 * n) r plus| ≤ 3e-2 * 764e-4 ^ r + 1e-12
    grw [abs_sub_le _ (prof n (r + 1) plus), a _ (by omega), abs_sub_le _ (l * prof n r plus), (p r).1, abs_sub_comm, ← mul_sub, abs_mul, a _ (by omega), abs_of_pos l0, hu]; linarith) hl
  --> x : ℝ;  hx : x ≥ 0.3109;  e : HasEig (2 * n) true x
  obtain ⟨R, r0, r1, r2⟩ : ∃ R : ℕ, n ^ 2 ≤ R ∧ R ≤ 0.0005 / wind n ∧ 0.0005 / wind n < R + 1 :=
    ⟨_, Nat.le_floor (by rw [le_div_iff₀ w0]; push_cast; linarith), Nat.floor_le (by positivity), Nat.lt_floor_add_one _⟩
  have : 0 < R := by omega
  rw [le_div_iff₀ w0] at r1; rw [div_lt_iff₀ w0] at r2
  --> r1 : ↑R * wind n ≤ 5e-4;  r2 : 5e-4 < (↑R + 1) * wind n
  have b := prof_dbl hn r0 r1 le_rfl
  --> b : |prof (2 * n) R plus - prof n R plus| ≤ 750 * (↑R * wind n) * |prof n R plus| + 1e-2 * 0.3 ^ R
  have c := abs_le.1 (e.profile (by omega) hx R).2; have d := abs_le.1 (p R).2
  --> c : -(0.11 * x ^ R) ≤ prof (2 * n) R plus - x ^ R ∧ prof (2 * n) R plus - x ^ R ≤ 0.11 * x ^ R
  --> d : -(0.11 * l ^ R) ≤ prof n R plus - l ^ R ∧ prof n R plus - l ^ R ≤ 0.11 * l ^ R
  grw [r1, abs_of_nonneg (a := prof n R plus) (by linarith [pow_pos l0 R]), show 0.3 ≤ l by linarith, abs_le] at b
  --> b : -(750 * 5e-4 * prof n R plus + 1e-2 * l ^ R) ≤ prof (2 * n) R plus - prof n R plus ∧ prof (2 * n) R plus - prof n R plus ≤ 750 * 5e-4 * prof n R plus + 1e-2 * l ^ R
  have k (x y : ℝ) (x0 : 0 < x) (h : y ^ R ≤ 2.04 * x ^ R) (k : x ≤ y → x ≤ 0.3121) : y - x ≤ 450 * wind n := by
    by_contra! c
    --> c : 450 * wind n < y - x  ⊢ False
    have y0 : 0 < y := by linarith
    have : R * (1 - (y / x)⁻¹) ≤ 0.72 := by
      grw [one_sub_inv_le_log_of_pos (by positivity), ← log_pow, log_le_iff_le_exp (by positivity), div_pow, h, ← sum_le_exp_of_nonneg (by norm_num) 4]
      --> ⊢ 2.04 * x ^ R / x ^ R ≤ ∑ i ∈ range 4, 0.72 ^ i / ↑i.factorial
      field_simp; /-> ⊢ 2.04 ≤ ∑ x ∈ range 4, 0.72 ^ x / ↑x.factorial -/ norm_num [sum_range_succ, Nat.factorial]
    field_simp at this; have s : (9999 : ℝ) ≤ R := by grw [w2] at r2; /-> r2 : 5e-4 < (↑R + 1) * 1e-9;  this : ↑R * (y - x) ≤ y * 0.72 -/ linarith only [r2]
    --> this : ↑R * (y - x) ≤ y * 0.72
    nlinarith only [this, c, k (by linarith), r2, w2, s, r1]
  have := pow_pos l0 R
  --> this : 0 < l ^ R
  exact ⟨x, e, abs_sub_le_iff.2 ⟨k _ _ l0 (by linarith) fun _ => hu, k _ _ (by linarith) (by linarith) hu.trans'⟩⟩

theorem HasEig.far (h : HasEig n true l) (hl : 0.31101 ≤ l) (hu : l ≤ 0.312) (hn : 30 ≤ n) {p} (hp : ∀ x, |x - l| ≤ 451 * wind n → p x) : Far n p := fun M hM => by
  --> ⊢ ∃ m, ∃ (x : NeZero m), M ≤ m ∧ m ≤ 2 * M ∧ ∃ x_1 ≥ 0.3109, HasEig m true x_1 ∧ p x_1
  have w := wind_le hn
  --> w : 0 < wind n ∧ ↑n ^ 2 * wind n ≤ 19e-17 ∧ wind n ≤ 1e-9 ∧ wind (2 * n) ≤ 1e-3 * wind n
  suffices ∃ (m : ℕ) (_ : NeZero m), M ≤ m ∧ m ≤ 2 * M ∧ ∃ x, HasEig m true x ∧ |x - l| ≤ 451 * (wind n - wind m) by
    --> this : ∃ m, ∃ (x : NeZero m), M ≤ m ∧ m ≤ 2 * M ∧ ∃ x_1, HasEig m true x_1 ∧ |x_1 - l| ≤ 451 * (wind n - wind m)
    obtain ⟨m, _, a, b, x, e, k⟩ := this
    --> m : ℕ;  w✝ : NeZero m;  a : M ≤ m;  b : m ≤ 2 * M;  x : ℝ;  e : HasEig m true x
    --> k : |x - l| ≤ 451 * (wind n - wind m)
    have := wind_le (n := m) (by omega)
    --> this : 0 < wind m ∧ ↑m ^ 2 * wind m ≤ 19e-17 ∧ wind m ≤ 1e-9 ∧ wind (2 * m) ≤ 1e-3 * wind m
    exact ⟨m, _, a, b, x, by linarith [neg_le_of_abs_le k], e, hp _ (by linarith)⟩
  --> ⊢ ∃ m, ∃ (x : NeZero m), M ≤ m ∧ m ≤ 2 * M ∧ ∃ x_1, HasEig m true x_1 ∧ |x_1 - l| ≤ 451 * (wind n - wind m)
  induction M, hM using Nat.le_induction with
  --> ⊢ ∃ m, ∃ (x : NeZero m), n ≤ m ∧ m ≤ 2 * n ∧ ∃ x_1, HasEig m true x_1 ∧ |x_1 - l| ≤ 451 * (wind n - wind m)
  | base => exact ⟨n, _, le_rfl, by omega, l, h, by simp⟩
  | succ M hM ih =>
    --> hM : n ≤ M
    --> ih : ∃ m, ∃ (x : NeZero m), M ≤ m ∧ m ≤ 2 * M ∧ ∃ x_1, HasEig m true x_1 ∧ |x_1 - l| ≤ 451 * (wind n - wind m)
    --> ⊢ ∃ m, ∃ (x : NeZero m), M + 1 ≤ m ∧ m ≤ 2 * (M + 1) ∧ …
    obtain ⟨m, _, a, b, x, e, k⟩ := ih
    --> m : ℕ;  w✝ : NeZero m;  a : M ≤ m;  b : m ≤ 2 * M;  x : ℝ;  e : HasEig m true x
    --> k : |x - l| ≤ 451 * (wind n - wind m)
    obtain a | rfl := a.lt_or_eq; /-> a : M < m -/ exact ⟨m, _, a, by omega, x, e, k⟩
    --> w✝ : NeZero M;  a : M ≤ M;  b : M ≤ 2 * M;  e : HasEig M true x
    --> k : |x - l| ≤ 451 * (wind n - wind M)
    have := wind_le (n := M) (by omega); rw [abs_le] at k
    --> k : -(451 * (wind n - wind M)) ≤ x - l ∧ x - l ≤ 451 * (wind n - wind M)
    --> this : 0 < wind M ∧ ↑M ^ 2 * wind M ≤ 19e-17 ∧ wind M ≤ 1e-9 ∧ wind (2 * M) ≤ 1e-3 * wind M
    obtain ⟨y, e, c⟩ := e.dbl (by linarith) (by linarith) (by omega)
    --> y : ℝ;  e : HasEig (2 * M) true y;  c : |y - x| ≤ 450 * wind M
    exact ⟨_, _, by omega, by omega, y, e, by rw [abs_le] at c ⊢; /-> c : -(450 * wind M) ≤ y - x ∧ y - x ≤ 450 * wind M  ⊢ -(451 * (wind n - wind (2 * M))) ≤ y - l ∧ y - l ≤ 451 * (wind n - wind (2 * M)) -/ constructor <;> linarith⟩

end Is
end
end

section -- I.Trial


/-! Temple's inequality for the layer transfer matrix; moments of trial states are partition functions of slabs. -/
open Finset Real Function Matrix
noncomputable section
namespace Is
set_option maxHeartbeats 300000
set_option autoImplicit false
variable {n : ℕ} [NeZero n] {Q Q' : Type} [Fintype Q] [Fintype Q'] {s : Bool} {lo hi lo' hi' : ℕ → ℝ} {x l b : ℝ}

def Mom (n : ℕ) [NeZero n] (s : Bool) (lo hi : ℕ → ℝ) := ∃ f, Sy s f ∧ ∀ k < 3, lo k ≤ f ⬝ᵥ TT n ^ k *ᵥ f ∧ f ⬝ᵥ TT n ^ k *ᵥ f ≤ hi k

lemma Mom.lower (h : Mom n s lo hi) (x0 : 0 ≤ x) (hx : x * hi 1 < lo 2) : ∃ y, HasEig n s y ∧ x ≤ y * L0 n := by
  obtain ⟨f, hf, h⟩ := h
  --> f : Cf n → ℝ;  hf : Sy s f;  h : ∀ k < 3, lo k ≤ f ⬝ᵥ TT n ^ k *ᵥ f ∧ f ⬝ᵥ TT n ^ k *ᵥ f ≤ hi k
  by_contra! c
  --> c : ∀ (y : ℝ), HasEig n s y → y * L0 n < x  ⊢ False
  grw [← (h 1 (by simp)).2, (h 2 (by simp)).1, pow_one] at hx
  --> hx : x * f ⬝ᵥ TT n *ᵥ f < f ⬝ᵥ TT n ^ 2 *ᵥ f
  linarith [quad (perT n).symm f 0 x (-1) fun z v hv k => by
    --> z : ℝ;  v : Cf n → ℝ;  hv : TT n *ᵥ v = z • v;  k : v ⬝ᵥ f ≠ 0  ⊢ 0 ≤ 0 + x * z + -1 * z ^ 2
    have := c _ (hasEig hf hv k); rw [div_mul_cancel₀ _ (perT n).lpos.ne'] at this
    --> this : z < x
    nlinarith [TT_psd hv fun h => by simp [h] at k]]

lemma Mom.upper (h : Mom n s lo hi) (c : ∀ y, HasEig n s y → y = l ∨ y * L0 n ≤ b) (b0 : 0 ≤ b) (hb : b ≤ l * L0 n) :
    0 ≤ hi 0 ∧ (l * L0 n + b) * lo 1 ≤ hi 2 + l * L0 n * b * hi 0 := by
  obtain ⟨f, hf, h⟩ := h
  --> f : Cf n → ℝ;  hf : Sy s f;  h : ∀ k < 3, lo k ≤ f ⬝ᵥ TT n ^ k *ᵥ f ∧ f ⬝ᵥ TT n ^ k *ᵥ f ≤ hi k
  have := b0.trans hb
  --> this : 0 ≤ l * L0 n
  grw [← (h 0 (by simp)).2, (h 1 (by simp)).1, ← (h 2 (by simp)).2, pow_one, pow_zero, one_mulVec]
  --> ⊢ 0 ≤ f ⬝ᵥ f ∧ (l * L0 n + b) * f ⬝ᵥ TT n *ᵥ f ≤ f ⬝ᵥ TT n ^ 2 *ᵥ f + l * L0 n * b * f ⬝ᵥ f
  refine ⟨dot_nn f, ?_⟩
  --> ⊢ (l * L0 n + b) * f ⬝ᵥ TT n *ᵥ f ≤ f ⬝ᵥ TT n ^ 2 *ᵥ f + l * L0 n * b * f ⬝ᵥ f
  linarith [quad (perT n).symm f (l * L0 n * b) (-(l * L0 n + b)) 1 fun z v hv k => by
    --> z : ℝ;  v : Cf n → ℝ;  hv : TT n *ᵥ v = z • v;  k : v ⬝ᵥ f ≠ 0
    --> ⊢ 0 ≤ l * L0 n * b + -(l * L0 n + b) * z + 1 * z ^ 2
    have := c _ (hasEig hf hv k); rw [div_mul_cancel₀ _ (perT n).lpos.ne', div_eq_iff (perT n).lpos.ne'] at this
    --> this : z = l * L0 n ∨ z ≤ b
    obtain rfl | h := this; linarith; /-> this : 0 ≤ l * L0 n;  h : z ≤ b -/ nlinarith]

lemma TempleOK.le {μ m0 m1 m2 y z} (hx : TempleOK μ m0 m1 m2 x) (hy : TempleOK μ m0 m1 m2 y) (h0 : 0 ≤ μ * m0)
    (t : (1 + μ) * z * m1 ≤ m2 + μ * z ^ 2 * m0) (a : z ≤ x) : z ≤ y := by
  by_contra! b
  --> b : y < z  ⊢ False
  unfold TempleOK at *
  --> hx : m2 + μ * x ^ 2 * m0 < (1 + μ) * x * m1;  hy : m2 + μ * y ^ 2 * m0 < (1 + μ) * y * m1
  linarith [mul_lt_mul_of_pos_left hx (sub_pos.2 b), mul_le_mul_of_nonneg_left hy.le (sub_nonneg.2 a),
    mul_le_mul_of_nonneg_left t (sub_nonneg.2 (b.le.trans a)),
    mul_nonneg h0 (mul_nonneg (mul_nonneg (sub_nonneg.2 a) (sub_nonneg.2 b.le)) (sub_nonneg.2 (b.le.trans a)))]

theorem Mom.eig {A l0 u0 l1 u1 : ℝ} (he : Mom n false lo hi) (ho : Mom n true lo' hi') (hn : 11 ≤ n) (hA : L0 n ≤ A)
    (h : 0 < l0 ∧ l0 * hi 1 < lo 2 ∧ TempleOK 0.1442 (hi 0) (lo 1) (hi 2) A ∧ TempleOK 0.1442 (hi 0) (lo 1) (hi 2) u0 ∧
      0.311 ≤ l1 ∧ l1 * u0 * hi' 1 < lo' 2 ∧ 0.0764 * u0 * hi' 0 ≤ lo' 1 ∧
      hi' 2 - 0.0764 * u0 * lo' 1 < u1 * l0 * (lo' 1 - 0.0764 * u0 * hi' 0)) : ∃ l, HasEig n true l ∧ l1 ≤ l ∧ l ≤ u1 := by
  obtain ⟨h1, h2, h3, h4, h5, h6, h7, h8⟩ := h
  --> h1 : 0 < l0;  h2 : l0 * hi 1 < lo 2;  h3 : TempleOK 0.1442 (hi 0) (lo 1) (hi 2) A
  --> h4 : TempleOK 0.1442 (hi 0) (lo 1) (hi 2) u0;  h5 : 0.311 ≤ l1;  h6 : l1 * u0 * hi' 1 < lo' 2
  --> h7 : 764e-4 * u0 * hi' 0 ≤ lo' 1
  --> h8 : hi' 2 - 764e-4 * u0 * lo' 1 < u1 * l0 * (lo' 1 - 764e-4 * u0 * hi' 0)
  have p := (perT n).lpos
  --> p : 0 < L0 n
  obtain ⟨y, e, a⟩ := he.lower h1.le h2
  --> y : ℝ;  e : HasEig n false y;  a : l0 ≤ y * L0 n
  grw [show y ≤ 1 by obtain h | h := even_top hn e <;> linarith, one_mul] at a
  --> a : l0 ≤ L0 n
  have t := he.upper (l := 1) (b := 0.1442 * L0 n) (fun y e => (even_top hn e).imp_right fun h => by gcongr) (by positivity) (by linarith)
  --> t : 0 ≤ hi 0 ∧ (1 * L0 n + 0.1442 * L0 n) * lo 1 ≤ hi 2 + 1 * L0 n * (0.1442 * L0 n) * hi 0
  have b := h3.le h4 (by linarith) (by linarith) hA
  --> b : L0 n ≤ u0
  have := p.trans_le b
  --> this : 0 < u0
  obtain ⟨l, e, c⟩ := ho.lower (by positivity) h6
  --> l : ℝ;  e : HasEig n true l;  c : l1 * u0 ≤ l * L0 n
  have t := (ho.upper (l := l) (b := 0.0764 * u0) (fun y k => (odd_top hn e (by nlinarith) k).imp_right fun h => by gcongr) (by positivity) (by nlinarith)).2
  --> t : (l * L0 n + 764e-4 * u0) * lo' 1 ≤ hi' 2 + l * L0 n * (764e-4 * u0) * hi' 0
  grw [← b, mul_le_mul_iff_left₀ p] at c
  --> c : l1 ≤ l
  refine ⟨l, e, c, le_of_not_gt fun k => ?_⟩
  --> k : u1 < l  ⊢ False
  linarith [mul_le_mul_of_nonneg_right (mul_le_mul k.le a h1.le (by linarith)) (sub_nonneg.2 h7)]

def wE {Q : Type} (E : Q → Q → ℝ) (ω : Tor n → Q) := wtX (fun a b => exp (E a b / 80)) ω
def ZE (n : ℕ) [NeZero n] (q : ℕ) (E : ℕ → ℕ → ℝ) := ∑ ω : Tor n → Fin q, wE E fun x => (ω x).1
lemma wE_add {Q : Type} (E F : Q → Q → ℝ) (ω : Tor n → Q) : wE (fun a b => E a b + F a b) ω = wE E ω * wE F ω := by
  simp only [wE, wtX, add_div, exp_add, prod_mul_distrib]; /-> ⊢ ((∏ x, rexp (E (ω x) (ω (x + g1)) / 80)) * ∏ x, rexp (F (ω x) (ω (x + g1)) / 80)) * ((∏ x, rexp (E (ω x) (ω (x + g2)) / 80)) * ∏ x, rexp (F (ω x) (ω (x + g2)) / 80)) = ((∏ x, rexp (E (ω x) (ω (x + g1)) / 80)) * ∏ x, rexp (E (ω x) (ω (x + g2)) / 80)) * ((∏ x, rexp (F (ω x) (ω (x + g1)) / 80)) * ∏ x, rexp (F (ω x) (ω (x + g2)) / 80)) -/ ring
lemma sum_bij_left {f : Q → Q'} (h : Bijective f) (F : (Tor n → Q') → ℝ) : ∑ ω : Tor n → Q, F (fun x => f (ω x)) = ∑ ω, F ω :=
  h.comp_left.sum_comp F
lemma ZE_perm {q E F} {f g : ℕ → ℕ} (h : ∀ a < q, f a < q ∧ g (f a) = a ∧ ∀ b < q, E a b = F (f a) (f b)) : ZE n q E = ZE n q F := by
  refine .trans ?_ (sum_bij_left (f := fun a : Fin q => (⟨f a, (h a a.2).1⟩ : Fin q)) (Finite.injective_iff_bijective.1 fun a b => by grind) _)
  --> ⊢ ZE n q E = ∑ ω, wE F fun x => ↑((fun x => ⟨f ↑(ω x), ⋯⟩) x)
  simp [ZE, wE, wtX, h]

def bit (a l : ℕ) := a / 2 ^ l % 2
lemma bit_eq (a l) : bit a l = (a.testBit l).toNat := (Nat.toNat_testBit ..).symm
lemma bits_bij (L) : Bijective fun (a : Fin (2 ^ L)) (l : Fin L) => a.1.testBit l := by
  refine (Fintype.bijective_iff_injective_and_card _).2 ⟨fun a b h => Fin.ext (Nat.eq_of_testBit_eq fun i => ?_), by simp⟩
  --> a b : Fin (2 ^ L);  h : (fun a l => (↑a).testBit ↑l) a = (fun a l => (↑a).testBit ↑l) b;  i : ℕ
  --> ⊢ (↑a).testBit i = (↑b).testBit i
  rw [← Nat.mod_eq_of_lt a.2, ← Nat.mod_eq_of_lt b.2, Nat.testBit_mod_two_pow, Nat.testBit_mod_two_pow]
  --> ⊢ (decide (i < L) && (↑a).testBit i) = (decide (i < L) && (↑b).testBit i)
  by_cases k : i < L <;> simp [k]; /-> k : i < L  ⊢ (↑a).testBit i = (↑b).testBit i -/ exact congrFun h ⟨i, k⟩
def sg (a : ℕ) : ℝ := 1 - 2 * a
@[simp] lemma sg_toNat (b : Bool) : sg b.toNat = sp b := by cases b <;> norm_num [sg]
def ET (i j a b : ℕ) := 6 * (sg (bit a i) * sg (bit b i) + sg (bit a j) * sg (bit b j)) + 3 * (sg (bit a i) * sg (bit a j) + sg (bit b i) * sg (bit b j))
def EM (k a b : ℕ) := ∑ i ∈ range k, ET i (i + 1) a b

lemma wE_ET (i j) (ω : Tor n → ℕ) : wE (ET i j) ω = TT n (fun x => (ω x).testBit i) fun x => (ω x).testBit j := by
  have k (g) := Equiv.sum_comp (.addRight g) fun x => sp ((ω x).testBit i) * sp ((ω x).testBit j)
  --> k : ∀ (g : Tor n), ∑ i_1, sp ((ω ((Equiv.addRight g) i_1)).testBit i) * sp ((ω ((Equiv.addRight g) i_1)).testBit j) = ∑ i_1, sp ((ω i_1).testBit i) * sp ((ω i_1).testBit j)
  dsimp at k
  --> k : ∀ (g : Tor n), ∑ i_1, sp ((ω (i_1 + g)).testBit i) * sp ((ω (i_1 + g)).testBit j) = …
  simp only [wE, wtX, ET, TT, En, ← exp_add, ← exp_sum, bit_eq, sg_toNat, sum_add_distrib, ← sum_div, ← mul_sum, k]; ring_nf
lemma sum_EM (k) (G : Cf n → Cf n → ℝ) : ∑ ω : Tor n → Fin (2 ^ (k + 1)), G (fun x => (ω x).1.testBit 0) (fun x => (ω x).1.testBit k) *
    wE (EM k) (fun x => (ω x).1) = ∑ a, ∑ b, G a b * (TT n ^ k) a b := by
  rw [← sum_path, ← (Equiv.piComm _).sum_comp, ← sum_bij_left (bits_bij _)]
  --> ⊢ … = ∑ ω, G ((Equiv.piComm fun a b => Bool) (fun x l => (↑(ω x)).testBit ↑l) 0) ((Equiv.piComm fun a b => Bool) (fun x l => (↑(ω x)).testBit ↑l) (Fin.last k)) * ∏ j, TT n ((Equiv.piComm fun a b => Bool) (fun x l => (↑(ω x)).testBit ↑l) j.castSucc) ((Equiv.piComm fun a b => Bool) (fun x l => (↑(ω x)).testBit ↑l) j.succ)
  refine sum_congr rfl fun ω _ => congrArg _ (.trans ?_ (prod_congr rfl fun j _ => wE_ET _ _ _))
  --> ω : Tor n → Fin (2 ^ (k + 1));  x✝ : ω ∈ univ
  --> ⊢ (wE (EM k) fun x => ↑(ω x)) = ∏ j, wE (ET ↑j.castSucc ↑j.succ) fun x => ↑(ω x)
  simp only [wE, wtX, EM, sum_div, exp_sum, ← prod_mul_distrib, prod_range]; /-> ⊢ ∏ x, ∏ x_1, rexp (ET (↑x_1) (↑x_1 + 1) ↑(ω x) ↑(ω (x + g1)) / 80) * rexp (ET (↑x_1) (↑x_1 + 1) ↑(ω x) ↑(ω (x + g2)) / 80) = ∏ j, ∏ x, rexp (ET ↑j.castSucc ↑j.succ ↑(ω x) ↑(ω (x + g1)) / 80) * rexp (ET ↑j.castSucc ↑j.succ ↑(ω x) ↑(ω (x + g2)) / 80) -/ exact Finset.prod_comm

lemma L0_crude : L0 n ^ 4 ≤ ZE n 16 fun a b => ET 3 0 a b + EM 3 a b := by
  simp only [ZE, wE_add, wE_ET]
  --> ⊢ L0 n ^ 4 ≤ ∑ x, (TT n (fun x_1 => (↑(x x_1)).testBit 3) fun x_1 => (↑(x x_1)).testBit 0) * wE (EM 3) fun x_1 => ↑(x x_1)
  refine le_trans ?_ (sum_EM 3 fun a b => TT n b a).ge
  --> ⊢ L0 n ^ 4 ≤ ∑ a, ∑ b, TT n b a * (TT n ^ 3) a b
  trans trace (TT n ^ 2 * TT n ^ 2)
  --> ⊢ L0 n ^ 4 ≤ (TT n ^ 2 * TT n ^ 2).trace
  · have := sum_mul_sq_le_sq_mul_sq univ (fun p : _ × _ => (TT n ^ 2) p.1 p.2) fun p => Phi n p.1 * Phi n p.2
    --> this : (∑ i, (TT n ^ 2) i.1 i.2 * (Phi n i.1 * Phi n i.2)) ^ 2 ≤ (∑ i, (TT n ^ 2) i.1 i.2 ^ 2) * ∑ i, (Phi n i.1 * Phi n i.2) ^ 2
    convert_to (Phi n ⬝ᵥ TT n ^ 2 *ᵥ Phi n) ^ 2 ≤ trace (TT n ^ 2 * (TT n ^ 2)ᵀ) * (Phi n ⬝ᵥ Phi n * Phi n ⬝ᵥ Phi n) using 1
    --> ⊢ L0 n ^ 4 = (Phi n ⬝ᵥ TT n ^ 2 *ᵥ Phi n) ^ 2
    · simp [pow_eig (perT n).eig, (perT n).norm, ← pow_mul]
    --> ⊢ (TT n ^ 2 * TT n ^ 2).trace = (TT n ^ 2 * (TT n ^ 2)ᵀ).trace * (Phi n ⬝ᵥ Phi n * Phi n ⬝ᵥ Phi n)
    · simp [(perT n).symm.eq, (perT n).norm]
    --> ⊢ (Phi n ⬝ᵥ TT n ^ 2 *ᵥ Phi n) ^ 2 ≤ (TT n ^ 2 * (TT n ^ 2)ᵀ).trace * (Phi n ⬝ᵥ Phi n * Phi n ⬝ᵥ Phi n)
    generalize TT n ^ 2 = S at *
    --> S : Sq (Cf n)
    --> this : (∑ i, S i.1 i.2 * (Phi n i.1 * Phi n i.2)) ^ 2 ≤ (∑ i, S i.1 i.2 ^ 2) * ∑ i, (Phi n i.1 * Phi n i.2) ^ 2
    --> ⊢ (Phi n ⬝ᵥ S *ᵥ Phi n) ^ 2 ≤ (S * Sᵀ).trace * (Phi n ⬝ᵥ Phi n * Phi n ⬝ᵥ Phi n)
    refine (le_of_eq (congrArg (· ^ 2) ?_)).trans (this.trans_eq (congrArg₂ _ ?_ ?_)) <;> simp only [dotProduct, mulVec, trace, Matrix.diag, mul_apply, transpose_apply] <;> sumring
  --> ⊢ (TT n ^ 2 * TT n ^ 2).trace ≤ ∑ a, ∑ b, TT n b a * (TT n ^ 3) a b
  · rw [← pow_add, pow_succ]; /-> ⊢ trace (TT n ^ (2 + 1) * TT n) ≤ ∑ a, ∑ b, TT n b a * (TT n ^ 3) a b -/ simp [trace, mul_apply, mul_comm]

def glue (E F : ℕ → ℕ → ℝ) (h e f k a b : ℕ) :=
  let m := 2 ^ (k + 1)
  E (2 * (a / m / h) + (bit (a % m) 0 + e) % 2) (2 * (b / m / h) + (bit (b % m) 0 + e) % 2) +
  F (2 * (a / m % h) + (bit (a % m) k + f) % 2) (2 * (b / m % h) + (bit (b % m) k + f) % 2) + EM k (a % m) (b % m)
def state (E : ℕ → ℕ → ℝ) (h e : ℕ) (σ : Cf n) := ∑ τ : Tor n → Fin h, wE E fun x => 2 * τ x + ((σ x).toNat + e) % 2

attribute [local irreducible] TT in
lemma glue_eq (E F g h e f k) : ZE n (g * h * 2 ^ (k + 1)) (glue E F h e f k) = state E g e ⬝ᵥ TT n ^ k *ᵥ state F h f := by
  have s (p q) (F : (Tor n → ℕ) → (Tor n → ℕ) → ℝ) : ∑ ω : Tor n → Fin (p * q), F (fun x => ω x / q) (fun x => ω x % q) =
      ∑ a : Tor n → Fin p, ∑ b : Tor n → Fin q, F (a ·) (b ·) :=
    (sum_bij_left finProdFinEquiv.symm.bijective fun ω => F (fun x => (ω x).1) fun x => (ω x).2).trans (sum_pair _)
  let w (E e) (τ : Tor n → ℕ) (σ : Cf n) := wE E fun x => 2 * τ x + ((σ x).toNat + e) % 2
  unfold ZE glue; simp only [wE_add, bit_eq]
  refine (s (g * h) (2 ^ (k + 1)) fun τ m => w E e (τ · / h) (fun x => (m x).testBit 0) * w F f (τ · % h) (fun x => (m x).testBit k) * wE (EM k) m).trans ?_
  --> ⊢ (∑ a, ∑ b, ((w E e (fun x => (fun x => ↑(a x)) x / h) fun x => ((fun x => ↑(b x)) x).testBit 0) * w F f (fun x => (fun x => ↑(a x)) x % h) fun x => ((fun x => ↑(b x)) x).testBit k) * wE (EM k) fun x => ↑(b x)) = …
  refine (sum_congr rfl fun (τ : Tor n → Fin (g * h)) _ => sum_EM k fun a b => w E e (τ · / h) a * w F f (τ · % h) b).trans ?_
  --> ⊢ ∑ τ, ∑ a, ∑ b, w E e (fun x => ↑(τ x) / h) a * w F f (fun x => ↑(τ x) % h) b * (TT n ^ k) a b = …
  refine (s g h fun τ υ => ∑ a, ∑ b, w E e τ a * w F f υ b * (TT n ^ k) a b).trans ?_
  --> ⊢ ∑ a, ∑ b, ∑ a_1, ∑ b_1, w E e (fun x => ↑(a x)) a_1 * w F f (fun x => ↑(b x)) b_1 * (TT n ^ k) a_1 b_1 = …
  simp only [dotProduct, mulVec, state, w]; /-> ⊢ ∑ x, ∑ x_1, ∑ x_2, ∑ x_3, ((wE E fun x_4 => 2 * ↑(x x_4) + ((x_2 x_4).toNat + e) % 2) * wE F fun x => 2 * ↑(x_1 x) + ((x_3 x).toNat + f) % 2) * (TT n ^ k) x_2 x_3 = ∑ i, (∑ τ, wE E fun x => 2 * ↑(τ x) + ((i x).toNat + e) % 2) * ∑ i_1, (TT n ^ k) i i_1 * ∑ τ, wE F fun x => 2 * ↑(τ x) + ((i_1 x).toNat + f) % 2 -/ sumring

theorem mom_of (S) (E : ℕ → ℕ → ℕ → ℝ) (h : ℕ → ℕ) (c : ℕ → ℕ → ℝ) (zl zh : ℕ → ℕ → ℕ → ℕ → ℕ → ℝ) (hc : ∀ i < S, c i 1 = sp s * c i 0)
    (hz : ∀ i < S, ∀ e < 2, ∀ j < S, ∀ f < 2, ∀ k < 3, ZE n (h i * h j * 2 ^ (k + 1)) (glue (E i) (E j) (h j) e f k) ∈ Set.Icc (zl i e j f k) (zh i e j f k)) :
    Mom n s (fun k => ∑ i ∈ range S, ∑ e ∈ range 2, ∑ j ∈ range S, ∑ f ∈ range 2, min (c i e * c j f * zl i e j f k) (c i e * c j f * zh i e j f k))
      fun k => ∑ i ∈ range S, ∑ e ∈ range 2, ∑ j ∈ range S, ∑ f ∈ range 2, max (c i e * c j f * zl i e j f k) (c i e * c j f * zh i e j f k) := by
  refine ⟨fun σ => ∑ i ∈ range S, ∑ e ∈ range 2, c i e * state (E i) (h i) e σ, fun g d σ => ?_, fun k hk => ?_⟩
  --> g : Tor n;  d : Bool;  σ : Cf n
  --> ⊢ (fun σ => ∑ i ∈ range S, ∑ e ∈ range 2, c i e * state (E i) (h i) e σ) ((act g d) σ) = sp (s && d) * (fun σ => ∑ i ∈ range S, ∑ e ∈ range 2, c i e * state (E i) (h i) e σ) σ
  · have k (E h e) : state E h e (act g d σ) = state E h ((e + d.toNat) % 2) σ := by
      refine (Fintype.sum_equiv ((Equiv.addLeft g).symm.arrowCongr (.refl _)) _ _ fun τ => .symm ?_).symm
      --> τ : Tor n → Fin h
      --> ⊢ (wE E fun x => 2 * ↑(((Equiv.symm (Equiv.addLeft g)).arrowCongr (Equiv.refl (Fin h))) τ x) + (((act g d) σ x).toNat + e) % 2) = wE E fun x => 2 * ↑(τ x) + ((σ x).toNat + (e + d.toNat) % 2) % 2
      refine Fintype.prod_equiv (.addLeft g) _ _ fun x => ?_
      --> x : Tor n  ⊢ (long)
      have k (b) : ((d ^^ b).toNat + e) % 2 = (b.toNat + (e + d.toNat) % 2) % 2 := by cases d <;> cases b <;> simp <;> omega
      simp [act_apply, add_assoc, k]
    rw [mul_sum]; refine sum_congr rfl fun i hi => ?_
    --> i : ℕ;  hi : i ∈ range S
    --> ⊢ ∑ e ∈ range 2, c i e * state (E i) (h i) e ((act g d) σ) = sp (s && d) * …
    cases d <;> cases s <;> simp [sum_range_succ, k, hc i (mem_range.1 hi)] <;> ring
  --> k : ℕ;  hk : k < 3
  --> ⊢ (… k ≤ (fun σ => ∑ i ∈ range S, ∑ e ∈ range 2, c i e * state (E i) (h i) e σ) ⬝ᵥ TT n ^ k *ᵥ fun σ => ∑ i ∈ range S, ∑ e ∈ range 2, c i e * state (E i) (h i) e σ) ∧ ((fun σ => ∑ i ∈ range S, ∑ e ∈ range 2, c i e * state (E i) (h i) e σ) ⬝ᵥ TT n ^ k *ᵥ fun σ => ∑ i ∈ range S, ∑ e ∈ range 2, c i e * state (E i) (h i) e σ) ≤ (fun k => …) k
  rw [show _ ⬝ᵥ _ = ∑ i ∈ range S, ∑ e ∈ range 2, ∑ j ∈ range S, ∑ f ∈ range 2, c i e * c j f * ZE n (h i * h j * 2 ^ (k + 1)) (glue (E i) (E j) (h j) e f k) by
    simp only [glue_eq, dotProduct, mulVec, sum_mul]; rw [← rot3]; congr! 2; /-> a✝¹ : x✝¹ ∈ range S;  a✝ : x✝ ∈ range 2  ⊢ ∑ k_1, c x✝¹ x✝ * state (E x✝¹) (h x✝¹) x✝ k_1 * ∑ x, (TT n ^ k) k_1 x * ∑ i ∈ range S, ∑ e ∈ range 2, c i e * state (E i) (h i) e x = ∑ x ∈ range S, ∑ x_1 ∈ range 2, c x✝¹ x✝ * c x x_1 * ∑ x_2, state (E x✝¹) (h x✝¹) x✝ x_2 * ∑ x_3, (TT n ^ k) x_2 x_3 * state (E x) (h x) x_1 x_3 -/ sumring]
  --> ⊢ … ≤ ∑ i ∈ range S, ∑ e ∈ range 2, ∑ j ∈ range S, ∑ f ∈ range 2, c i e * c j f * ZE n (h i * h j * 2 ^ (k + 1)) (glue (E i) (E j) (h j) e f k) ∧ ∑ i ∈ range S, ∑ e ∈ range 2, ∑ j ∈ range S, ∑ f ∈ range 2, c i e * c j f * ZE n (h i * h j * 2 ^ (k + 1)) (glue (E i) (E j) (h j) e f k) ≤ …
  constructor <;> dsimp only <;> gcongr 4 with i hi e he j hj f hf <;> rw [mem_range] at * <;> obtain ⟨_, _⟩ := hz i hi e he j hj f hf k hk <;>
    obtain p | p := le_total 0 (c i e * c j f) <;> simp only [min_le_iff, le_max_iff] <;> first | (left; nlinarith) | (right; nlinarith)

end Is
end
end

section -- I.Cert

/-! The certificate with dense corner matrices. -/
open Finset Real Function Matrix
noncomputable section
namespace Is
set_option maxHeartbeats 300000
set_option autoImplicit false
variable {Q I J K : Type} [Fintype Q] [DecidableEq Q] [Fintype I] [DecidableEq I] [Fintype J] [DecidableEq J] [Fintype K] {b μ c : ℝ}

lemma dot_cs (x y : I → ℝ) : (x ⬝ᵥ y) ^ 2 ≤ x ⬝ᵥ x * y ⬝ᵥ y := by simpa only [sq, dotProduct] using sum_mul_sq_le_sq_mul_sq univ x y

lemma sv_one [Nonempty I] (E : Matrix I J ℝ) (x y) (hx : x ⬝ᵥ x = 1) (hy : y ⬝ᵥ y = 1) (hp : x ⬝ᵥ E *ᵥ y = 1) (b0 : 0 ≤ b) (b1 : b < 1)
    (m) (m0 : m ≠ 0) (hT : trace ((E * Eᵀ) ^ m) ≤ 1 + (b ^ 2) ^ m) (k : ℕ) (hk : m ≤ k) :
    trace ((E * Eᵀ) ^ k) ≤ exp (k * (Eᵀ *ᵥ x ⬝ᵥ Eᵀ *ᵥ x + E *ᵥ y ⬝ᵥ E *ᵥ y - 2) / (1 - b)) + (b ^ 2) ^ k := by
  obtain ⟨σ, s0, s1, -, -, s2⟩ := top_sv E
  --> σ : ℝ;  s0 : 0 ≤ σ;  s1 : ∀ (x : I → ℝ) (y : J → ℝ), 2 * x ⬝ᵥ E *ᵥ y ≤ σ * (x ⬝ᵥ x + y ⬝ᵥ y)
  --> s2 : ∀ (b : ℝ) (n : ℕ), n ≠ 0 → ((E * Eᵀ) ^ n).trace ≤ (σ ^ 2) ^ n + (b ^ 2) ^ n → (∀ k ≥ n, ((E * Eᵀ) ^ k).trace ≤ (σ ^ 2) ^ k + (b ^ 2) ^ k) ∧ ∀ (s : ℝ) (u : I → ℝ), (E * Eᵀ) *ᵥ u = s • u → u = 0 ∨ s = σ ^ 2 ∨ s ≤ b ^ 2
  have hB : (fromBlocks 0 E Eᵀ 0).IsSymm := by simp [isSymm_fromBlocks_iff]
  have q := quad hB (Sum.elim x y)
  --> q : ∀ (a b c : ℝ), (∀ (x_1 : ℝ) (v : I ⊕ J → ℝ), fromBlocks 0 E Eᵀ 0 *ᵥ v = x_1 • v → v ⬝ᵥ (x ⊕ᵥ y) ≠ 0 → 0 ≤ a + b * x_1 + c * x_1 ^ 2) → 0 ≤ a * (x ⊕ᵥ y) ⬝ᵥ (x ⊕ᵥ y) + b * (x ⊕ᵥ y) ⬝ᵥ fromBlocks 0 E Eᵀ 0 *ᵥ (x ⊕ᵥ y) + c * (x ⊕ᵥ y) ⬝ᵥ fromBlocks 0 E Eᵀ 0 ^ 2 *ᵥ (x ⊕ᵥ y)
  rw [sq (fromBlocks _ _ _ _), ← mulVec_mulVec, dot_symm hB _ (_ *ᵥ _)] at q
  --> q : ∀ (a b c : ℝ), … → 0 ≤ … + c * fromBlocks 0 E Eᵀ 0 *ᵥ (x ⊕ᵥ y) ⬝ᵥ fromBlocks 0 E Eᵀ 0 *ᵥ (x ⊕ᵥ y)
  simp only [fromBlocks_mulVec, zero_mulVec, zero_add, add_zero, Sum.elim_comp_inl, Sum.elim_comp_inr, sumElim_dotProduct_sumElim,
    dotProduct_comm y (Eᵀ *ᵥ x), ← dot_tr E x y, hx, hy, hp] at q
  --> q : ∀ (a b c : ℝ), (∀ (x_1 : ℝ) (v : I ⊕ J → ℝ), E *ᵥ v ∘ Sum.inr ⊕ᵥ Eᵀ *ᵥ v ∘ Sum.inl = x_1 • v → …) → 0 ≤ a * (1 + 1) + b * (1 + 1) + c * (E *ᵥ y ⬝ᵥ E *ᵥ y + Eᵀ *ᵥ x ⬝ᵥ Eᵀ *ᵥ x)
  specialize s1 x y; rw [hx, hy] at s1
  --> s1 : 2 * x ⬝ᵥ E *ᵥ y ≤ σ * (1 + 1)
  obtain ⟨s2, s3⟩ := s2 b m m0 (by grw [← show 1 ≤ σ by linarith]; /-> ⊢ ((E * Eᵀ) ^ m).trace ≤ (1 ^ 2) ^ m + (b ^ 2) ^ m -/ simpa)
  --> s2 : ∀ k ≥ m, ((E * Eᵀ) ^ k).trace ≤ (σ ^ 2) ^ k + (b ^ 2) ^ k
  --> s3 : ∀ (s : ℝ) (u : I → ℝ), (E * Eᵀ) *ᵥ u = s • u → u = 0 ∨ s = σ ^ 2 ∨ s ≤ b ^ 2
  have q2 := q (σ * b) (-(σ + b)) 1 fun z v hv hn => by
    --> z : ℝ;  v : I ⊕ J → ℝ;  hv : E *ᵥ v ∘ Sum.inr ⊕ᵥ Eᵀ *ᵥ v ∘ Sum.inl = z • v;  hn : v ⬝ᵥ (x ⊕ᵥ y) ≠ 0
    --> ⊢ 0 ≤ σ * b + -(σ + b) * z + 1 * z ^ 2
    suffices z = σ ∨ z ≤ b by rcases this with rfl | h <;> [linarith; nlinarith only [h, s1, hp, b1]]
    by_contra! hz
    --> hz : z ≠ σ ∧ b < z  ⊢ False
    have u1 : E *ᵥ (v ∘ .inr) = z • v ∘ .inl := congr($hv ∘ .inl)
    have u2 : Eᵀ *ᵥ (v ∘ .inl) = z • v ∘ .inr := congr($hv ∘ .inr)
    have z0 := b0.trans_lt hz.2
    --> z0 : 0 < z
    obtain h | h | h := s3 (z ^ 2) (v ∘ .inl) (by rw [← mulVec_mulVec, u2, mulVec_smul, u1, smul_smul, sq])
    --> h : v ∘ Sum.inl = 0
    · rw [h, mulVec_zero, eq_comm, smul_eq_zero_iff_right z0.ne'] at u2
      --> u2 : v ∘ Sum.inr = 0
      rw [← Sum.elim_comp_inl_inr v, h, u2] at hn; /-> hn : (0 ⊕ᵥ 0) ⬝ᵥ (x ⊕ᵥ y) ≠ 0 -/ simp at hn
    --> h : z ^ 2 = σ ^ 2
    · exact hz.1 ((sq_eq_sq₀ z0.le s0).1 h)
    --> h : z ^ 2 ≤ b ^ 2
    · exact hz.2.not_ge (le_of_sq_le_sq h b0)
  --> q2 : 0 ≤ σ * b * (1 + 1) + -(σ + b) * (1 + 1) + 1 * (E *ᵥ y ⬝ᵥ E *ᵥ y + Eᵀ *ᵥ x ⬝ᵥ Eᵀ *ᵥ x)
  grw [s2 k hk, show σ ≤ exp (σ - 1) by linarith [add_one_le_exp (σ - 1)], mul_div_assoc, exp_nat_mul, ← exp_nat_mul _ 2]
  --> ⊢ rexp (↑2 * (σ - 1)) ^ k + (b ^ 2) ^ k ≤ rexp (… / (1 - b)) ^ k + (b ^ 2) ^ k
  gcongr; rw [le_div_iff₀ (by linarith)]; push_cast; /-> ⊢ 2 * (σ - 1) * (1 - b) ≤ Eᵀ *ᵥ x ⬝ᵥ Eᵀ *ᵥ x + E *ᵥ y ⬝ᵥ E *ᵥ y - 2 -/ linarith

def fr (X : Matrix I J ℝ) := ∑ i, ∑ j, X i j ^ 2
lemma fr_eq (X : Matrix I J ℝ) : fr X = trace (X * Xᵀ) := by simp [fr, trace, mul_apply, sq]
lemma fr_tr (X : Matrix I J ℝ) : fr Xᵀ = fr X := sum_comm
def q4 (X : Matrix I J ℝ) := fr (X * Xᵀ)
lemma q4_eq (X : Matrix I J ℝ) : q4 X = fr (Xᵀ * X) := by simpa [q4, fr_eq, Matrix.mul_assoc] using trace_mul_comm X (Xᵀ * X * Xᵀ)
def stack (X : Q → Matrix I K ℝ) : Matrix (Q × I) K ℝ := fun p => X p.1 p.2
lemma q4_stack (X : Q → Matrix I J ℝ) : q4 (stack X) = fr (∑ a, (X a)ᵀ * X a) := by
  rw [q4_eq]; congr; ext; /-> i✝ j✝ : J  ⊢ ((stack X)ᵀ * stack X) i✝ j✝ = (∑ a, (X a)ᵀ * X a) i✝ j✝ -/ simp [mul_apply, Matrix.sum_apply, stack, Fintype.sum_prod_type]

def Sv (T : ℕ → ℝ) (xx yy p ex ey : ℝ) := 1 ≤ ex * yy / p ^ 2 ∧ 1 ≤ ey * xx / p ^ 2 ∧ ∀ b ≥ 0, b < 1 → ∀ m ≠ 0, T m ≤ (p ^ 2 / (xx * yy)) ^ m * (1 + (b ^ 2) ^ m) →
  ∀ k ≥ m, T k ≤ (p ^ 2 / (xx * yy)) ^ k * (exp (k * ((ex * yy + ey * xx) / p ^ 2 - 2) / (1 - b)) + (b ^ 2) ^ k)

lemma sv_any [Nonempty I] (E : Matrix I J ℝ) (x y) : 0 < x ⬝ᵥ x → 0 < y ⬝ᵥ y → 0 < x ⬝ᵥ E *ᵥ y →
    Sv (fun k => trace ((E * Eᵀ) ^ k)) (x ⬝ᵥ x) (y ⬝ᵥ y) (x ⬝ᵥ E *ᵥ y) (Eᵀ *ᵥ x ⬝ᵥ Eᵀ *ᵥ x) (E *ᵥ y ⬝ᵥ E *ᵥ y) := by
  refine fun hx hy hp => ⟨(one_le_div (by positivity)).2 (dot_tr E x y ▸ dot_cs _ _), (one_le_div (by positivity)).2 (by linarith [dot_cs x (E *ᵥ y)]), fun b b0 b1 m m0 hT k hk => ?_⟩
  --> hx : 0 < x ⬝ᵥ x;  hy : 0 < y ⬝ᵥ y;  hp : 0 < x ⬝ᵥ E *ᵥ y;  b : ℝ;  b0 : b ≥ 0;  b1 : b < 1;  m : ℕ
  --> m0 : m ≠ 0
  --> hT : (fun k => ((E * Eᵀ) ^ k).trace) m ≤ ((x ⬝ᵥ E *ᵥ y) ^ 2 / (x ⬝ᵥ x * y ⬝ᵥ y)) ^ m * (1 + (b ^ 2) ^ m)
  --> k : ℕ;  hk : k ≥ m
  --> ⊢ (fun k => ((E * Eᵀ) ^ k).trace) k ≤ ((x ⬝ᵥ E *ᵥ y) ^ 2 / (x ⬝ᵥ x * y ⬝ᵥ y)) ^ k * (rexp (↑k * ((Eᵀ *ᵥ x ⬝ᵥ Eᵀ *ᵥ x * y ⬝ᵥ y + E *ᵥ y ⬝ᵥ E *ᵥ y * x ⬝ᵥ x) / (x ⬝ᵥ E *ᵥ y) ^ 2 - 2) / (1 - b)) + (b ^ 2) ^ k)
  obtain ⟨u, u0, hu⟩ : ∃ u > 0, x ⬝ᵥ x = u ^ 2 := ⟨_, sqrt_pos.2 hx, (sq_sqrt hx.le).symm⟩
  obtain ⟨v, v0, hv⟩ : ∃ u > 0, y ⬝ᵥ y = u ^ 2 := ⟨_, sqrt_pos.2 hy, (sq_sqrt hy.le).symm⟩
  have := sv_one (b := b) ((u * v / x ⬝ᵥ E *ᵥ y) • E) (u⁻¹ • x) (v⁻¹ • y)
  simp only [transpose_smul, smul_mulVec, mulVec_smul, smul_dotProduct, dotProduct_smul, Matrix.smul_mul, Matrix.mul_smul, smul_smul, smul_pow, trace_smul, smul_eq_mul] at this
  generalize x ⬝ᵥ E *ᵥ y = p at *
  --> p : ℝ;  hp : 0 < p
  --> hT : (fun k => ((E * Eᵀ) ^ k).trace) m ≤ (p ^ 2 / (x ⬝ᵥ x * y ⬝ᵥ y)) ^ m * (1 + (b ^ 2) ^ m)
  --> ⊢ (fun k => ((E * Eᵀ) ^ k).trace) k ≤ (p ^ 2 / (x ⬝ᵥ x * y ⬝ᵥ y)) ^ k * (rexp (↑k * (… / p ^ 2 - 2) / (1 - b)) + (b ^ 2) ^ k)
  rw [← inv_mul_le_iff₀ (by positivity), ← inv_pow] at hT ⊢
  --> hT : (p ^ 2 / (x ⬝ᵥ x * y ⬝ᵥ y))⁻¹ ^ m * (fun k => ((E * Eᵀ) ^ k).trace) m ≤ 1 + (b ^ 2) ^ m
  --> ⊢ (p ^ 2 / (x ⬝ᵥ x * y ⬝ᵥ y))⁻¹ ^ k * (fun k => ((E * Eᵀ) ^ k).trace) k ≤ … + (b ^ 2) ^ k
  rw [hu, hv] at this hT ⊢
  --> hT : (p ^ 2 / (u ^ 2 * v ^ 2))⁻¹ ^ m * (fun k => ((E * Eᵀ) ^ k).trace) m ≤ 1 + (b ^ 2) ^ m
  --> ⊢ (p ^ 2 / (u ^ 2 * v ^ 2))⁻¹ ^ k * (fun k => ((E * Eᵀ) ^ k).trace) k ≤ rexp (↑k * ((Eᵀ *ᵥ x ⬝ᵥ Eᵀ *ᵥ x * v ^ 2 + E *ᵥ y ⬝ᵥ E *ᵥ y * u ^ 2) / p ^ 2 - 2) / (1 - b)) + (b ^ 2) ^ k
  rw [show u * v / p * (u * v / p) = (p ^ 2 / (u ^ 2 * v ^ 2))⁻¹ by field_simp] at this
  refine (this (by field_simp) (by field_simp) (by field_simp) b0 b1 m m0 hT k hk).trans_eq ?_
  --> ⊢ rexp (↑k * (u⁻¹ * (u * v / p) * (u⁻¹ * (u * v / p) * Eᵀ *ᵥ x ⬝ᵥ Eᵀ *ᵥ x) + v⁻¹ * (u * v / p) * (v⁻¹ * (u * v / p) * E *ᵥ y ⬝ᵥ E *ᵥ y) - 2) / (1 - b)) + (b ^ 2) ^ k = …
  congr 5; /-> ⊢ u⁻¹ * (u * v / p) * (u⁻¹ * (u * v / p) * Eᵀ *ᵥ x ⬝ᵥ Eᵀ *ᵥ x) + v⁻¹ * (u * v / p) * (v⁻¹ * (u * v / p) * E *ᵥ y ⬝ᵥ E *ᵥ y) = (Eᵀ *ᵥ x ⬝ᵥ Eᵀ *ᵥ x * v ^ 2 + E *ᵥ y ⬝ᵥ E *ᵥ y * u ^ 2) / p ^ 2 -/ field_simp

def TR (V : Q → Matrix I J ℝ) (k : ℕ) := trace ((EE V V * (EE V V)ᵀ) ^ k)
lemma sv_mat [Nonempty Q] [Nonempty I] {I' J' : Type} [Fintype I'] [Fintype J'] [DecidableEq I'] [DecidableEq J'] (V : Q → Matrix I J ℝ) (L : Q → Matrix I' I ℝ) (R : Matrix J J' ℝ) :
    0 < ∑ a, q4 (L a) → 0 < q4 R → 0 < ∑ a, fr (L a * (V a * R)) →
    Sv (TR V) (∑ a, q4 (L a)) (q4 R) (∑ a, fr (L a * (V a * R))) (q4 (stack fun a => L a * V a)) (∑ a, q4 (V a * R)) := by
  have e1 (Y : Sq J) : (EE V V *ᵥ fun p => Y p.1 p.2) = fun p => (V p.1 * Y * (V p.1)ᵀ) p.2.1 p.2.2 := by
    ext; simp only [EE, mulVec, dotProduct, mul_apply, transpose_apply]; /-> x✝ : Q × I × I  ⊢ ∑ i, V x✝.1 x✝.2.1 i.1 * V x✝.1 x✝.2.2 i.2 * Y i.1 i.2 = ∑ j, (∑ j_1, V x✝.1 x✝.2.1 j_1 * Y j_1 j) * V x✝.1 x✝.2.2 j -/ sumring
  have e2 (X : Q → Sq I) : ((EE V V)ᵀ *ᵥ fun p => X p.1 p.2.1 p.2.2) = fun p => (∑ a, (V a)ᵀ * X a * V a) p.1 p.2 := by
    ext; simp only [EE, mulVec, dotProduct, mul_apply, transpose_apply, Matrix.sum_apply]; /-> x✝ : J × J  ⊢ ∑ i, V i.1 i.2.1 x✝.1 * V i.1 i.2.2 x✝.2 * X i.1 i.2.1 i.2.2 = ∑ x, ∑ x_1, (∑ j, V x j x✝.1 * X x j x_1) * V x x_1 x✝.2 -/ sumring
  have e3 (X Y : Q → Sq I) : (fun p : Q × I × I => X p.1 p.2.1 p.2.2) ⬝ᵥ (fun p => Y p.1 p.2.1 p.2.2) = ∑ a, trace (X a * (Y a)ᵀ) := by
    simp [dotProduct, trace, mul_apply, Fintype.sum_prod_type]
  have e4 (Y : Sq J) : (fun p : J × J => Y p.1 p.2) ⬝ᵥ (fun p => Y p.1 p.2) = fr Y := by simp [dotProduct, fr, sq, Fintype.sum_prod_type]
  have := sv_any (EE V V) (fun p => ((L p.1)ᵀ * L p.1) p.2.1 p.2.2) fun p => (R * Rᵀ) p.1 p.2
  let X a := (L a)ᵀ * L a; let Y a := V a * (R * Rᵀ) * (V a)ᵀ
  rw [e1, e2 X, e3 X X, e3 X Y, e3 Y Y, e4, e4] at this
  --> this : 0 < ∑ a, (X a * (X a)ᵀ).trace → 0 < fr (R * Rᵀ) → 0 < ∑ a, (X a * (Y a)ᵀ).trace → Sv (fun k => ((EE V V * (EE V V)ᵀ) ^ k).trace) (∑ a, (X a * (X a)ᵀ).trace) (fr (R * Rᵀ)) (∑ a, (X a * (Y a)ᵀ).trace) (fr (∑ a, (V a)ᵀ * X a * V a)) (∑ a, (Y a * (Y a)ᵀ).trace)
  simp only [q4_stack, q4_eq (L _)]
  --> ⊢ 0 < ∑ x, fr ((L x)ᵀ * L x) → 0 < q4 R → 0 < ∑ a, fr (L a * (V a * R)) → Sv (TR V) (∑ x, fr ((L x)ᵀ * L x)) (q4 R) (∑ a, fr (L a * (V a * R))) (fr (∑ a, (L a * V a)ᵀ * (L a * V a))) (∑ a, q4 (V a * R))
  simpa [X, Y, q4, fr_eq, Matrix.mul_assoc, trace_mul_comm (L _)ᵀ, funext (TR.eq_1 V)] using this

def mixW (W : Sq Q) (X : Q → Matrix J K ℝ) (a) := ∑ b, W a b • X b
def stepM (W : Sq Q) (V : Q → Matrix I J ℝ) : Q → Matrix J (Q × I) ℝ := stepV W V
lemma stepM_mul (W) (V : Q → Matrix I J ℝ) (X : Q → Matrix I K ℝ) (a) : stepM (J := J) W V a * stack X = mixW W (fun b => (V b)ᵀ * X b) a := by
  ext; simp [mixW, mul_apply, Matrix.sum_apply]; simp only [stepM, stepV, stack]; /-> i✝ : J;  j✝ : K  ⊢ ∑ j, W a j.1 * V j.1 j.2 i✝ * X j.1 j.2 j✝ = ∑ x, W a x * ∑ j, V x j i✝ * X x j j✝ -/ sumring

/-- The nine sums of squares. -/
def nine (W : Sq Q) (V : Q → Matrix I J ℝ) (A : Q → Sq I) (C : Sq J) : ℕ → ℝ
  | 0 => ∑ a, q4 (V a) | 1 => ∑ a, q4 (A a) | 2 => q4 C | 3 => ∑ a, fr (A a * (V a * C))
  | 4 => ∑ a, q4 (V a * C) | 5 => q4 (stack fun a => A a * V a) | 6 => ∑ a, fr (V a * C * (stepM W V a * stack fun a => A a * V a))
  | 7 => q4 (stack fun a => V a * C * stepM W V a) | _ => ∑ a, q4 (stepM W V a * stack fun a => A a * V a)

variable (k : ℕ) [NeZero k] (W : Sq Q) (V : Q → Matrix I J ℝ) (A : Q → Sq I) (C : Sq J)
variable [Nonempty Q] [Nonempty I] [Nonempty J]
lemma mom_one (hA : ∀ a, (A a)ᵀ = A a) (hC : Cᵀ = C) (h3 : 0 < nine W V A C 3) (h6 : 0 < nine W V A C 6) :
    (nine W V A C 6 / nine W V A C 3) ^ k ≤ phiV k V ⬝ᵥ ringT k W *ᵥ phiV k V := by
  erw [phiV_step, phiV_dot]
  --> ⊢ (nine W V A C 6 / nine W V A C 3) ^ k ≤ ((EE V (stepV W V) * (EE V (stepV W V))ᵀ) ^ k).trace
  let E := EE V (stepM W V); let y (p : J × Q × I) := (stack (fun a => A a * V a) * C) p.2 p.1
  have e1 (Y : Matrix _ _ ℝ) : (E *ᵥ fun p => Y p.2 p.1) = fun p => (V p.1 * (stepM W V p.1 * Y)ᵀ) p.2.1 p.2.2 := by
    ext; simp only [E, EE, mulVec, dotProduct, mul_apply, transpose_apply]; /-> x✝ : Q × I × J  ⊢ ∑ i, V x✝.1 x✝.2.1 i.1 * stepM W V x✝.1 x✝.2.2 i.2 * Y i.2 i.1 = ∑ x, V x✝.1 x✝.2.1 x * ∑ j, stepM W V x✝.1 x✝.2.2 j * Y j x -/ sumring
  have e3 : y ⬝ᵥ y = nine W V A C 3 := by
    simp only [nine, ← Matrix.mul_assoc, dotProduct, Fintype.sum_prod_type, fr, sq]; /-> ⊢ ∑ x, ∑ x_1, ∑ y_1, y (x, x_1, y_1) * y (x, x_1, y_1) = ∑ a, ∑ x, ∑ x_1, (A a * V a * C) x x_1 * (A a * V a * C) x x_1 -/ exact rot3.symm
  have e6 : E *ᵥ y ⬝ᵥ E *ᵥ y = nine W V A C 6 := by
    simp only [y, e1, ← Matrix.mul_assoc, nine, stepM_mul]
    --> ⊢ ((fun p => (V p.1 * (mixW W (fun b => (V b)ᵀ * A b * V b) p.1 * C)ᵀ) p.2.1 p.2.2) ⬝ᵥ fun p => (V p.1 * (mixW W (fun b => (V b)ᵀ * A b * V b) p.1 * C)ᵀ) p.2.1 p.2.2) = ∑ x, fr (V x * C * mixW W (fun b => (V b)ᵀ * A b * V b) x)
    simp [dotProduct, Fintype.sum_prod_type, fr, sq, mixW, transpose_sum, hC, hA, Matrix.mul_assoc]
  obtain ⟨σ, s0, s1, s2, -⟩ := top_sv E
  --> σ : ℝ;  s0 : 0 ≤ σ
  --> s1 : ∀ (x : Q × I × J → ℝ) (y : J × Q × I → ℝ), 2 * x ⬝ᵥ E *ᵥ y ≤ σ * (x ⬝ᵥ x + y ⬝ᵥ y)
  --> s2 : ∀ (k : ℕ), (σ ^ 2) ^ k ≤ ((E * Eᵀ) ^ k).trace
  refine le_trans ?_ (s2 k); gcongr
  --> ⊢ nine W V A C 6 / nine W V A C 3 ≤ σ ^ 2
  have := discrim_le_zero (a := σ * nine W V A C 3) (b := -2 * nine W V A C 6) (c := σ * nine W V A C 6) fun t => by
    --> t : ℝ  ⊢ 0 ≤ σ * nine W V A C 3 * (t * t) + -2 * nine W V A C 6 * t + σ * nine W V A C 6
    have := s1 (E *ᵥ y) (t • y); simp [mulVec_smul, e3, e6] at this; /-> this : 2 * (t * nine W V A C 6) ≤ σ * (nine W V A C 6 + t * (t * nine W V A C 3)) -/ linarith
  --> this : discrim (σ * nine W V A C 3) (-2 * nine W V A C 6) (σ * nine W V A C 6) ≤ 0
  rw [discrim] at this; rw [div_le_iff₀ h3]; /-> this : (-2 * nine W V A C 6) ^ 2 - 4 * (σ * nine W V A C 3) * (σ * nine W V A C 6) ≤ 0  ⊢ nine W V A C 6 ≤ σ ^ 2 * nine W V A C 3 -/ exact le_of_mul_le_mul_left (by linarith) h6

lemma TR_eq : TR V 2 = ∑ a, ∑ b, (∑ p : J × J, ((V a)ᵀ * V a) p.1 p.2 * ((V b)ᵀ * V b) p.1 p.2) ^ 2 := (phiV_dot 2 V V).symm.trans <| sum_two _ _ fun a => by
  --> ⊢ phiV 2 V a * phiV 2 V a = (∑ p, ((V (a 0))ᵀ * V (a 0)) p.1 p.2 * ((V (a 1))ᵀ * V (a 1)) p.1 p.2) ^ 2
  erw [← sq, phiV_two]; congr 1; simp only [sq, mul_apply, transpose_apply]; /-> ⊢ ∑ x, ∑ x_1, (∑ α, V (a 0) x α * V (a 1) x_1 α) * ∑ α, V (a 0) x α * V (a 1) x_1 α = ∑ x, (∑ j, V (a 0) j x.1 * V (a 0) j x.2) * ∑ j, V (a 1) j x.1 * V (a 1) j x.2 -/ sumring

lemma TR_gap {γ r A : ℝ} (o) (g0 : 0 ≤ γ) (g1 : γ ≤ r) (r0 : 0 < r) (h : ∀ y : J × J → ℝ, y o = 0 → EE V V *ᵥ y ⬝ᵥ EE V V *ᵥ y ≤ γ * y ⬝ᵥ y) (hA : TR V 400 ≤ r ^ 400 * A) :
    TR V 16 ≤ r ^ 16 * max 1 A + γ ^ 14 * (TR V 2 - r ^ 2) := by
  unfold TR at *; generalize EE V V = E at *
  --> E : Matrix (Q × I × I) (J × J) ℝ;  h : ∀ (y : J × J → ℝ), y o = 0 → E *ᵥ y ⬝ᵥ E *ᵥ y ≤ γ * y ⬝ᵥ y
  --> hA : ((E * Eᵀ) ^ 400).trace ≤ r ^ 400 * A
  --> ⊢ ((E * Eᵀ) ^ 16).trace ≤ r ^ 16 * max 1 A + γ ^ 14 * (((E * Eᵀ) ^ 2).trace - r ^ 2)
  obtain ⟨σ, -, -, a, b, -⟩ := top_sv E
  --> σ : ℝ;  a : ∀ (k : ℕ), (σ ^ 2) ^ k ≤ ((E * Eᵀ) ^ k).trace
  --> b : ∀ (γ : ℝ) (w : Q × I × I → ℝ), (∀ (u : Q × I × I → ℝ), w ⬝ᵥ u = 0 → Eᵀ *ᵥ u ⬝ᵥ Eᵀ *ᵥ u ≤ γ * u ⬝ᵥ u) → ((E * Eᵀ) ^ 16).trace ≤ (σ ^ 2) ^ 16 + γ ^ 14 * (((E * Eᵀ) ^ 2).trace - (σ ^ 2) ^ 2)
  grw [b γ (Eᵀ o) fun u k => ?_]; swap
  --> u : Q × I × I → ℝ;  k : Eᵀ o ⬝ᵥ u = 0  ⊢ Eᵀ *ᵥ u ⬝ᵥ Eᵀ *ᵥ u ≤ γ * u ⬝ᵥ u
  · have := dot_cs u (E *ᵥ Eᵀ *ᵥ u); have p := dot_nn u; grw [h (Eᵀ *ᵥ u) k, dot_tr] at this; /-> this : (Eᵀ *ᵥ u ⬝ᵥ Eᵀ *ᵥ u) ^ 2 ≤ u ⬝ᵥ u * (γ * Eᵀ *ᵥ u ⬝ᵥ Eᵀ *ᵥ u);  p : 0 ≤ u ⬝ᵥ u -/ nlinarith only [this, mul_nonneg g0 p]
  --> ⊢ (σ ^ 2) ^ 16 + γ ^ 14 * (((E * Eᵀ) ^ 2).trace - (σ ^ 2) ^ 2) ≤ …
  obtain ⟨s, s0, e⟩ : ∃ s ≥ 0, σ ^ 2 = r * s := ⟨σ ^ 2 / r, by positivity, by field_simp⟩
  grw [← a, e, mul_pow, mul_le_mul_iff_right₀ (by positivity)] at hA; rw [e, mul_pow]
  --> hA : s ^ 400 ≤ A  ⊢ r ^ 16 * s ^ 16 + γ ^ 14 * (((E * Eᵀ) ^ 2).trace - (r * s) ^ 2) ≤ …
  obtain k | k := le_total 1 s
  --> k : 1 ≤ s
  · grw [← le_max_right, ← hA]; gcongr; simp; /-> ⊢ r ≤ r * s -/ exact le_mul_of_one_le_right r0.le k
  --> k : s ≤ 1
  · grw [← le_max_left, pow_le_pow_of_le_one (m := 2) s0 k (by simp)]
    --> ⊢ r ^ 16 * s ^ 2 + … ≤ r ^ 16 * 1 + …
    have := mul_le_mul_of_nonneg_right (pow_le_pow_left₀ g0 g1 14) (mul_nonneg (sq_nonneg r) (sub_nonneg.2 (pow_le_one₀ (n := 2) s0 k))); /-> this : γ ^ 14 * (r ^ 2 * (1 - s ^ 2)) ≤ r ^ 14 * (r ^ 2 * (1 - s ^ 2)) -/ linarith

lemma schur_sq {d0 d1 : ℝ} (h0 : 0 ≤ d1) (h1 : d1 ≤ d0) {o} {i : K → J} {u : K → ℝ} (u0 : ∀ k, 0 ≤ u k) (h : ∀ l, (∑ k, if i k = i l then u k else 0) ≤ if i l = o then d0 else d1)
    (y : J × J → ℝ) (hy : y (o, o) = 0) : ∑ k, ∑ l, u k * u l * y (i k, i l) ^ 2 ≤ d0 * d1 * y ⬝ᵥ y := by
  let U (j) := ∑ k, if i k = j then u k else 0
  have U0 (j) : 0 ≤ U j := sum_nonneg fun k _ => by have := u0 k; /-> j : J;  k : K;  x✝ : k ∈ univ;  this : 0 ≤ u k  ⊢ 0 ≤ if i k = j then u k else 0 -/ positivity
  have U1 (j) : U j ≤ if j = o then d0 else d1 := by
    obtain ⟨l, rfl⟩ | k := exists_or_forall_not (i · = j); exact h l; simp [U, k]; /-> k : ∀ (a : K), ¬i a = j  ⊢ 0 ≤ if j = o then d0 else d1 -/ split <;> linarith
  have e (F : J → ℝ) : ∑ j, U j * F j = ∑ k, u k * F (i k) := by simp only [U, sum_mul]; rw [sum_comm]; /-> ⊢ ∑ y, ∑ x, (if i y = x then u y else 0) * F x = ∑ k, u k * F (i k) -/ simp
  trans ∑ k, U k * ∑ l, U l * y (k, l) ^ 2; simp only [e]; apply le_of_eq; /-> ⊢ ∑ k, ∑ l, u k * u l * y (i k, i l) ^ 2 = ∑ k, u k * ∑ k_1, u k_1 * y (i k, i k_1) ^ 2 -/ sumring
  --> ⊢ ∑ k, U k * ∑ l, U l * y (k, l) ^ 2 ≤ d0 * d1 * y ⬝ᵥ y
  simp only [dotProduct, Fintype.sum_prod_type, mul_sum, ← sq, ← mul_assoc]; gcongr 2 with k _ l
  --> k : J;  a✝¹ : k ∈ univ;  l : J;  a✝ : l ∈ univ  ⊢ U k * U l * y (k, l) ^ 2 ≤ d0 * d1 * y (k, l) ^ 2
  have := U0 l; have := h0.trans h1
  --> this✝ : 0 ≤ U l;  this : 0 ≤ d0
  grw [U1 k, U1 l]; /-> ⊢ ((if k = o then d0 else d1) * if l = o then d0 else d1) * y (k, l) ^ 2 ≤ d0 * d1 * y (k, l) ^ 2 -/ split_ifs <;> [simp [*]; rfl; rw [mul_comm d1]; gcongr]

lemma deflate (f : K → J × J) (hf : Injective f) (b t : K → ℝ) (t0 : ∀ k, 0 < t k) {d0 d1 : ℝ} (h0 : 0 ≤ d1) (h1 : d1 ≤ d0) (o) (z : K → K → Prop) [DecidableRel z]
    (hz : ∀ k l, z k l → ((f k).1, (f l).1) = (o, o) ∨ ((f k).2, (f l).2) = (o, o))
    (hu : ∀ l, (∑ k, if (f k).1 = (f l).1 then |b k| * t k else 0) ≤ if (f l).1 = o then d0 else d1)
    (hv : ∀ l, (∑ k, if (f k).2 = (f l).2 then |b k| / t k else 0) ≤ if (f l).2 = o then d0 else d1) (y : J × J → ℝ) (hy : y (o, o) = 0) :
    let g a k := ((V a)ᵀ * V a) (f k).1 (f k).2
    EE V V *ᵥ y ⬝ᵥ EE V V *ᵥ y ≤ (d0 * d1 + √(TR V 2 - 2 * ∑ a, (∑ k, b k * g a k) ^ 2 + (∑ k, b k * b k) ^ 2 - ∑ k, ∑ l, if z k l then (∑ a, g a k * g a l - b k * b l) ^ 2 else 0)) * y ⬝ᵥ y := by
  intro g; let G a (p : J × J) := ((V a)ᵀ * V a) p.1 p.2
  --> g : Q → K → ℝ
  --> ⊢ EE V V *ᵥ y ⬝ᵥ EE V V *ᵥ y ≤ (d0 * d1 + √(TR V 2 - 2 * ∑ a, (∑ k, b k * g a k) ^ 2 + (∑ k, b k * b k) ^ 2 - ∑ k, ∑ l, if z k l then (∑ a, g a k * g a l - b k * b l) ^ 2 else 0)) * y ⬝ᵥ y
  obtain ⟨B, B0, B1⟩ : ∃ B : J × J → ℝ, (∀ k, B (f k) = b k) ∧ ∀ F : _ → ℝ, ∑ p, B p * F p = ∑ k, b k * F (f k) :=
    ⟨fun p => ∑ k, if f k = p then b k else 0, by classical simp [hf.eq_iff], fun F => by simp only [sum_mul]; rw [sum_comm]; /-> F : J × J → ℝ  ⊢ ∑ y, ∑ x, (if f y = x then b y else 0) * F x = ∑ k, b k * F (f k) -/ simp⟩
  --> B : J × J → ℝ;  B0 : ∀ (k : K), B (f k) = b k
  --> B1 : ∀ (F : J × J → ℝ), ∑ p, B p * F p = ∑ k, b k * F (f k)
  let R p r := ∑ a, G a p * G a r - B p * B r; let X (p r : J × J) := y (p.1, r.1) * y (p.2, r.2)
  have e1 : EE V V *ᵥ y ⬝ᵥ EE V V *ᵥ y - ∑ p, B p * ∑ r, B r * X p r = ∑ p : _ × _, (if X p.1 p.2 = 0 then 0 else R p.1 p.2) * X p.1 p.2 := by
    simp only [show ∀ x r : ℝ, (if x = 0 then 0 else r) * x = r * x by simp +contextual, R, sub_mul, sum_sub_distrib, G, X, EE, mulVec, dotProduct, mul_apply, transpose_apply]
    --> ⊢ ∑ i, (∑ i_1, V i.1 i.2.1 i_1.1 * V i.1 i.2.2 i_1.2 * y i_1) * ∑ i_1, V i.1 i.2.1 i_1.1 * V i.1 i.2.2 i_1.2 * y i_1 - ∑ x, B x * ∑ x_1, B x_1 * (y (x.1, x_1.1) * y (x.2, x_1.2)) = ∑ x, (∑ x_1, (∑ j, V x_1 j x.1.1 * V x_1 j x.1.2) * ∑ j, V x_1 j x.2.1 * V x_1 j x.2.2) * (y (x.1.1, x.2.1) * y (x.1.2, x.2.2)) - ∑ x, B x.1 * B x.2 * (y (x.1.1, x.2.1) * y (x.1.2, x.2.2))
    congr 1 <;> sumring
  --> e1 : EE V V *ᵥ y ⬝ᵥ EE V V *ᵥ y - ∑ p, B p * ∑ r, B r * X p r = ∑ p, (if X p.1 p.2 = 0 then 0 else R p.1 p.2) * X p.1 p.2
  have e2 : ∑ p : _ × _, X p.1 p.2 ^ 2 = (y ⬝ᵥ y) ^ 2 := by simp only [X, dotProduct, sq]; /-> ⊢ ∑ x, y (x.1.1, x.2.1) * y (x.1.2, x.2.2) * (y (x.1.1, x.2.1) * y (x.1.2, x.2.2)) = (∑ i, y i * y i) * ∑ i, y i * y i -/ sumring
  --> e2 : ∑ p, X p.1 p.2 ^ 2 = (y ⬝ᵥ y) ^ 2
  have e3 : ∑ p : _ × _, R p.1 p.2 ^ 2 = ∑ a, ∑ b, (∑ p, G a p * G b p) ^ 2 - 2 * ∑ a, (∑ p, B p * G a p) ^ 2 + (∑ p, B p * B p) ^ 2 := by
    simp only [R, sub_sq, sum_add_distrib, sum_sub_distrib]; simp only [sq]; /-> ⊢ ∑ x, (∑ a, G a x.1 * G a x.2) * ∑ a, G a x.1 * G a x.2 - ∑ x, (2 * ∑ a, G a x.1 * G a x.2) * (B x.1 * B x.2) + ∑ x, B x.1 * B x.2 * (B x.1 * B x.2) = ∑ x, ∑ x_1, (∑ p, G x p * G x_1 p) * ∑ p, G x p * G x_1 p - 2 * ∑ x, (∑ p, B p * G x p) * ∑ p, B p * G x p + (∑ p, B p * B p) * ∑ p, B p * B p -/ refine congrArg₂ _ (congrArg₂ _ ?_ ?_) ?_ <;> sumring
  --> e3 : ∑ p, R p.1 p.2 ^ 2 = ∑ a, ∑ b, (∑ p, G a p * G b p) ^ 2 - 2 * ∑ a, (∑ p, B p * G a p) ^ 2 + (∑ p, B p * B p) ^ 2
  simp only [B1, B0, G, ← TR_eq] at e1 e3
  --> e1 : EE V V *ᵥ y ⬝ᵥ EE V V *ᵥ y - ∑ k, b k * ∑ k_1, b k_1 * X (f k) (f k_1) = …
  --> e3 : ∑ p, R p.1 p.2 ^ 2 = TR V 2 - 2 * ∑ x, (∑ k, b k * ((V x)ᵀ * V x) (f k).1 (f k).2) ^ 2 + (∑ x, b x * b x) ^ 2
  have k := e1.trans_le (sum_mul_le_sqrt_mul_sqrt ..); have := dot_nn y
  --> k : EE V V *ᵥ y ⬝ᵥ EE V V *ᵥ y - ∑ k, b k * ∑ k_1, b k_1 * X (f k) (f k_1) ≤ √(∑ i, (if X i.1 i.2 = 0 then 0 else R i.1 i.2) ^ 2) * √(∑ i, X i.1 i.2 ^ 2)
  --> this : 0 ≤ y ⬝ᵥ y
  rw [e2, sqrt_sq this, sub_le_iff_le_add'] at k
  --> k : EE V V *ᵥ y ⬝ᵥ EE V V *ᵥ y ≤ … + … * y ⬝ᵥ y
  grw [k, add_mul, ← e3]; gcongr ?_ + √?_ * _
  --> ⊢ ∑ k, b k * ∑ k_1, b k_1 * X (f k) (f k_1) ≤ d0 * d1 * y ⬝ᵥ y
  · have a := add_le_add (schur_sq h0 h1 (i := fun k => (f k).1) (fun k => by have := t0 k; positivity) hu y hy) (schur_sq h0 h1 (i := fun k => (f k).2) (fun k => by have := t0 k; positivity) hv y hy)
    --> a : ∑ k, ∑ l, |b k| * t k * (|b l| * t l) * y ((f k).1, (f l).1) ^ 2 + ∑ k, ∑ l, |b k| / t k * (|b l| / t l) * y ((f k).2, (f l).2) ^ 2 ≤ d0 * d1 * y ⬝ᵥ y + d0 * d1 * y ⬝ᵥ y
    refine le_of_mul_le_mul_left (le_trans ?_ (a.trans (two_mul _).ge)) two_pos
    --> ⊢ 2 * … ≤ ∑ k, ∑ l, |b k| * t k * (|b l| * t l) * y ((f k).1, (f l).1) ^ 2 + ∑ k, ∑ l, |b k| / t k * (|b l| / t l) * y ((f k).2, (f l).2) ^ 2
    simp only [mul_sum, ← sum_add_distrib, X]; gcongr 2 with k _ l
    --> k : K;  a✝¹ : k ∈ univ;  l : K;  a✝ : l ∈ univ
    --> ⊢ 2 * (b k * (b l * (y ((f k).1, (f l).1) * y ((f k).2, (f l).2)))) ≤ … + …
    have := t0 k; have := t0 l
    --> this✝ : 0 < t k;  this : 0 < t l
    refine (le_abs_self _).trans ?_; simp only [abs_mul, abs_two, ← sq_abs (y _)]
    --> ⊢ 2 * (|b k| * (|b l| * (|y ((f k).1, (f l).1)| * |y ((f k).2, (f l).2)|))) ≤ |b k| * t k * (|b l| * t l) * |y ((f k).1, (f l).1)| ^ 2 + |b k| / t k * (|b l| / t l) * |y ((f k).2, (f l).2)| ^ 2
    have : 0 ≤ |b k| * |b l| * (t k * t l * |y ((f k).1, (f l).1)| - |y ((f k).2, (f l).2)|) ^ 2 := by positivity
    field_simp; /-> ⊢ 2 * |b k| * |b l| * |y ((f k).1, (f l).1)| * |y ((f k).2, (f l).2)| * t k * t l ≤ |b k| * |b l| * (|y ((f k).1, (f l).1)| ^ 2 * t k ^ 2 * t l ^ 2 + |y ((f k).2, (f l).2)| ^ 2) -/ linarith
  --> ⊢ ∑ i, (if X i.1 i.2 = 0 then 0 else R i.1 i.2) ^ 2 ≤ ∑ p, R p.1 p.2 ^ 2 - …
  rw [le_sub_comm, ← sum_sub_distrib, ← Fintype.sum_prod_type']
  --> ⊢ (∑ x, if z x.1 x.2 then (∑ a, g a x.1 * g a x.2 - b x.1 * b x.2) ^ 2 else 0) ≤ ∑ x, (R x.1 x.2 ^ 2 - (if X x.1 x.2 = 0 then 0 else R x.1 x.2) ^ 2)
  grw [← sum_le_univ_sum_of_nonneg (s := univ.map ⟨_, hf.prodMap hf⟩) fun _ => by split <;> simp [sq_nonneg], sum_map]
  --> ⊢ … ≤ ∑ x, (R ({ toFun := Prod.map f f, inj' := ⋯ } x).1 ({ toFun := Prod.map f f, inj' := ⋯ } x).2 ^ 2 - (if X ({ toFun := Prod.map f f, inj' := ⋯ } x).1 ({ toFun := Prod.map f f, inj' := ⋯ } x).2 = 0 then 0 else R ({ toFun := Prod.map f f, inj' := ⋯ } x).1 ({ toFun := Prod.map f f, inj' := ⋯ } x).2) ^ 2)
  gcongr with k; dsimp; split
  --> k : K × K;  a✝ : k ∈ univ;  h✝ : z k.1 k.2
  --> ⊢ (∑ a, g a k.1 * g a k.2 - b k.1 * b k.2) ^ 2 ≤ R (f k.1) (f k.2) ^ 2 - (if X (f k.1) (f k.2) = 0 then 0 else R (f k.1) (f k.2)) ^ 2
  · rw [if_pos (by obtain e | e := hz _ _ ‹_› <;> simp [X, e, hy])]; /-> ⊢ (∑ a, g a k.1 * g a k.2 - b k.1 * b k.2) ^ 2 ≤ R (f k.1) (f k.2) ^ 2 - 0 ^ 2 -/ simp [R, B0, G, g]
  --> k : K × K;  a✝ : k ∈ univ;  h✝ : ¬z k.1 k.2
  --> ⊢ 0 ≤ R (f k.1) (f k.2) ^ 2 - (if X (f k.1) (f k.2) = 0 then 0 else R (f k.1) (f k.2)) ^ 2
  · split <;> simp [sq_nonneg]

lemma TR_two (f : K → J × J) (hf : Injective f) : let g a k := ((V a)ᵀ * V a) (f k).1 (f k).2
    TR V 2 ≤ (√(∑ a, ∑ b, (∑ k, g a k * g b k) ^ 2) + (∑ a, q4 (V a) - ∑ a, ∑ k, g a k ^ 2)) ^ 2 := by
  intro g; let G a (p : J × J) := ((V a)ᵀ * V a) p.1 p.2
  --> g : Q → K → ℝ
  --> ⊢ TR V 2 ≤ (√(∑ a, ∑ b, (∑ k, g a k * g b k) ^ 2) + (∑ a, q4 (V a) - ∑ a, ∑ k, g a k ^ 2)) ^ 2
  obtain ⟨s, hs⟩ : ∃ s, ∀ a b, ∑ p, G a p * G b p = ∑ k, g a k * g b k + ∑ p ∈ s, G a p * G b p :=
    ⟨(univ.map ⟨f, hf⟩)ᶜ, fun a b => by rw [← sum_add_sum_compl (univ.map ⟨f, hf⟩), sum_map]; /-> a b : Q  ⊢ ∑ x, G a ({ toFun := f, inj' := hf } x) * G b ({ toFun := f, inj' := hf } x) + ∑ i ∈ (Finset.map { toFun := f, inj' := hf } univ)ᶜ, G a i * G b i = ∑ k, g a k * g b k + ∑ p ∈ (Finset.map { toFun := f, inj' := hf } univ)ᶜ, G a p * G b p -/ rfl⟩
  have e1 : _ = ∑ a, ∑ b, (∑ p, G a p * G b p) ^ 2 := TR_eq V
  --> e1 : TR V 2 = ∑ a, ∑ b, (∑ p, G a p * G b p) ^ 2
  have e2 (a) : q4 (V a) = ∑ p, G a p * G a p := by simp only [q4_eq, fr, Fintype.sum_prod_type, sq, G]
  have h : ∑ p : Q × Q, (∑ k ∈ s, G p.1 k * G p.2 k) ^ 2 ≤ (∑ a, ∑ p ∈ s, G a p ^ 2) ^ 2 := by
    rw [sq, sum_mul_sum, Fintype.sum_prod_type]; gcongr 2; /-> x : Q;  a✝¹ : x ∈ univ;  y : Q;  a✝ : y ∈ univ  ⊢ (∑ k ∈ s, G (x, y).1 k * G (x, y).2 k) ^ 2 ≤ (∑ p ∈ s, G x p ^ 2) * ∑ p ∈ s, G y p ^ 2 -/ apply sum_mul_sq_le_sq_mul_sq
  have := Real.sum_mul_le_sqrt_mul_sqrt univ (fun p : Q × Q => ∑ k, g p.1 k * g p.2 k) fun p => ∑ k ∈ s, G p.1 k * G p.2 k
  --> this : ∑ i, (∑ k, g i.1 k * g i.2 k) * ∑ k ∈ s, G i.1 k * G i.2 k ≤ √(∑ i, (∑ k, g i.1 k * g i.2 k) ^ 2) * √(∑ i, (∑ k ∈ s, G i.1 k * G i.2 k) ^ 2)
  grw [h, sqrt_sq (by positivity)] at this
  --> this : … ≤ … * ∑ a, ∑ p ∈ s, G a p ^ 2
  simp only [e1, e2, hs]; simp only [← sq, add_sq, sum_add_distrib, add_sub_cancel_left, mul_assoc, ← mul_sum, Fintype.sum_prod_type] at this h ⊢
  --> this : ∑ x, ∑ x_1, (∑ x_2, g x x_2 * g x_1 x_2) * ∑ x_2 ∈ s, G x x_2 * G x_1 x_2 ≤ √(∑ x, ∑ x_1, (∑ x_2, g x x_2 * g x_1 x_2) ^ 2) * ∑ a, ∑ p ∈ s, G a p ^ 2
  --> h : ∑ x, ∑ x_1, (∑ x_2 ∈ s, G x x_2 * G x_1 x_2) ^ 2 ≤ (∑ a, ∑ p ∈ s, G a p ^ 2) ^ 2
  --> ⊢ ∑ x, ∑ x_1, (∑ k, g x k * g x_1 k) ^ 2 + 2 * ∑ i, ∑ i_1, (∑ k, g i k * g i_1 k) * ∑ p ∈ s, G i p * G i_1 p + ∑ x, ∑ x_1, (∑ p ∈ s, G x p * G x_1 p) ^ 2 ≤ … ^ 2 + 2 * (√(∑ a, ∑ b, (∑ k, g a k * g b k) ^ 2) * ∑ x, ∑ x_1 ∈ s, G x x_1 ^ 2) + (∑ x, ∑ x_1 ∈ s, G x x_1 ^ 2) ^ 2
  rw [sq_sqrt (by positivity)]; /-> ⊢ … ≤ ∑ a, ∑ b, (∑ k, g a k * g b k) ^ 2 + … + (∑ x, ∑ x_1 ∈ s, G x x_1 ^ 2) ^ 2 -/ linarith

variable {W}
lemma Mix.schur (h : Mix W μ c) (p : Q → Q → ℝ) (s) (p0 : ∀ a b, 0 < p a b)
    (hp : ∀ b d, ∑ a, W b a * W d a * ∑ c, W b c * W d c * p a c ≤ exp (2 * s) * p b d) : TR (stepM W V) 2 ≤ exp (2 * s) ^ 2 * TR V 2 ∧ fe 2 W ≤ s := by
  have P := h.per 2
  --> P : Per (ringT 2 W) (top (ringT 2 W)).1 (top (ringT 2 W)).2
  let u (a : ZMod 2 → Q) := p (a 0) (a 1)
  have u0 (a) : 0 < u a := p0 _ _
  have h1 (b) : ∑ a, ringT 2 W b a * u a ≤ _ * u b := (ringT_two p b).trans_le (hp _ _)
  --> h1 : ∀ (b : ZMod 2 → Q), ∑ a, ringT 2 W b a * u a ≤ rexp (2 * s) * u b
  have key (f) : ringT 2 W *ᵥ f ⬝ᵥ ringT 2 W *ᵥ f ≤ exp (2 * s) ^ 2 * f ⬝ᵥ f := by
    have k (a b) (_ : b ∈ univ) := mul_nonneg (P.tpos b a).le (div_nonneg (sq_nonneg (f b)) (u0 b).le)
    --> k : ∀ (a b : ZMod 2 → Q), b ∈ univ → 0 ≤ ringT 2 W b a * (f b ^ 2 / u b)
    trans ∑ a, exp (2 * s) * u a * ∑ b, ringT 2 W b a * (f b ^ 2 / u b)
    --> ⊢ ringT 2 W *ᵥ f ⬝ᵥ ringT 2 W *ᵥ f ≤ ∑ a, rexp (2 * s) * u a * ∑ b, ringT 2 W b a * (f b ^ 2 / u b)
    · refine sum_le_sum fun a _ => ?_
      --> a : ZMod 2 → Q;  x✝ : a ∈ univ
      --> ⊢ (ringT 2 W *ᵥ f) a * (ringT 2 W *ᵥ f) a ≤ rexp (2 * s) * u a * ∑ b, ringT 2 W b a * (f b ^ 2 / u b)
      have := sum_nonneg (k a); grw [← sq, ← h1]
      --> this : 0 ≤ ∑ i, ringT 2 W i a * (f i ^ 2 / u i)
      --> ⊢ (ringT 2 W *ᵥ f) a ^ 2 ≤ (∑ a_1, ringT 2 W a a_1 * u a_1) * ∑ b, ringT 2 W b a * (f b ^ 2 / u b)
      exact sum_sq_le_sum_mul_sum_of_sq_le_mul _ (fun b _ => (mul_pos (P.tpos _ _) (u0 b)).le) (k a) fun b _ => by have := u0 b; rw [P.symm.apply a b]; field_simp; /-> b : ZMod 2 → Q;  x✝ : b ∈ univ;  this : 0 < u b  ⊢ ringT 2 W a b ^ 2 * f b ^ 2 ≤ ringT 2 W a b ^ 2 * f b ^ 2 -/ rfl
    --> ⊢ ∑ a, rexp (2 * s) * u a * ∑ b, ringT 2 W b a * (f b ^ 2 / u b) ≤ rexp (2 * s) ^ 2 * f ⬝ᵥ f
    trans ∑ b, exp (2 * s) * (f b ^ 2 / u b) * ∑ a, ringT 2 W b a * u a
    --> ⊢ … ≤ ∑ b, rexp (2 * s) * (f b ^ 2 / u b) * ∑ a, ringT 2 W b a * u a
    · apply le_of_eq; /-> ⊢ ∑ a, rexp (2 * s) * u a * ∑ b, ringT 2 W b a * (f b ^ 2 / u b) = ∑ b, rexp (2 * s) * (f b ^ 2 / u b) * ∑ a, ringT 2 W b a * u a -/ sumring
    --> ⊢ ∑ b, rexp (2 * s) * (f b ^ 2 / u b) * ∑ a, ringT 2 W b a * u a ≤ rexp (2 * s) ^ 2 * f ⬝ᵥ f
    rw [dotProduct, mul_sum]; gcongr 1 with b; have := u0 b; grw [h1]; field_simp; /-> b : ZMod 2 → Q;  a✝ : b ∈ univ;  this : 0 < u b  ⊢ f b ^ 2 ≤ f b ^ 2 -/ rfl
  refine ⟨by have := key (phiV 2 V); erw [phiV_step, phiV_dot, phiV_dot] at this; exact this, ?_⟩
  --> ⊢ fe 2 W ≤ s
  simpa [P.eig, P.norm, ← h.exp_fe 2, ← sq, sq_le_sq] using key (top (ringT 2 W)).2

lemma Mix.step (h : Mix W μ c) {f} {r0 r1 r2 A B : ℝ} (p0 : 0 < r0) (p1 : 0 < r1) (a0 : 0 < A) (h0 : f ⬝ᵥ f ≤ r0 ^ k * A) (h1 : r1 ^ k ≤ f ⬝ᵥ ringT k W *ᵥ f)
    (h2 : ringT k W *ᵥ f ⬝ᵥ ringT k W *ᵥ f ≤ r2 ^ k * B) : log (r1 / r0) - log A / k ≤ fe k W ∧ ∀ x y, fe k W ≤ log (r1 / r0) + x → 0 < 1 - μ * exp (k * x) → 0 ≤ y →
    (r0 * r2 / r1 ^ 2) ^ k * B - 1 + μ * exp (k * x) ^ 2 * |A - 1| ≤ y → fe k W ≤ log (r1 / r0) + y / (1 - μ * exp (k * x)) / k := by
  obtain ⟨s, t⟩ := h.temple k f
  --> s : f ⬝ᵥ ringT k W *ᵥ f ≤ rexp (↑k * fe k W) * f ⬝ᵥ f
  --> t : (1 + μ) * rexp (↑k * fe k W) * f ⬝ᵥ ringT k W *ᵥ f ≤ f ⬝ᵥ ringT k W ^ 2 *ᵥ f + μ * rexp (↑k * fe k W) ^ 2 * f ⬝ᵥ f
  have μ0 := h.m0; have k0 := npos k
  --> μ0 : 0 < μ;  k0 : 0 < ↑k
  rw [sq (ringT _ _), ← mulVec_mulVec, dot_symm (h.per k).symm _ (_ *ᵥ _)] at t
  --> t : … ≤ ringT k W *ᵥ f ⬝ᵥ ringT k W *ᵥ f + μ * rexp (↑k * fe k W) ^ 2 * f ⬝ᵥ f
  grw [h0, ← h1] at s t; grw [h2] at t
  --> s : r1 ^ k ≤ rexp (↑k * fe k W) * (r0 ^ k * A)
  --> t : (1 + μ) * rexp (↑k * fe k W) * r1 ^ k ≤ r2 ^ k * B + μ * rexp (↑k * fe k W) ^ 2 * (r0 ^ k * A)
  obtain ⟨w, e⟩ : ∃ w, fe k W = log (r1 / r0) + w := ⟨_, (add_sub_cancel _ _).symm⟩
  rw [e, mul_add, exp_add, exp_nat_mul, exp_log (by positivity), div_pow] at s t
  --> t : (1 + μ) * (r1 ^ k / r0 ^ k * rexp (↑k * w)) * r1 ^ k ≤ r2 ^ k * B + μ * (r1 ^ k / r0 ^ k * rexp (↑k * w)) ^ 2 * (r0 ^ k * A)
  --> s : r1 ^ k ≤ r1 ^ k / r0 ^ k * rexp (↑k * w) * (r0 ^ k * A)
  simp only [e, sub_eq_add_neg (log _), add_le_add_iff_left, div_pow, mul_pow, pow_right_comm r1 2]
  --> ⊢ -(log A / ↑k) ≤ w ∧ ∀ (x y : ℝ), w ≤ x → 0 < 1 - μ * rexp (↑k * x) → 0 ≤ y → r0 ^ k * r2 ^ k / (r1 ^ k) ^ 2 * B - 1 + μ * rexp (↑k * x) ^ 2 * |A - 1| ≤ y → w ≤ y / (1 - μ * rexp (↑k * x)) / ↑k
  replace p0 := pow_pos p0 k; replace p1 := pow_pos p1 k
  --> p0 : 0 < r0 ^ k;  p1 : 0 < r1 ^ k
  generalize r0 ^ k = a, r1 ^ k = b at *
  --> a b : ℝ;  h0 : f ⬝ᵥ f ≤ a * A;  h1 : b ≤ f ⬝ᵥ ringT k W *ᵥ f
  --> t : (1 + μ) * (b / a * rexp (↑k * w)) * b ≤ r2 ^ k * B + μ * (b / a * rexp (↑k * w)) ^ 2 * (a * A)
  --> s : b ≤ b / a * rexp (↑k * w) * (a * A);  p0 : 0 < a;  p1 : 0 < b
  --> ⊢ -(log A / ↑k) ≤ w ∧ ∀ (x y : ℝ), w ≤ x → 0 < 1 - μ * rexp (↑k * x) → 0 ≤ y → a * r2 ^ k / b ^ 2 * B - 1 + μ * rexp (↑k * x) ^ 2 * |A - 1| ≤ y → …
  field_simp at s
  --> s : 1 ≤ rexp (↑k * w) * A
  refine ⟨?_, fun x y hx d y0 hy => ?_⟩
  --> ⊢ -(log A / ↑k) ≤ w
  · have := log_nonneg s; rw [log_mul (by positivity) (by positivity), log_exp] at this; field_simp; /-> this : 0 ≤ ↑k * w + log A  ⊢ -log A ≤ ↑k * w -/ linarith
  --> x y : ℝ;  hx : w ≤ x;  d : 0 < 1 - μ * rexp (↑k * x);  y0 : 0 ≤ y
  --> hy : a * r2 ^ k / b ^ 2 * B - 1 + μ * rexp (↑k * x) ^ 2 * |A - 1| ≤ y
  replace t : (1 + μ) * exp (k * w) ≤ a * r2 ^ k / b ^ 2 * B + μ * exp (k * w) ^ 2 * A := by field_simp at t ⊢; /-> t : (1 + μ) * b ^ 2 * rexp (↑k * w) ≤ a * r2 ^ k * B + μ * b ^ 2 * rexp (↑k * w) ^ 2 * A  ⊢ (1 + μ) * b ^ 2 * rexp (↑k * w) ≤ a * r2 ^ k * B + μ * b ^ 2 * rexp (↑k * w) ^ 2 * A -/ linarith
  grw [← hx, ← le_abs_self] at hy
  --> hy : a * r2 ^ k / b ^ 2 * B - 1 + μ * rexp (↑k * w) ^ 2 * (A - 1) ≤ y
  obtain w0 | w0 := le_total w 0; /-> w0 : w ≤ 0 -/ exact w0.trans (by positivity)
  --> w0 : 0 ≤ w
  rw [le_div_iff₀' k0, le_div_iff₀ d]; grw [← hx] at d ⊢
  --> d : 0 < 1 - μ * rexp (↑k * w)  ⊢ ↑k * w * (1 - μ * rexp (↑k * w)) ≤ y
  linarith [mul_le_mul_of_nonneg_right (add_one_le_exp (k * w)) d.le]

lemma Mix.ZE {q} {W : Sq (Fin q)} (h : Mix W μ c) (E) (ι : Fin q ≃ Fin q) {s ε : ℝ} (hE : ∀ a b, |log (W a b) - (E (ι a).1 (ι b).1 / 80 + s)| ≤ ε)
    {δ} (hi : log (ZT k k W 1) ≤ 2 * k * k * (fe k W + δ)) :
    exp (2 * k * k * (fe k W - 2 * (s + ε))) ≤ ZE k q E ∧ ZE k q E ≤ exp (2 * k * k * (fe k W + δ - 2 * (s - ε))) := by
  obtain ⟨p, lo, -⟩ := h.logZ1 k k
  --> p : 0 < ZT k k W 1;  lo : 2 * ↑k * ↑k * fe k W ≤ log (ZT k k W 1)
  have e (t) : exp (log (ZT k k W 1) - 4 * k * k * t) = ∑ ω : Tor k → _, wtX (fun a b => exp (log (W a b) - t)) ω := by
    simp only [exp_sub, exp_log p, exp_log (h.basic.2.2 _ _)]
    --> ⊢ ZT k k W 1 / rexp (4 * ↑k * ↑k * t) = ∑ x, wtX (fun a b => W a b / rexp t) x
    rw [← sum_wtX h.symm, sum_div]; unfold wtX; simp [div_mul_div_comm, card_Tor, ← exp_add, ← exp_nat_mul]; congr! 3; /-> x✝ : Tor k → Fin q;  a✝ : x✝ ∈ univ  ⊢ 4 * ↑k * ↑k * t = 2 * ↑k ^ 2 * (t + t) -/ ring
  --> e : ∀ (t : ℝ), rexp (log (ZT k k W 1) - 4 * ↑k * ↑k * t) = ∑ ω, wtX (fun a b => rexp (log (W a b) - t)) ω
  have := npos k
  --> this : 0 < ↑k
  rw [Is.ZE, ← sum_bij_left ι.bijective]
  --> ⊢ (… ≤ ∑ ω, wE E fun x => ↑((fun x => ι (ω x)) x)) ∧ (∑ ω, wE E fun x => ↑((fun x => ι (ω x)) x)) ≤ …
  refine ⟨le_trans (exp_le_exp.2 (by linarith)) ((e (s + ε)).trans_le ?_), le_trans ?_ ((e (s - ε)).ge.trans (exp_le_exp.2 (by grw [hi]; field_simp; linarith)))⟩ <;>
  unfold wE wtX <;> beta_reduce <;> gcongr <;> grind

end Is
end
end

section -- I.Walsh


/-! A mixing certificate from the Walsh expansion of the bond energy; soundness of the random test. -/
open Finset Real Function Matrix
noncomputable section
namespace Is
set_option maxHeartbeats 300000
set_option autoImplicit false
open Numerics (msg wal)
lemma ok_mono {ι : Type} [Fintype ι] [DecidableEq ι] (p : ι → Prop) [DecidablePred p] (T : ι → ℝ) (c : ℝ) (h : |c| * (∑ y, if p y then 1 else 0) < 1) :
    Ok T (fun σ => c * ∏ y, if p y then sp (σ y) else 1) fun y => if p y then msg |c| (∑ y, if p y then 1 else 0) (∑ y, if p y then T y else 0) (T y) else 0 := by
  obtain ⟨s, rfl⟩ : ∃ s : Finset ι, p = (· ∈ s) := ⟨univ.filter p, by simp⟩
  --> ⊢ Ok T (fun σ => c * ∏ y, if (fun x => x ∈ s) y then sp (σ y) else 1) fun y => if (fun x => x ∈ s) y then msg |c| (∑ y, if (fun x => x ∈ s) y then 1 else 0) (∑ y, if (fun x => x ∈ s) y then T y else 0) (T y) else 0
  simp only [← sum_filter, ← prod_filter, filter_mem_eq_inter, univ_inter, sum_const, nsmul_one] at h ⊢
  --> h : |c| * ↑(#s) < 1
  --> ⊢ Ok T (fun σ => c * ∏ x ∈ s, sp (σ x)) fun y => if y ∈ s then msg |c| (↑(#s)) (∑ x ∈ s, T x) (T y) else 0
  refine ⟨s, |c|, ⟨by simp +contextual, by simp [abs_prod]⟩, h.le, forall_and.1 fun y => ?_⟩
  --> y : ι
  --> ⊢ 0 ≤ (fun y => …) y ∧ (y ∈ s → |c| * ∑ z ∈ s.erase y, (T z - (fun y => if y ∈ s then msg |c| (↑(#s)) (∑ x ∈ s, T x) (T y) else 0) z) ≤ (fun y => if y ∈ s then msg |c| (↑(#s)) (∑ x ∈ s, T x) (T y) else 0) y)
  by_cases hy : y ∈ s; swap; /-> hy : y ∉ s -/ simp [hy]
  --> hy : y ∈ s
  have k0 := abs_nonneg c; have n1 : (1 : ℝ) ≤ #s := mod_cast card_pos.2 ⟨y, hy⟩
  --> k0 : 0 ≤ |c|
  generalize |c| = K at *
  --> K : ℝ;  h : K * ↑(#s) < 1;  k0 : 0 ≤ K
  --> ⊢ 0 ≤ (fun y => if y ∈ s then msg K (↑(#s)) (∑ x ∈ s, T x) (T y) else 0) y ∧ (y ∈ s → K * ∑ z ∈ s.erase y, (T z - (fun y => if y ∈ s then msg K (↑(#s)) (∑ x ∈ s, T x) (T y) else 0) z) ≤ (fun y => if y ∈ s then msg K (↑(#s)) (∑ x ∈ s, T x) (T y) else 0) y)
  have k1 : 0 < 1 - K := by nlinarith
  have k2 : 0 < 1 + (#s - 1) * K := by nlinarith
  rw [sum_erase_eq_sub hy]; simp +contextual only [hy, if_true, msg]
  --> ⊢ 0 ≤ K / (1 - K) * max 0 ((∑ x ∈ s, T x) / (1 + (↑(#s) - 1) * K) - T y) ∧ (True → K * (∑ x ∈ s, (T x - K / (1 - K) * max 0 ((∑ x ∈ s, T x) / (1 + (↑(#s) - 1) * K) - T x)) - (T y - K / (1 - K) * max 0 ((∑ x ∈ s, T x) / (1 + (↑(#s) - 1) * K) - T y))) ≤ K / (1 - K) * max 0 ((∑ x ∈ s, T x) / (1 + (↑(#s) - 1) * K) - T y))
  refine ⟨by positivity, fun _ => ?_⟩
  --> x✝ : True
  --> ⊢ K * (∑ x ∈ s, (T x - K / (1 - K) * max 0 ((∑ x ∈ s, T x) / (1 + (↑(#s) - 1) * K) - T x)) - (T y - K / (1 - K) * max 0 ((∑ x ∈ s, T x) / (1 + (↑(#s) - 1) * K) - T y))) ≤ K / (1 - K) * max 0 ((∑ x ∈ s, T x) / (1 + (↑(#s) - 1) * K) - T y)
  obtain ⟨S, hS⟩ := exists_eq (a' := (∑ y ∈ s, T y) / (1 + (#s - 1) * K))
  --> S : ℝ;  hS : S = (∑ y ∈ s, T y) / (1 + (↑(#s) - 1) * K)
  have : ∑ z ∈ s, (T z - K / (1 - K) * max 0 (S - T z)) ≤ S := by
    grw [← le_max_right]; simp [← mul_sum, ← (eq_div_iff k2.ne').1 hS]; field_simp; /-> ⊢ S * (1 + (↑(#s) - 1) * K) * (1 - K) ≤ S * (1 - K + K * (↑(#s) - (1 + (↑(#s) - 1) * K))) -/ linarith
  grw [← hS, this]; field_simp; /-> ⊢ K * (S * (1 - K) - (T y * (1 - K) - K * max 0 (S - T y))) ≤ K * max 0 (S - T y) -/ nlinarith [mul_le_mul_of_nonneg_left (le_max_right 0 (S - T y)) (mul_nonneg k0 k1.le)]

lemma nbit : Numerics.bit = bit := rfl
lemma wal_eq (L S a) : wal L S a = ∏ l : Fin L, if bit S l = 1 then sp (a.testBit l) else 1 := by
  simp only [← sg_toNat, ← bit_eq]; /-> ⊢ wal L S a = ∏ x, if bit S ↑x = 1 then sg (bit a ↑x) else 1 -/ exact prod_range _
lemma wal_inv {L} (f : ℕ → ℝ) (a : Fin (2 ^ L)) : ∑ S ∈ range (2 ^ L), (∑ b ∈ range (2 ^ L), f b * wal L S b) / (2 ^ L : ℕ) * wal L S a = f a := by
  have k (b : Fin (2 ^ L)) : ∑ S : Fin (2 ^ L), wal L S b * wal L S a = if b = a then 2 ^ L else 0 := by
    trans ∏ l : Fin L, ∑ s : Bool, (if s then sp (b.1.testBit l) else 1) * if s then sp (a.1.testBit l) else 1
    --> ⊢ ∑ S, wal L ↑S ↑b * wal L ↑S ↑a = ∏ l, ∑ s, (if s = true then sp ((↑b).testBit ↑l) else 1) * if s = true then sp ((↑a).testBit ↑l) else 1
    · rw [Fintype.prod_sum, ← (bits_bij L).sum_comp]; /-> ⊢ ∑ S, wal L ↑S ↑b * wal L ↑S ↑a = ∑ i, ∏ i_1, (if (fun l => (↑i).testBit ↑l) i_1 = true then sp ((↑b).testBit ↑i_1) else 1) * if (fun l => (↑i).testBit ↑l) i_1 = true then sp ((↑a).testBit ↑i_1) else 1 -/ simp only [wal_eq, prod_mul_distrib, bit_eq, Bool.toNat_eq_one]
    --> ⊢ (∏ l, ∑ s, (if s = true then sp ((↑b).testBit ↑l) else 1) * if s = true then sp ((↑a).testBit ↑l) else 1) = if b = a then 2 ^ L else 0
    have (a b : Bool) : sp a * sp b + 1 = if a = b then 2 else 0 := by cases a <;> cases b <;> norm_num
    simp [this, Fintype.prod_ite_zero, ← (bits_bij L).1.eq_iff, funext_iff]
  trans ∑ b : Fin (2 ^ L), f b / (2 ^ L : ℕ) * ∑ S : Fin (2 ^ L), wal L S b * wal L S a
  --> ⊢ … = ∑ b, f ↑b / ↑(2 ^ L) * ∑ S, wal L ↑S ↑b * wal L ↑S ↑a
  · simp only [sum_range, sum_div]; /-> ⊢ ∑ i, (∑ i_1, f ↑i_1 * wal L ↑i ↑i_1 / ↑(2 ^ L)) * wal L ↑i ↑a = … -/ sumring
  --> ⊢ ∑ b, f ↑b / ↑(2 ^ L) * ∑ S, wal L ↑S ↑b * wal L ↑S ↑a = f ↑a
  · simp [k]

theorem mix_of {q} (L) (hq : q = 2 ^ L) {W : Sq (Fin q)} (hs : W.IsSymm) (e : Fin q ≃ Fin q) (LW : ℕ → ℕ → ℝ) (hW : ∀ a b, W (e a) (e b) = exp (LW a b)) (τ : ℕ → ℝ) (μ c : ℝ) :
    let K (S T) := |(∑ a ∈ range q, (∑ b ∈ range q, LW a b * wal L T b) / q * wal L S a) / q|
    let pc (S) : ℝ := ∑ y ∈ range L, if bit S y = 1 then 1 else 0
    let ts (S) := ∑ y ∈ range L, if bit S y = 1 then τ y else 0
    let K1 (S) := (if S = 0 then ((2 : ℕ) : ℝ) else 4) * K S 0
    let K2 (S T) := if S = 0 ∨ T = 0 then 0 else K S T
    let m0 (y) := ∑ S ∈ range q, if bit S y = 1 then msg (K1 S) (pc S) (ts S) (τ y) else 0
    let m1 (y) := (∑ S ∈ range q, ∑ T ∈ range q, if bit S y = 1 then msg (K2 S T) (pc S + pc T) (μ * ts S + ts T) (μ * τ y) else 0) / μ
    let m2 (y) := ∑ S ∈ range q, ∑ T ∈ range q, if bit T y = 1 then msg (K2 S T) (pc S + pc T) (μ * ts S + ts T) (τ y) else 0
    0 < μ ∧ μ ≤ 1 ∧ ∑ y ∈ range L, τ y ≤ c ∧ (∀ S < q, ∀ T < q, K1 S * pc S < 1 ∧ K2 S T * (pc S + pc T) < 1) ∧
      (∀ y < L, m0 y + 2 * m1 y + 2 * m2 y ≤ τ y ∧ 2 * m2 y + 8 ≤ τ y) → Mix W μ c := by
  subst hq; intro K pc ts K1 K2 m0 m1 m2 ⟨h0, h1, h2, h3, h4⟩
  --> W : Sq (Fin (2 ^ L));  e : Fin (2 ^ L) ≃ Fin (2 ^ L)
  --> hW : ∀ (a b : Fin (2 ^ L)), W (e a) (e b) = rexp (LW ↑a ↑b);  K : ℕ → ℕ → ℝ;  pc ts K1 : ℕ → ℝ
  --> K2 : ℕ → ℕ → ℝ;  m0 m1 m2 : ℕ → ℝ;  h0 : 0 < μ;  h1 : μ ≤ 1;  h2 : ∑ y ∈ range L, τ y ≤ c
  --> h3 : ∀ S < 2 ^ L, ∀ T < 2 ^ L, K1 S * pc S < 1 ∧ K2 S T * (pc S + pc T) < 1
  --> h4 : ∀ y < L, m0 y + 2 * m1 y + 2 * m2 y ≤ τ y ∧ 2 * m2 y + 8 ≤ τ y
  let k (S T) := (∑ a ∈ range (2 ^ L), (∑ b ∈ range (2 ^ L), LW a b * wal L T b) / (2 ^ L : ℕ) * wal L S a) / (2 ^ L : ℕ)
  have e1 (S) : |(if S = 0 then 2 else 4) * k S 0| = K1 S := by rw [abs_mul]; congr; /-> ⊢ |if S = 0 then 2 else 4| = if S = 0 then ↑2 else 4 -/ split_ifs <;> simp
  have e2 (S T) : |if S = 0 ∨ T = 0 then 0 else k S T| = K2 S T := by rw [apply_ite abs, abs_zero]
  have g1 := Good.sum (range (2 ^ L)) fun S hS => (ok_mono (fun y : Fin L => bit S y = 1) (τ ·) ((if S = 0 then 2 else 4) * k S 0) (by
    --> S : ℕ;  hS : S ∈ range (2 ^ L)
    --> ⊢ (|(if S = 0 then 2 else 4) * k S 0| * ∑ y, if bit S ↑y = 1 then 1 else 0) < 1
    simpa only [e1, pc, sum_range] using (h3 S (mem_range.1 hS) 0 (by simp)).1)).good
  --> g1 : Good (fun x => τ ↑x) (fun σ => ∑ e ∈ range (2 ^ L), (if e = 0 then 2 else 4) * k e 0 * ∏ y, if bit e ↑y = 1 then sp (σ y) else 1) fun y => ∑ e ∈ range (2 ^ L), if bit e ↑y = 1 then msg |(if e = 0 then 2 else 4) * k e 0| (∑ y, if bit e ↑y = 1 then 1 else 0) (∑ y, if bit e ↑y = 1 then τ ↑y else 0) (τ ↑y) else 0
  have g2 := Good.sum (range (2 ^ L)) fun S hS => Good.sum (range (2 ^ L)) fun T hT => (ok_mono (fun y : Fin L ⊕ Fin L => y.elim (bit S ·.1) (bit T ·.1) = 1) (Sum.elim (μ * τ ·) (τ ·))
    (if S = 0 ∨ T = 0 then 0 else k S T) (by
      --> S : ℕ;  hS : S ∈ range (2 ^ L);  T : ℕ;  hT : T ∈ range (2 ^ L)
      --> ⊢ (|if S = 0 ∨ T = 0 then 0 else k S T| * ∑ y, if ((fun x => bit S ↑x) ⊕ᵥ fun x => bit T ↑x) y = 1 then 1 else 0) < 1
      have := (h3 S (mem_range.1 hS) T (mem_range.1 hT)).2; simp only [e2, pc, sum_range, Fintype.sum_sum_type] at this ⊢; exact this)).good
  refine ⟨hs, h0, h1, Fin L, _, _, (Equiv.ofBijective _ (bits_bij L)).symm.trans e, fun a b => ∑ S ∈ range (2 ^ L), ∑ T ∈ range (2 ^ L), (if S = 0 ∨ T = 0 then 0 else k S T) *
    ((∏ l : Fin L, if bit S l = 1 then sp (a l) else 1) * ∏ l : Fin L, if bit T l = 1 then sp (b l) else 1), _, _, (m0 ·), (m1 ·), (m2 ·), (bits_bij L).2.forall₂.2 fun a b => ?_,
    g1.mono (fun _ => rfl) ?_, g2.mono (fun _ => by simp only [Fintype.prod_sum_type]; rfl) ?_, fun y => h4 y y.2, by rwa [sum_range] at h2⟩
  --> a b : Fin (2 ^ L)  ⊢ (long)
  · simp only [Equiv.trans_apply, Equiv.ofBijective_symm_apply_apply _ (bits_bij L), hW, ← wal_eq]; congr 1
    --> ⊢ LW ↑a ↑b = ∑ x ∈ range (2 ^ L), ∑ x_1 ∈ range (2 ^ L), (if x = 0 ∨ x_1 = 0 then 0 else k x x_1) * (wal L x ↑a * wal L x_1 ↑b) + (∑ x ∈ range (2 ^ L), (if x = 0 then 2 else 4) * k x 0 * wal L x ↑a + ∑ x ∈ range (2 ^ L), (if x = 0 then 2 else 4) * k x 0 * wal L x ↑b) / (2 * 2)
    have i : LW a b = ∑ S ∈ range (2 ^ L), ∑ T ∈ range (2 ^ L), k S T * (wal L S a * wal L T b) := by
      rw [sum_comm]; /-> ⊢ LW ↑a ↑b = ∑ y ∈ range (2 ^ L), ∑ x ∈ range (2 ^ L), k x y * (wal L x ↑a * wal L y ↑b) -/ simp only [← mul_assoc, ← sum_mul, k, wal_inv]
    have s (T) : k 0 T = k T 0 := by
      have (a b : Fin (2 ^ L)) : LW a b = LW b a := by rw [← exp_eq_exp, ← hW, ← hW, hs.apply]
      simp only [k, sum_range, sum_div, sum_mul]; /-> ⊢ ∑ x, ∑ i, LW ↑x ↑i * wal L T ↑i / ↑(2 ^ L) * wal L 0 ↑x / ↑(2 ^ L) = ∑ x, ∑ i, LW ↑x ↑i * wal L 0 ↑i / ↑(2 ^ L) * wal L T ↑x / ↑(2 ^ L) -/ sumperm (rw [this]; ring1)
    have z (a) : wal L 0 a = 1 := by simp [wal_eq, bit]
    obtain ⟨m, hm⟩ := Nat.exists_eq_succ_of_ne_zero (NeZero.ne (2 ^ L))
    --> m : ℕ;  hm : 2 ^ L = m.succ
    rw [i]; simp [hm, sum_range_succ', sum_add_distrib, s, z, mul_assoc, ← mul_sum]; ring
  --> ⊢ ∀ (y : Fin L), (∑ e ∈ range (2 ^ L), if bit e ↑y = 1 then msg |(if e = 0 then 2 else 4) * k e 0| (∑ y, if bit e ↑y = 1 then 1 else 0) (∑ y, if bit e ↑y = 1 then τ ↑y else 0) (τ ↑y) else 0) ≤ m0 ↑y
  · simp only [e1, m0, pc, ts, sum_range]; /-> ⊢ ∀ (y : Fin L), (∑ i, if bit ↑i ↑y = 1 then msg (K1 ↑i) (∑ y, if bit ↑i ↑y = 1 then 1 else 0) (∑ y, if bit ↑i ↑y = 1 then τ ↑y else 0) (τ ↑y) else 0) ≤ ∑ i, if bit ↑i ↑y = 1 then msg (K1 ↑i) (∑ y, if bit ↑i ↑y = 1 then 1 else 0) (∑ y, if bit ↑i ↑y = 1 then τ ↑y else 0) (τ ↑y) else 0 -/ exact fun _ => le_rfl
  · simp only [e2, m1, m2, pc, ts, sum_range, Fintype.sum_sum_type, mul_div_cancel₀ _ h0.ne', mul_sum, mul_ite, mul_zero]; rintro (y | y) <;> rfl

open Polynomial Chance MeasureTheory
def Bad (D : ℤ[X]) (z : ℕ) := (Numerics.prime z).Prime ∧ aeval ((z % 134217472 : ℕ) : ZMod (Numerics.prime z)) D = 0

open Classical in
lemma card_bad {D : ℤ[X]} (hd : D.natDegree ≤ 65536) (hb : (D.coeff 32768).natAbs ≤ 134217728 ^ 255) (h0 : D.coeff 32768 ≠ 0) :
    #{z ∈ range (134217472 * 134217472) | Bad D z} ≤ 134217472 * 65536 + 255 * 256 * 134217472 := by
  obtain ⟨p, hp, e⟩ : ∃ p : ℕ → ℕ, (∀ u, ∃ g < 256, p u = 134217728 + u + g) ∧ ∀ z, Numerics.prime z = p (z / 134217472) :=
    ⟨fun u => 134217728 + u + Numerics.gap (134217728 + u) 255 % 256, fun _ => ⟨_, by omega, rfl⟩, fun _ => rfl⟩
  replace e (z) : Bad D z → (p (z / 134217472)).Prime ∧ aeval ((z % 134217472 : ℕ) : ZMod (p (z / 134217472))) D = 0 := e z ▸ id
  have S0 : 0 < 134217472 ∧ 134217472 < 134217728 := by simp
  generalize 134217472 = S at S0 e ⊢
  --> S : ℕ;  S0 : 0 < S ∧ S < 134217728
  --> e : ∀ (z : ℕ), Bad D z → Nat.Prime (p (z / S)) ∧ (aeval ↑(z % S)) D = 0
  --> ⊢ #({z ∈ range (S * S) | Bad D z}) ≤ S * 65536 + 255 * 256 * S
  let P := {p ∈ (D.coeff 32768).natAbs.primeFactors | 134217728 ≤ p}
  have hP : #P ≤ 255 := (Nat.pow_le_pow_iff_right (by simp)).1 <| ((pow_card_le_prod P id _ (by simp [P])).trans
    (Nat.le_of_dvd (by simpa) ((prod_dvd_prod_of_subset _ _ _ (filter_subset _ _)).trans (Nat.prod_primeFactors_dvd _)))).trans hb
  let R (p) := {x ∈ range S | p.Prime ∧ p ∉ P ∧ aeval ((x : ℕ) : ZMod p) D = 0}
  have hR (p) (h : 134217728 ≤ p) : #(R p) ≤ 65536 := by
    by_cases a : p.Prime ∧ p ∉ P; swap; /-> a : ¬(Nat.Prime p ∧ p ∉ P) -/ simp [R, ← and_assoc, a]
    --> a : Nat.Prime p ∧ p ∉ P
    have := Fact.mk a.1
    --> this : Fact (Nat.Prime p)
    have n0 : D.map (algebraMap _ (ZMod p)) ≠ 0 := fun k => by
      --> k : Polynomial.map (algebraMap ℤ (ZMod p)) D = 0  ⊢ False
      have := congr(coeff $k 32768); simp [ZMod.intCast_zmod_eq_zero_iff_dvd, Int.natCast_dvd] at this; /-> this : p ∣ (D.coeff 32768).natAbs -/ exact a.2 (by simp [P, a.1, this, h0, h])
    --> n0 : Polynomial.map (algebraMap ℤ (ZMod p)) D ≠ 0
    grw [← hd, ← natDegree_map_le (f := algebraMap _ (ZMod p)), ← card_roots', ← Multiset.toFinset_card_le]
    --> ⊢ #(R p) ≤ #(Polynomial.map (algebraMap ℤ (ZMod p)) D).roots.toFinset
    refine card_le_card_of_injOn Nat.cast (fun x k => Multiset.mem_toFinset.2 (mem_aroots'.2 ⟨n0, (mem_filter.1 k).2.2.2⟩)) ((CharP.natCast_injOn_Iio _ p).mono fun x k => ?_)
    --> x : ℕ;  k : x ∈ ↑(R p)  ⊢ x ∈ Set.Iio p
    simp [R] at k ⊢; /-> k : x < S ∧ Nat.Prime p ∧ p ∉ P ∧ (aeval ↑x) D = 0  ⊢ x < p -/ omega
  trans #((range S).biUnion (fun u => (R (p u)).image (S * u + ·)) ∪ ((P ×ˢ range 256) ×ˢ range S).image fun x => S * (x.1.1 - (134217728 + x.1.2)) + x.2)
  --> ⊢ #({z ∈ range (S * S) | Bad D z}) ≤ #(((range S).biUnion fun u => image (fun x => S * u + x) (R (p u))) ∪ image (fun x => S * (x.1.1 - (134217728 + x.1.2)) + x.2) ((P ×ˢ range 256) ×ˢ range S))
  · refine card_le_card fun z h => ?_
    --> z : ℕ;  h : z ∈ {z ∈ range (S * S) | Bad D z}
    --> ⊢ z ∈ ((range S).biUnion fun u => image (fun x => S * u + x) (R (p u))) ∪ image (fun x => S * (x.1.1 - (134217728 + x.1.2)) + x.2) ((P ×ˢ range 256) ×ˢ range S)
    simp only [mem_filter, mem_range, mem_union, mem_biUnion, mem_image, mem_product, R] at h ⊢
    --> h : z < S * S ∧ Bad D z
    --> ⊢ (∃ a < S, ∃ a_1, (a_1 < S ∧ Nat.Prime (p a) ∧ p a ∉ P ∧ (aeval ↑a_1) D = 0) ∧ S * a + a_1 = z) ∨ ∃ a, ((a.1.1 ∈ P ∧ a.1.2 < 256) ∧ a.2 < S) ∧ S * (a.1.1 - (134217728 + a.1.2)) + a.2 = z
    obtain ⟨g, a, b⟩ := hp (z / S); replace h := h.imp_right (e z)
    --> g : ℕ;  a : g < 256;  b : p (z / S) = 134217728 + z / S + g
    --> h : z < S * S ∧ Nat.Prime (p (z / S)) ∧ (aeval ↑(z % S)) D = 0
    by_cases c : p (z / S) ∈ P
    --> c : p (z / S) ∈ P
    · exact .inr ⟨((_, g), z % S), ⟨⟨c, a⟩, z.mod_lt S0.1⟩, .trans (by congr; dsimp only; rw [b, add_right_comm, Nat.add_sub_cancel_left]) (z.div_add_mod S)⟩
    --> c : p (z / S) ∉ P
    · exact .inl ⟨_, Nat.div_lt_of_lt_mul h.1, _, ⟨z.mod_lt S0.1, h.2.1, c, h.2.2⟩, z.div_add_mod S⟩
  --> ⊢ #(((range S).biUnion fun u => image (fun x => S * u + x) (R (p u))) ∪ image (fun x => S * (x.1.1 - (134217728 + x.1.2)) + x.2) ((P ×ˢ range 256) ×ˢ range S)) ≤ S * 65536 + 255 * 256 * S
  grw [card_union_le, card_biUnion_le_card_mul _ _ 65536 fun u _ => card_image_le.trans (hR _ (by have := hp u; omega)), card_image_le]
  --> ⊢ #(range S) * 65536 + #((P ×ˢ range 256) ×ˢ range S) ≤ S * 65536 + 255 * 256 * S
  simp only [card_product, card_range]; /-> ⊢ S * 65536 + #P * 256 * S ≤ S * 65536 + 255 * 256 * S -/ gcongr

theorem coeff_zero {P : Draw → Prop} (h : 1 / 10 ^ 9 < law.real {d | P d}) {D : ℤ[X]} (hd : D.natDegree ≤ 65536) (hb : (D.coeff 32768).natAbs ≤ 134217728 ^ 255)
    (hP : ∀ d, P d → ∀ r < 3, Bad D (randint d r 18014329790070784)) : D.coeff 32768 = 0 := by
  classical
  by_contra h0
  --> h0 : ¬D.coeff 32768 = 0  ⊢ False
  obtain ⟨s, h1, h2⟩ : ∃ s : Finset ℕ, #s ≤ 18000000000000 ∧ ∀ z, z ∈ s ↔ z < 18014329790070784 ∧ Bad D z := ⟨_, (card_bad hd hb h0).trans (by simp), by simp only [mem_filter, mem_range]; /-> ⊢ ∀ (z : ℕ), True -/ simp⟩
  have k (r) : law.real ((randint · r 18014329790070784) ⁻¹' s) ≤ 1e-3 := by
    rw [← sum_measureReal_preimage_singleton s fun _ _ => measurable_randint _ _ trivial]
    --> ⊢ ∑ b ∈ s, law.real ((fun x => randint x r 18014329790070784) ⁻¹' {b}) ≤ 1e-3
    refine (sum_le_card_nsmul _ _ _ fun z k => (law_randint r ((h2 z).1 k).1).le).trans ?_
    --> ⊢ #s • (1 / ↑18014329790070784) ≤ 1e-3
    grw [h1]; /-> ⊢ 18000000000000 • (1 / ↑18014329790070784) ≤ 1e-3 -/ norm_num
  have i := (indep_uniform.comp (fun _ u => ⌊(18014329790070784 : ℕ) * u⌋₊ % 18014329790070784) fun _ =>
    (measurable_from_nat (f := … (left out)
  refine h.not_ge ((measureReal_mono fun d hd => ?_).trans ((congrArg ENNReal.toReal i).trans_le ?_))
  --> d : Draw;  hd : d ∈ {d | P d}
  · exact Set.mem_iInter₂.2 fun r k => (h2 _).2 ⟨randint_lt _ _ (by simp), hP d hd r (mem_range.1 k)⟩
  rw [ENNReal.toReal_prod]; /-> ⊢ ∏ i ∈ range 3, (law …).toReal ≤ 1 / 10 ^ 9 -/ exact (prod_le_prod (by simp) fun r _ => k r).trans (by norm_num)

end Is
end
end

section -- I.Piece

/-! Matrices stored as sums of pieces, and their products with vectors modulo a prime. -/
open Finset Real Function Matrix
noncomputable section
namespace Is
set_option maxHeartbeats 300000
set_option autoImplicit false
open Numerics (JD JV brk same pm)
open Polynomial (aeval)
notation "𝔹" => 134217728
notation "𝕂" => 34359738368
structure Cx where (j NP : ℕ) (M PD : ℕ → ℕ) (PF RW PS : ℕ → ℕ → ℕ)
structure Rn where (p0 p1 p2 x0 x1 x2 : ℕ)
def Rn.p (R : Rn) (v : ℕ) := if v < 2 then R.p0 else if v < 4 then R.p1 else R.p2
def Rn.x (R : Rn) (v : ℕ) := if v < 2 then R.x0 else if v < 4 then R.x1 else R.x2
def Rn.OK (R : Rn) := ∀ v, 𝔹 < R.p v ∧ R.p v < 268435456
def Rn.ev (R : Rn) (v) : Polynomial ℤ →ₐ[ℤ] ZMod (R.p v) := aeval (R.x v)
def tk (k : ℕ) := if k < 2 then 1 - k else k
@[simp] lemma ite_one {p : Prop} [Decidable p] : (if p then 1 else 0) = 1 ↔ p := by simp
@[simp] lemma pm_eq (x e p) : (pm x e p : ZMod p) = x ^ e := by
  fun_induction pm with
  --> ⊢ ↑1 = ↑x✝ ^ 0
  | case1 => simp
  --> h✝ : ¬e = 0;  ih : ↑(pm (x * x % p) (e / 2) p) = ↑(x * x % p) ^ (e / 2)
  --> ⊢ ↑((pm (x * x % p) (e / 2) p * if e % 2 = 0 then 1 else x) % p) = ↑x ^ e
  | case2 x e _ ih => conv_rhs => rw [← e.div_add_mod 2, pow_add, pow_mul, sq]
                      --> ⊢ ↑((pm (x * x % p) (e / 2) p * if e % 2 = 0 then 1 else x) % p) = (↑x * ↑x) ^ (e / 2) * ↑x ^ (e % 2)
                      obtain h | h := e.mod_two_eq_zero_or_one <;> simp [ih, h]

def kern (g : ℕ → ℕ) (L : ℕ) := (if 8 < L then g 8 + g 9 + g 10 + g 11 + if 12 < L then g 12 + g 13 + g 14 + g 15 else 0 else 0) + ((if 1 < L then g 1 + if 2 < L then g 2 +
  if 3 < L then g 3 + if 4 < L then g 4 + if 5 < L then g 5 + if 6 < L then g 6 + if 7 < L then g 7 else 0 else 0 else 0 else 0 else 0 else 0 else 0) + g 0)
def wpr (s : ℕ) := s % 4294967296 * (s / 𝕂)
def kerh (M P : ℕ → ℕ) (t u : ℕ) := kern fun k => wpr (M ((if t < 32 then 32 else t) - k) + P ((if u < 32 then 32 else u) - k))
def kdot (M P b u L) := kerh M P (b - 1) (u - 1) L + if 16 < L then kerh M P (b - 17) (u - 17) (L - 16) + if 32 < L then kerh M P (b - 33) (u - 33) (L - 32) +
  if 48 < L then kerh M P (b - 49) (u - 49) (L - 48) else 0 else 0 else 0
lemma kdot_eq {M P b u L} (hb : 64 + L ≤ b) (hu : 64 + L ≤ u) (h0 : 0 < L) (h1 : L ≤ 64) (h2 : L ≤ 8 ∨ L % 4 = 0) :
    kdot M P b u L = ∑ m ∈ range L, wpr (M (b - 1 - m) + P (u - 1 - m)) := by
  have k (g L) (h0 : 0 < L) (h : L ≤ 8 ∨ L % 4 = 0) : kern g L = ∑ m ∈ range (min L 16), g m := by
    rw [show kern g L = kern g (min L 16) by simp [kern]]
    --> ⊢ kern g (min L 16) = ∑ m ∈ range (min L 16), g m
    have : min L 16 ∈ [1, 2, 3, 4, 5, 6, 7, 8, 12, 16] := by simp only [List.mem_cons]; /-> ⊢ min L 16 = 1 ∨ min L 16 = 2 ∨ min L 16 = 3 ∨ min L 16 = 4 ∨ min L 16 = 5 ∨ min L 16 = 6 ∨ min L 16 = 7 ∨ min L 16 = 8 ∨ min L 16 = 12 ∨ min L 16 = 16 ∨ min L 16 ∈ [] -/ omega
    generalize min L 16 = L at *; /-> hb : 64 + L✝¹ ≤ b;  hu : 64 + L✝¹ ≤ u;  h0✝ : 0 < L✝¹;  h1 : L✝¹ ≤ 64;  h2 : L✝¹ ≤ 8 ∨ L✝¹ % 4 = 0;  h0 : 0 < L✝;  h : L✝ ≤ 8 ∨ L✝ % 4 = 0;  this : L ∈ [1, 2, 3, 4, 5, 6, 7, 8, 12, 16]  ⊢ kern g L = ∑ m ∈ range L, g m -/ fin_cases this <;> simp [kern, sum_range_succ] <;> ring
  let S (a) := ∑ m ∈ Ico a L, wpr (M (b - 1 - m) + P (u - 1 - m))
  have s (a) (h : a % 4 = 0) : S a = if a < L then kerh M P (b - (1 + a)) (u - (1 + a)) (L - a) + S (a + 16) else 0 := by
    split_ifs; swap; simp [S]; /-> h✝ : ¬a < L  ⊢ ∀ (i : ℕ), a ≤ i → i < L → wpr (M (b - 1 - i) + P (u - 1 - i)) = 0 -/ omega
    --> h✝ : a < L  ⊢ S a = kerh M P (b - (1 + a)) (u - (1 + a)) (L - a) + S (a + 16)
    unfold kerh; rw [if_neg (by omega), if_neg (by omega), k _ _ (by omega) (by omega)]; simp only [S, sum_Ico_eq_sum_range]
    --> ⊢ ∑ k ∈ range (L - a), wpr (M (b - 1 - (a + k)) + P (u - 1 - (a + k))) = ∑ m ∈ range (min (L - a) 16), wpr (M (b - (1 + a) - m) + P (u - (1 + a) - m)) + ∑ k ∈ range (L - (a + 16)), wpr (M (b - 1 - (a + 16 + k)) + P (u - 1 - (a + 16 + k)))
    conv_lhs => rw [show L - a = min (L - a) 16 + (L - (a + 16)) by omega, sum_range_add]
    --> ⊢ ∑ x ∈ range (min (L - a) 16), wpr (M (b - 1 - (a + x)) + P (u - 1 - (a + x))) + ∑ x ∈ range (L - (a + 16)), wpr (M (b - 1 - (a + (min (L - a) 16 + x))) + P (u - 1 - (a + (min (L - a) 16 + x)))) = …
    congr! 5 with _ _ _ m <;> (try rw [mem_range] at m) <;> omega
  rw [range_eq_Ico]; change _ = S 0; rw [s 0 rfl, s 16 rfl, s 32 rfl, s 48 rfl, s 64 rfl, if_pos h0, if_neg h1.not_gt]; /-> ⊢ kdot M P b u L = kerh M P (b - (1 + 0)) (u - (1 + 0)) (L - 0) + if 16 < L then kerh M P (b - (1 + 16)) (u - (1 + 16)) (L - 16) + if 32 < L then kerh M P (b - (1 + 32)) (u - (1 + 32)) (L - 32) + if 48 < L then kerh M P (b - (1 + 48)) (u - (1 + 48)) (L - 48) + 0 else 0 else 0 else 0 -/ rfl

lemma wino {L cx : ℕ} (x y : ℕ → ℕ) (hx : ∀ e < 2 * L, x e < 268435456) (hy : ∀ e, y e < 268435456)
    (h : cx + ∑ m ∈ range L, brk (x (2 * m) + x (2 * m + 1) * 𝕂) = 8070450532247928832 + L * 36028797018963968) :
    let cy := 8070450532247928833 + L * 36028797018963968 - ∑ m ∈ range L, brk (y (2 * m + 1) + y (2 * m) * 𝕂)
    L ≤ 64 → cy ≠ 0 ∧ ∑ e ∈ range (2 * L), (x e - 𝔹 : ℤ) * (y e - 𝔹) =
      (∑ m ∈ range L, wpr (x (2 * m) + x (2 * m + 1) * 𝕂 + (y (2 * m + 1) + y (2 * m) * 𝕂)) + cx + cy : ℕ) - 16140901064495857665 := by
  have k {a} (b) (h : a < 268435456) : brk (a + b * 𝕂) = (a + 𝔹) * (b + 𝔹) := congrArg₂ _ (by omega) (by omega)
  have l {a c} (b d) (h : a < 268435456) (h : c < 268435456) : wpr (a + b * 𝕂 + (c + d * 𝕂)) = (a + c) * (b + d) := congrArg₂ _ (by omega) (by omega)
  have a := sum_le_card_nsmul (range L) (fun m => brk (y (2 * m + 1) + y (2 * m) * 𝕂)) 162129586585337856 fun m _ => by grw [k _ (hy _), hy, hy]
  --> a : ∑ m ∈ range L, brk (y (2 * m + 1) + y (2 * m) * 34359738368) ≤ #(range L) • 162129586585337856
  suffices ∑ e ∈ range (2 * L), (x e - 𝔹 : ℤ) * (y e - 𝔹) + (∑ m ∈ range L, brk (x (2 * m) + x (2 * m + 1) * 𝕂) + ∑ m ∈ range L, brk (y (2 * m + 1) + y (2 * m) * 𝕂) : ℕ) =
    (∑ m ∈ range L, wpr (x (2 * m) + x (2 * m + 1) * 𝕂 + (y (2 * m + 1) + y (2 * m) * 𝕂)) : ℕ) + L * 2 ^ 56 by rw [card_range, smul_eq_mul] at a; /-> a : ∑ m ∈ range L, brk (y (2 * m + 1) + y (2 * m) * 34359738368) ≤ L * 162129586585337856;  this : ∑ e ∈ range (2 * L), (↑(x e) - 134217728) * (↑(y e) - 134217728) + ↑(∑ m ∈ range L, brk (x (2 * m) + x (2 * m + 1) * 34359738368) + ∑ m ∈ range L, brk (y (2 * m + 1) + y (2 * m) * 34359738368)) = ↑(∑ m ∈ range L, wpr (x (2 * m) + x (2 * m + 1) * 34359738368 + (y (2 * m + 1) + y (2 * m) * 34359738368))) + ↑L * 2 ^ 56 -/ omega
  clear h a; induction L with
  --> hx : ∀ e < 2 * 0, x e < 268435456
  --> ⊢ ∑ e ∈ range (2 * 0), … + ↑(∑ m ∈ range 0, … + ∑ m ∈ range 0, …) = ↑(∑ m ∈ range 0, …) + ↑0 * 2 ^ 56
  | zero => simp
  | succ L ih =>
    --> ih : (∀ e < 2 * L, x e < 268435456) → ∑ e ∈ range (2 * L), (↑(x e) - 134217728) * (↑(y e) - 134217728) + ↑(∑ m ∈ range L, brk (x (2 * m) + x (2 * m + 1) * 34359738368) + ∑ m ∈ range L, brk (y (2 * m + 1) + y (2 * m) * 34359738368)) = ↑(∑ m ∈ range L, wpr (x (2 * m) + x (2 * m + 1) * 34359738368 + (y (2 * m + 1) + y (2 * m) * 34359738368))) + ↑L * 2 ^ 56
    --> hx : ∀ e < 2 * (L + 1), x e < 268435456
    --> ⊢ ∑ e ∈ range (2 * (L + 1)), … + ↑(∑ m ∈ range (L + 1), … + ∑ m ∈ range (L + 1), …) = ↑(∑ m ∈ range (L + 1), …) + ↑(L + 1) * 2 ^ 56
    simp (disch := first | apply hy | (apply hx; omega)) only [mul_add_one 2, sum_range_succ, Nat.cast_add, k, l, Nat.cast_mul, Nat.cast_ofNat] at ih ⊢
    --> ih : (∀ e < 2 * L, x e < 268435456) → … + (↑(∑ m ∈ range L, …) + ↑(∑ x ∈ range L, (y (2 * x + 1) + 134217728) * (y (2 * x) + 134217728))) = …
    --> ⊢ (long)
    linear_combination (norm := (push_cast; ring1)) ih fun e h => hx e (by omega)

namespace Cx
variable (X : Cx)
def half (t e : ℕ) := if e % 2 = 0 then X.M (t - 1 - e / 2) % 𝕂 else X.M (t - 1 - e / 2) / 𝕂
def adr (t a i : ℕ) := X.PD t / 𝔹 + (a * (if X.PF t 0 < 3 then X.PF t 3 else 0) + i) * (X.PD t % 128 + 1)
def Chunk (t L u s i n : ℕ) := 64 + L ≤ t ∧ X.M t + ∑ m ∈ range L, brk (X.M (t - 1 - m)) = 8070450532247928832 + L * 36028797018963968 ∧
  ∀ e < 2 * L, X.half t e = (if e < n then X.half (u + e * s) i else 𝔹) ∧ X.half t e < 268435456
def Piece (t u L w : ℕ) := u < X.NP ∧ X.PF u 5 = t ∧ X.PF u 0 = tk (X.PF t 0) ∧ X.PF u 1 = X.PF t 2 ∧ X.PF u 3 = X.PF t 4 ∧ X.PD u / 128 % 128 = X.PD t / 128 % 128 ∧
  0 < L ∧ L ≤ 64 ∧ (L ≤ 8 ∨ L % 4 = 0) ∧ X.PF t 4 ≤ 2 * L ∧ X.PF t 2 + X.PF t 4 ≤ JD X.j (X.PF u 0) ∧ L ≤ w ∧ w < JV X.j (X.PF t 0) ∧ X.PS (X.PF t 0) w = X.PF t 2 * 128 + L ∧
  (∀ m < L, X.PS (X.PF t 0) (w - 1 - m) = (X.PF t 2 + 2 * m) * 128) ∧
  ∀ a < if X.PF t 0 < 3 then JD X.j 4 else 1, ∀ i < X.PF t 3, X.Chunk (X.adr t a i) L (X.adr u a 0) (X.PD u % 128 + 1) i (X.PF t 4)
abbrev In (t k r : ℕ) := X.PF t 0 = k ∧ X.PF t 1 ≤ r ∧ r < X.PF t 1 + X.PF t 3
def Row (k r lo n i s : ℕ) := lo + n ≤ X.NP ∧ ∀ t < X.NP, if lo ≤ t ∧ t < lo + n then X.PF t 0 = k ∧ X.PF t 1 + i = r ∧ i < X.PF t 3 ∧ s = if k < 3 then X.PF t 3 else 0 else ¬X.In t k r
def lo (k r) := X.RW k r / 281474976710656
def OK := X.NP < 65536 ∧ (∀ t < X.NP, X.Piece t (X.PF t 5) (X.PD t % 128) (X.PD t / 16384 % 8192)) ∧ ∀ k < 5, 0 < JD X.j k ∧ JD X.j k < 65536 ∧
  ∀ r < JD X.j k, X.Row k r (X.lo k r) (X.RW k r % 65536) (X.RW k r / 65536 % 65536) (X.RW k r / 4294967296 % 65536)
def val (t a r c : ℕ) : ℤ := if X.PF t 2 ≤ c ∧ c < X.PF t 2 + X.PF t 4 then 2 ^ (X.PD t / 128 % 128) * (X.half (X.adr t a (r - X.PF t 1)) (c - X.PF t 2) - 𝔹) else 0
def mat (k a r c : ℕ) := ∑ t ∈ range X.NP, if X.In t k r then X.val t a r c else 0
def pack (k : ℕ) (f : ℕ → ℕ → ℕ → ℕ) (i : ℕ) :=
  let b := (i - 64) / JV X.j k; let w := if 64 ≤ i then X.PS k ((i - 64) % JV X.j k) else 0
  let wd (m) := f (b / 6) (w / 128 + 2 * m + 1) (b % 6) + f (b / 6) (w / 128 + 2 * m) (b % 6) * 𝕂
  if w % 128 = 0 then wd 0 else if wd 0 = 4611686018561605632 ∧ (∑ m ∈ range (w % 128), if wd m = 4611686018561605632 then 0 else 1) = 0 then 0 else
    8070450532247928833 + w % 128 * 36028797018963968 - ∑ m ∈ range (w % 128), brk (wd m)
def term (P : ℕ → ℕ) (p r ub d e : ℕ) := let b := d / 𝔹 + r * (d % 128 + 1); let u := ub + d / 16384 % 8192
  if P u = 0 then 0 else (kdot X.M P b u (d % 128) + X.M b + P u + (p - 16140901064495857665 % p)) % p * e
def term3 (P : ℕ → ℕ) (p r ub d e0 e1 e2 : ℕ) := let b := d / 𝔹 + r * (d % 128 + 1); let u := ub + d / 16384 % 8192
  let x := if P u = 0 then 0 else kdot X.M P b u (d % 128) + X.M b + P u + (p - 16140901064495857665 % p)
  if P u = 0 then 0 else x % 4194304 * e0 + x / 4194304 % 4194304 * e1 + x / 17592186044416 * e2
lemma term3_eq (P p r u d e) : (X.term3 P p r u d (pm 2 e p) (pm 2 (e + 22) p) (pm 2 (e + 44) p) : ZMod p) = X.term P p r u d (pm 2 e p) := by
  simp only [term3, term]; generalize _ + (p - _) = x; split; /-> x : ℕ;  h✝ : P (u + d / 16384 % 8192) = 0  ⊢ ↑0 = ↑0 -/ rfl
  --> x : ℕ;  h✝ : ¬P (u + d / 16384 % 8192) = 0
  --> ⊢ ↑(x % 4194304 * pm 2 e p + x / 4194304 % 4194304 * pm 2 (e + 22) p + x / 17592186044416 * pm 2 (e + 44) p) = ↑(x % p * pm 2 e p)
  conv_rhs => rw [show x = x % 4194304 + x / 4194304 % 4194304 * 2 ^ 22 + x / 17592186044416 * 2 ^ 44 by omega]
  --> ⊢ … = ↑((x % 4194304 + x / 4194304 % 4194304 * 2 ^ 22 + x / 17592186044416 * 2 ^ 44) % p * pm 2 e p)
  simp; /-> ⊢ ↑(x % 4194304) * 2 ^ e + ↑(x / 4194304 % 4194304) * 2 ^ (e + 22) + ↑(x / 17592186044416) * 2 ^ (e + 44) = (↑(x % 4194304) + ↑(x / 4194304 % 4194304) * 4194304 + ↑(x / 17592186044416) * 17592186044416) * 2 ^ e -/ ring
def out (P PX : ℕ → ℕ) (p k a r v : ℕ) := (𝔹 + ∑ t ∈ range (X.RW k r % 65536), let t := ((X.lo k r + t) * 6 + v) * 4 + 3; let t := if t < 3 then 3 else t
  X.term3 P p (a * (X.RW k r / 4294967296 % 65536) + X.RW k r / 65536 % 65536) ((a * 6 + v) * JV X.j k + 64) (PX t) (PX (t - 3)) (PX (t - 2)) (PX (t - 1))) % p
def lin (na k : ℕ) (g : ℕ → ℕ → ℤ) (a r : ℕ) := if 5 ≤ k then g a r else
  if k = 4 then if r < JD X.j 1 ∧ a < JD X.j k then ∑ c ∈ range (JD X.j (tk k)), X.mat k r a c * g c r else 0
  else if a < na ∧ r < JD X.j k then ∑ c ∈ range (JD X.j (tk k)), X.mat k a r c * g a c else 0

variable {X} {k a r c t v i : ℕ} {R : Rn}
lemma mat_const (hk : 3 ≤ k) (a r c) : X.mat k a r c = X.mat k 0 r c := by simp +contextual [mat, In, val, adr, hk.not_gt]
lemma _root_.Is.sum_window {A : Type} [AddCommMonoid A] {f : ℕ → A} {lo n N} (h : lo + n ≤ N) (k : ∀ t < N, ¬(lo ≤ t ∧ t < lo + n) → f t = 0) :
    ∑ t ∈ range N, f t = ∑ t ∈ range n, f (lo + t) := by
  rw [← sum_subset (s₁ := Ico lo (lo + n)) (by grind) (by grind), sum_Ico_eq_sum_range]; /-> ⊢ ∑ k ∈ range (lo + n - lo), f (lo + k) = ∑ t ∈ range n, f (lo + t) -/ simp
variable (h : X.OK)
include h
lemma OK.row (hk : k < 5) (hr : r < JD X.j k) : X.mat k a r c = ∑ t ∈ range (X.RW k r % 65536), X.val (X.lo k r + t) a r c := by
  obtain ⟨a, b⟩ := (h.2.2 k hk).2.2 r hr
  --> a : X.lo k r + X.RW k r % 65536 ≤ X.NP
  --> b : ∀ t < X.NP, if X.lo k r ≤ t ∧ t < X.lo k r + X.RW k r % 65536 then X.PF t 0 = k ∧ X.PF t 1 + X.RW k r / 65536 % 65536 = r ∧ X.RW k r / 65536 % 65536 < X.PF t 3 ∧ X.RW k r / 4294967296 % 65536 = if k < 3 then X.PF t 3 else 0 else ¬X.In t k r
  --> ⊢ X.mat k a✝ r c = ∑ t ∈ range (X.RW k r % 65536), X.val (X.lo k r + t) a✝ r c
  refine (sum_window a (by grind)).trans (sum_congr rfl fun t ht => if_pos ?_)
  --> t : ℕ;  ht : t ∈ range (X.RW k r % 65536)  ⊢ X.In (X.lo k r + t) k r
  have := b (X.lo k r + t); /-> this : X.lo k r + t < X.NP → if X.lo k r ≤ X.lo k r + t ∧ X.lo k r + t < X.lo k r + X.RW k r % 65536 then X.PF (X.lo k r + t) 0 = k ∧ X.PF (X.lo k r + t) 1 + X.RW k r / 65536 % 65536 = r ∧ X.RW k r / 65536 % 65536 < X.PF (X.lo k r + t) 3 ∧ X.RW k r / 4294967296 % 65536 = if k < 3 then X.PF (X.lo k r + t) 3 else 0 else ¬X.In (X.lo k r + t) k r -/ grind
lemma OK.chunk (ht : t < X.NP) (ha : a < JD X.j 4 ∨ 3 ≤ X.PF t 0) (hi : i < X.PF t 3) :
    X.Chunk (X.adr t a i) (X.PD t % 128) (X.adr (X.PF t 5) a 0) (X.PD (X.PF t 5) % 128 + 1) i (X.PF t 4) := by
  obtain ⟨-, -, e, -, -, -, -, -, -, -, -, -, -, -, -, c⟩ := h.2.1 t ht
  --> e : X.PF (X.PF t 5) 0 = tk (X.PF t 0)
  --> c : ∀ a < if X.PF t 0 < 3 then JD X.j 4 else 1, ∀ i < X.PF t 3, X.Chunk (X.adr t a i) (X.PD t % 128) (X.adr (X.PF t 5) a 0) (X.PD (X.PF t 5) % 128 + 1) i (X.PF t 4)
  split_ifs at c with k
  --> k : X.PF t 0 < 3;  c : ∀ a < JD X.j 4, …
  · exact c a (by omega) i hi
  --> k : ¬X.PF t 0 < 3
  --> c : ∀ a < 1, ∀ i < X.PF t 3, X.Chunk (X.adr t a i) (X.PD t % 128) (X.adr (X.PF t 5) a 0) (X.PD (X.PF t 5) % 128 + 1) i (X.PF t 4)
  · rw [tk, if_neg (by omega)] at e; /-> e : X.PF (X.PF t 5) 0 = X.PF t 0 -/ simpa [adr, e, k] using c 0 (by simp) i hi
lemma OK.tr (ha : a < JD X.j 4) : X.mat (tk k) a c r = X.mat k a r c := by
  refine sum_nbij' (X.PF · 5) (X.PF · 5) ?_ ?_ ?_ ?_ ?_ <;> simp only [mem_range] <;> intro t ht <;> obtain ⟨a1, a2, a3, a4, a5, a6, -, -, -, a7, -⟩ := h.2.1 t ht <;> try assumption
  --> t : ℕ;  ht : t < X.NP;  a1 : X.PF t 5 < X.NP;  a2 : X.PF (X.PF t 5) 5 = t
  --> a3 : X.PF (X.PF t 5) 0 = tk (X.PF t 0);  a4 : X.PF (X.PF t 5) 1 = X.PF t 2
  --> a5 : X.PF (X.PF t 5) 3 = X.PF t 4;  a6 : X.PD (X.PF t 5) / 128 % 128 = X.PD t / 128 % 128
  --> a7 : X.PF t 4 ≤ 2 * (X.PD t % 128)
  --> ⊢ (if X.In t (tk k) c then X.val t a c r else 0) = if X.In (X.PF t 5) k r then X.val (X.PF t 5) a r c else 0
  obtain ⟨-, -, -, b4, b5, -⟩ := h.2.1 _ a1
  --> b4 : X.PF (X.PF (X.PF t 5) 5) 1 = X.PF (X.PF t 5) 2
  --> b5 : X.PF (X.PF (X.PF t 5) 5) 3 = X.PF (X.PF t 5) 4
  have : tk (X.PF t 0) = k ↔ X.PF t 0 = tk k := by grind [tk]
  simp only [In, val, ← ite_and, ← b4, ← b5, a2, a3, a4, a5, a6, this]
  refine if_ctx_congr (by tauto) (fun e => ?_) fun _ => rfl
  --> e : (X.PF t 0 = tk k ∧ X.PF t 2 ≤ r ∧ r < X.PF t 2 + X.PF t 4) ∧ X.PF t 1 ≤ c ∧ c < X.PF t 1 + X.PF t 3
  --> ⊢ 2 ^ (X.PD t / 128 % 128) * (↑(X.half (X.adr t a (c - X.PF t 1)) (r - X.PF t 2)) - 134217728) = 2 ^ (X.PD t / 128 % 128) * (↑(X.half (X.adr (X.PF t 5) a (r - X.PF t 2)) (c - X.PF t 1)) - 134217728)
  rw [((h.chunk ht (.inl ha) (by omega)).2.2 _ (by omega)).1, if_pos (by omega)]; congr 4; unfold adr; /-> ⊢ X.PD (X.PF t 5) / 134217728 + ((a * if X.PF (X.PF t 5) 0 < 3 then X.PF (X.PF t 5) 3 else 0) + 0) * (X.PD (X.PF t 5) % 128 + 1) + (r - X.PF t 2) * (X.PD (X.PF t 5) % 128 + 1) = X.PD (X.PF t 5) / 134217728 + ((a * if X.PF (X.PF t 5) 0 < 3 then X.PF (X.PF t 5) 3 else 0) + (r - X.PF t 2)) * (X.PD (X.PF t 5) % 128 + 1) -/ ring
lemma OK.bd (ha : a < JD X.j 4 ∨ 3 ≤ k) : |X.mat k a r c| ≤ 2 ^ 170 := by
  grw [mat, abs_sum_le_sum_abs, sum_le_card_nsmul _ _ (2 ^ 127 * 𝔹) fun t ht => ?_, card_range, h.1]; /-> ⊢ 65536 • (2 ^ 127 * 134217728) ≤ 2 ^ 170 -/ norm_num
  --> t : ℕ;  ht : t ∈ range X.NP  ⊢ |if X.In t k r then X.val t a r c else 0| ≤ 2 ^ 127 * 134217728
  rw [mem_range] at ht; obtain ⟨-, -, -, -, -, -, -, -, -, a7, -⟩ := h.2.1 t ht
  --> ht : t < X.NP;  a7 : X.PF t 4 ≤ 2 * (X.PD t % 128)
  unfold val In; split_ifs; swap; simp; swap; /-> h✝ : ¬(X.PF t 0 = k ∧ X.PF t 1 ≤ r ∧ r < X.PF t 1 + X.PF t 3)  ⊢ |0| ≤ 2 ^ 127 * 134217728 -/ simp
  --> h✝¹ : X.PF t 0 = k ∧ X.PF t 1 ≤ r ∧ r < X.PF t 1 + X.PF t 3
  --> h✝ : X.PF t 2 ≤ c ∧ c < X.PF t 2 + X.PF t 4
  --> ⊢ |2 ^ (X.PD t / 128 % 128) * (↑(X.half (X.adr t a (r - X.PF t 1)) (c - X.PF t 2)) - 134217728)| ≤ 2 ^ 127 * 134217728
  have := ((h.chunk (a := a) (i := r - X.PF t 1) ht (by omega) (by omega)).2.2 (c - X.PF t 2) (by omega)).2
  --> this : X.half (X.adr t a (r - X.PF t 1)) (c - X.PF t 2) < 268435456
  rw [abs_mul, abs_pow, abs_two]; /-> ⊢ 2 ^ (X.PD t / 128 % 128) * |… - 134217728| ≤ 2 ^ 127 * 134217728 -/ gcongr <;> grind

lemma OK.term {p} (p0 : 0 < p) (ht : t < X.NP) (ha : a < JD X.j 4 ∨ 3 ≤ X.PF t 0) (hi : i < X.PF t 3) (hv : v < 6) {f : ℕ → ℕ → ℕ → ℕ} (hf : ∀ c, f a c v < 268435456) :
    (X.term (X.pack (X.PF t 0) f) p (a * (if X.PF t 0 < 3 then X.PF t 3 else 0) + i) ((a * 6 + v) * JV X.j (X.PF t 0) + 64) (X.PD t) (pm 2 (X.PD t / 128 % 128) p) : ZMod p) =
    (∑ c ∈ range (JD X.j (tk (X.PF t 0))), X.val t a (X.PF t 1 + i) c * (f a c v - 𝔹) : ℤ) := by
  obtain ⟨-, -, e, -, -, -, l0, l1, l2, l3, d, w0, w1, s0, s1, -⟩ := h.2.1 t ht
  --> e : X.PF (X.PF t 5) 0 = tk (X.PF t 0);  l0 : 0 < X.PD t % 128;  l1 : X.PD t % 128 ≤ 64
  --> l2 : X.PD t % 128 ≤ 8 ∨ X.PD t % 128 % 4 = 0;  l3 : X.PF t 4 ≤ 2 * (X.PD t % 128)
  --> d : X.PF t 2 + X.PF t 4 ≤ JD X.j (X.PF (X.PF t 5) 0);  w0 : X.PD t % 128 ≤ X.PD t / 16384 % 8192
  --> w1 : X.PD t / 16384 % 8192 < JV X.j (X.PF t 0)
  --> s0 : X.PS (X.PF t 0) (X.PD t / 16384 % 8192) = X.PF t 2 * 128 + X.PD t % 128
  --> s1 : ∀ m < X.PD t % 128, X.PS (X.PF t 0) (X.PD t / 16384 % 8192 - 1 - m) = (X.PF t 2 + 2 * m) * 128
  obtain ⟨c0, c1, c2⟩ := h.chunk ht ha hi
  --> c0 : 64 + X.PD t % 128 ≤ X.adr t a i
  --> c1 : X.M (X.adr t a i) + ∑ m ∈ range (X.PD t % 128), brk (X.M (X.adr t a i - 1 - m)) = 8070450532247928832 + X.PD t % 128 * 36028797018963968
  --> c2 : ∀ e < 2 * (X.PD t % 128), (X.half (X.adr t a i) e = if e < X.PF t 4 then X.half (X.adr (X.PF t 5) a 0 + e * (X.PD (X.PF t 5) % 128 + 1)) i else 134217728) ∧ X.half (X.adr t a i) e < 268435456
  rw [← e, sum_window d fun _ _ k => by rw [val, if_neg k, zero_mul]]
  --> ⊢ … = ↑(∑ t_1 ∈ range (X.PF t 4), X.val t a (X.PF t 1 + i) (X.PF t 2 + t_1) * (↑(f a (X.PF t 2 + t_1) v) - 134217728))
  refine Eq.trans (b := Int.cast (2 ^ (X.PD t / 128 % 128) * ∑ e ∈ range (2 * (X.PD t % 128)), (X.half (X.adr t a i) e - 𝔹 : ℤ) * (f a (X.PF t 2 + e) v - 𝔹))) ?_ ?_; swap
  --> ⊢ ↑(2 ^ (X.PD t / 128 % 128) * ∑ e ∈ range (2 * (X.PD t % 128)), (↑(X.half (X.adr t a i) e) - 134217728) * (↑(f a (X.PF t 2 + e) v) - 134217728)) = …
  · rw [mul_sum]; refine congrArg _ (sum_subset_zero_on_sdiff (range_mono l3) (fun e k => ?_) (by simp +contextual [val, mul_assoc])).symm
    --> e : ℕ;  k : e ∈ range (2 * (X.PD t % 128)) \ range (X.PF t 4)
    --> ⊢ 2 ^ (X.PD t / 128 % 128) * (… * …) = 0
    simp at k; /-> k : e < 2 * (X.PD t % 128) ∧ X.PF t 4 ≤ e -/ simp [(c2 e k.1).1, k.2.not_gt]
  --> ⊢ … = ↑(2 ^ (X.PD t / 128 % 128) * ∑ e ∈ range (2 * (X.PD t % 128)), (↑(X.half (X.adr t a i) e) - 134217728) * (↑(f a (X.PF t 2 + e) v) - 134217728))
  simp only [Cx.term, ← adr.eq_1]
  --> ⊢ ↑(if X.pack (X.PF t 0) f ((a * 6 + v) * JV X.j (X.PF t 0) + 64 + X.PD t / 16384 % 8192) = 0 then 0 else (kdot X.M (X.pack (X.PF t 0) f) (X.adr t a i) ((a * 6 + v) * JV X.j (X.PF t 0) + 64 + X.PD t / 16384 % 8192) (X.PD t % 128) + X.M (X.adr t a i) + X.pack (X.PF t 0) f ((a * 6 + v) * JV X.j (X.PF t 0) + 64 + X.PD t / 16384 % 8192) + (p - 16140901064495857665 % p)) % p * pm 2 (X.PD t / 128 % 128) p) = …
  generalize X.adr t a i = b, X.PD t % 128 = L, X.PD t / 16384 % 8192 = w, X.PF t 0 = k, X.PF t 2 = c at *
  --> b L w k c : ℕ;  ha : a < JD X.j 4 ∨ 3 ≤ k;  e : X.PF (X.PF t 5) 0 = tk k;  l0 : 0 < L;  l1 : L ≤ 64
  --> l2 : L ≤ 8 ∨ L % 4 = 0;  l3 : X.PF t 4 ≤ 2 * L;  d : c + X.PF t 4 ≤ JD X.j (X.PF (X.PF t 5) 0)
  --> w0 : L ≤ w;  w1 : w < JV X.j k;  s0 : X.PS k w = c * 128 + L
  --> s1 : ∀ m < L, X.PS k (w - 1 - m) = (c + 2 * m) * 128;  c0 : 64 + L ≤ b
  --> c1 : X.M b + ∑ m ∈ range L, brk (X.M (b - 1 - m)) = 8070450532247928832 + L * 36028797018963968
  --> c2 : ∀ e < 2 * L, (X.half b e = …) ∧ X.half b e < 268435456
  --> ⊢ ↑(if X.pack k f ((a * 6 + v) * JV X.j k + 64 + w) = 0 then 0 else (kdot X.M (X.pack k f) b ((a * 6 + v) * JV X.j k + 64 + w) L + X.M b + X.pack k f ((a * 6 + v) * JV X.j k + 64 + w) + (p - 16140901064495857665 % p)) % p * pm 2 (X.PD t / 128 % 128) p) = ↑(2 ^ (X.PD t / 128 % 128) * ∑ e ∈ range (2 * L), (↑(X.half b e) - 134217728) * (↑(f a (c + e) v) - 134217728))
  let wd (m) := f a (c + (2 * m + 1)) v + f a (c + 2 * m) v * 𝕂
  have ix (u) (hu : u < JV X.j k) : let i := (a * 6 + v) * JV X.j k + 64 + u; 64 ≤ i ∧ (i - 64) % JV X.j k = u ∧ (i - 64) / JV X.j k / 6 = a ∧ (i - 64) / JV X.j k % 6 = v := by
    intro i; have := (Nat.div_mod_unique (a := i - 64) (d := a * 6 + v) (by omega)).2 ⟨by grind, hu⟩; /-> hi : i✝ < X.PF t 3;  c2 : ∀ e < 2 * L, (X.half b e = if e < X.PF t 4 then X.half … i✝ else 134217728) ∧ X.half b e < 268435456;  this : (i - 64) / JV X.j k = a * 6 + v ∧ (i - 64) % JV X.j k = u  ⊢ 64 ≤ i ∧ (i - 64) % JV X.j k = u ∧ (i - 64) / JV X.j k / 6 = a ∧ (i - 64) / JV X.j k % 6 = v -/ omega
  have p1 (m) (hm : m ∈ range L) : X.pack k f ((a * 6 + v) * JV X.j k + 64 + w - 1 - m) = wd m := by
    rw [mem_range] at hm; rw [Nat.add_sub_assoc (by omega), Nat.add_sub_assoc (by omega)]
    --> hm : m < L  ⊢ X.pack k f ((a * 6 + v) * JV X.j k + 64 + (w - 1 - m)) = wd m
    simp only [pack, ix (w - 1 - m) (by omega), s1 m hm]; simp [wd, add_assoc]
  have x1 (m) : X.M (b - 1 - m) = X.half b (2 * m) + X.half b (2 * m + 1) * 𝕂 := by simp [half, Nat.mul_add_div, Nat.mod_add_div']
  simp only [x1] at c1
  --> c1 : X.M b + ∑ x ∈ range L, brk (X.half b (2 * x) + X.half b (2 * x + 1) * 34359738368) = …
  obtain ⟨y0, y1⟩ := wino (X.half b) (fun e => f a (c + e) v) (fun e k => (c2 e k).2) (fun _ => hf _) c1 l1
  --> y0 : 8070450532247928833 + L * 36028797018963968 - ∑ m ∈ range L, brk (f a (c + (2 * m + 1)) v + f a (c + 2 * m) v * 34359738368) ≠ 0
  --> y1 : ∑ e ∈ range (2 * L), (↑(X.half b e) - 134217728) * (↑(f a (c + e) v) - 134217728) = ↑(∑ m ∈ range L, wpr (X.half b (2 * m) + X.half b (2 * m + 1) * 34359738368 + (f a (c + (2 * m + 1)) v + f a (c + 2 * m) v * 34359738368)) + X.M b + (8070450532247928833 + L * 36028797018963968 - ∑ m ∈ range L, brk (f a (c + (2 * m + 1)) v + f a (c + 2 * m) v * 34359738368))) - 16140901064495857665
  rw [kdot_eq c0 (by omega) l0 l1 l2, sum_congr rfl fun m hm => by rw [p1 m hm, x1]]
  --> ⊢ ↑(if … then 0 else (∑ m ∈ range L, wpr (X.half b (2 * m) + X.half b (2 * m + 1) * 34359738368 + wd m) + X.M b + … + (p - 16140901064495857665 % p)) % p * pm 2 (X.PD t / 128 % 128) p) = …
  simp only [pack, ix w w1, s0, if_true, show (c * 128 + L) % 128 = L ∧ (c * 128 + L) / 128 = c by omega, l0.ne', if_false, add_assoc c]
  split
  --> h✝ : f a (c + (2 * 0 + 1)) v + f a (c + 2 * 0) v * 34359738368 = 4611686018561605632 ∧ (∑ x ∈ range L, if f a (c + (2 * x + 1)) v + f a (c + 2 * x) v * 34359738368 = 4611686018561605632 then 0 else 1) = 0
  --> ⊢ ↑(if 0 = 0 then 0 else (… + 0 + (p - 16140901064495857665 % p)) % p * pm 2 (X.PD t / 128 % 128) p) = …
  · rename_i z
    --> z : f a (c + (2 * 0 + 1)) v + f a (c + 2 * 0) v * 34359738368 = 4611686018561605632 ∧ (∑ x ∈ range L, if f a (c + (2 * x + 1)) v + f a (c + 2 * x) v * 34359738368 = 4611686018561605632 then 0 else 1) = 0
    rw [sum_eq_zero (M := ℤ) fun e k => ?_]; /-> ⊢ … = ↑(2 ^ (X.PD t / 128 % 128) * 0) -/ simp
    --> ha : a < JD X.j 4 ∨ 3 ≤ k✝;  e✝ : X.PF (X.PF t 5) 0 = tk k✝;  w1 : w < JV X.j k✝
    --> s0 : X.PS k✝ w = c * 128 + L;  s1 : ∀ m < L, X.PS k✝ (w - 1 - m) = (c + 2 * m) * 128
    --> ix : ∀ u < JV X.j k✝, let i := (a * 6 + v) * JV X.j k✝ + 64 + u; 64 ≤ i ∧ (i - 64) % JV X.j k✝ = u ∧ (i - 64) / JV X.j k✝ / 6 = a ∧ (i - 64) / JV X.j k✝ % 6 = v
    --> p1 : ∀ m ∈ range L, X.pack k✝ f ((a * 6 + v) * JV X.j k✝ + 64 + w - 1 - m) = wd m;  e : ℕ
    --> k : e ∈ range (2 * L)  ⊢ (↑(X.half b e) - 134217728) * (↑(f a (c + e) v) - 134217728) = 0
    have := sum_eq_zero_iff.1 z.2 (e / 2) (by grind only [mem_range])
    --> this : (if f a (c + (2 * (e / 2) + 1)) v + f a (c + 2 * (e / 2)) v * 34359738368 = 4611686018561605632 then 0 else 1) = 0
    have := hf (c + (2 * (e / 2) + 1))
    --> this : f a (c + (2 * (e / 2) + 1)) v < 268435456
    rw [show f a (c + e) v = 𝔹 by rename_i z; clear * - this z; obtain k | k : 2 * (e / 2) = e ∨ 2 * (e / 2) + 1 = e := (by omega); all_goals grind]; /-> ⊢ (↑(X.half b e) - 134217728) * (↑134217728 - 134217728) = 0 -/ simp
  --> h✝ : ¬(f a (c + (2 * 0 + 1)) v + f a (c + 2 * 0) v * 34359738368 = 4611686018561605632 ∧ (∑ x ∈ range L, if f a (c + (2 * x + 1)) v + f a (c + 2 * x) v * 34359738368 = 4611686018561605632 then 0 else 1) = 0)
  --> ⊢ ↑((… + (8070450532247928833 + L * 36028797018963968 - ∑ x ∈ range L, brk (f a (c + (2 * x + 1)) v + f a (c + 2 * x) v * 34359738368)) + (p - 16140901064495857665 % p)) % p * pm 2 (X.PD t / 128 % 128) p) = …
  · rw [y1]; simp [wd, Nat.cast_sub (Nat.mod_lt _ p0).le]; ring

omit h in
/-- The table `f` holds the six probes `u` applied to the columns `G`. -/
def _root_.Is.Ag {ι : Type} (R : Rn) (s : Finset ι) (u : ℕ → ι → Polynomial ℤ) (f : ℕ → ℕ → ℕ → ℕ) (G : ι → ℕ → ℕ → ℤ) :=
  ∀ v < 6, ∀ a r, f a r v < 268435456 ∧ f a r v = 𝔹 + ∑ e ∈ s, G e a r * R.ev v (u v e)

theorem OK.stage {ι : Type} {s : Finset ι} {u f G} (hR : R.OK) {na} (hn : na ≤ JD X.j 4) (PX : ℕ → ℕ)
    (hX : ∀ i, PX i = if i % 4 < 3 then pm 2 (X.PD (i / 24) / 128 % 128 + 22 * (i % 4)) (R.p (i / 4 % 6)) else X.PD (i / 24)) (hf : Ag R s u f G) (k) (P O : ℕ → ℕ)
    (hP : P = X.pack k fun a r v => if k = 4 then f r a v else f a r v) (hO : ∀ i, O i = X.out P PX (R.p (i % 6)) k (i / 6 / JD X.j k) (i / 6 % JD X.j k) (i % 6)) :
    let nb := if k = 4 then JD X.j 1 else na; let o (a r v) := if a < nb ∧ r < JD X.j k then O ((a * JD X.j k + r) * 6 + v) else 𝔹
    Ag R s u (fun a r v => if 5 ≤ k then f a r v else if k = 4 then o r a v else o a r v) fun e => X.lin na k (G e) := by
  intro nb o v hv a r
  --> nb : ℕ;  o : ℕ → ℕ → ℕ → ℕ;  v : ℕ;  hv : v < 6;  a r : ℕ
  --> ⊢ … a r v < 268435456 ∧ ↑((fun a r v => if 5 ≤ k then f a r v else if k = 4 then o r a v else o a r v) a r v) = 134217728 + ∑ e ∈ s, ↑((fun e => X.lin na k (G e)) e a r) * (R.ev v) (u v e)
  by_cases hk : 5 ≤ k; /-> hk : 5 ≤ k -/ simpa [lin, hk] using hf v hv a r
  --> hk : ¬5 ≤ k
  have key (a r) : o a r v < 268435456 ∧ (o a r v : ZMod (R.p v)) = 𝔹 + if a < nb ∧ r < JD X.j k then
      ∑ c ∈ range (JD X.j (tk k)), X.mat k a r c * ((if k = 4 then f c a v else f a c v : ℕ) - 𝔹 : ZMod (R.p v)) else 0 := by
    unfold o; by_cases c : a < nb ∧ r < JD X.j k; swap; /-> c : ¬(a < nb ∧ r < JD X.j k)  ⊢ (if a < nb ∧ r < JD X.j k then O ((a * JD X.j k + r) * 6 + v) else 134217728) < 268435456 ∧ ↑(if a < nb ∧ r < JD X.j k then O ((a * JD X.j k + r) * 6 + v) else 134217728) = … -/ simp [c]
    --> c : a < nb ∧ r < JD X.j k
    --> ⊢ (if a < nb ∧ r < JD X.j k then O ((a * JD X.j k + r) * 6 + v) else 134217728) < 268435456 ∧ ↑(if a < nb ∧ r < JD X.j k then O ((a * JD X.j k + r) * 6 + v) else 134217728) = …
    have p0 : 0 < R.p v := (hR v).1.pos
    rw [if_pos c, if_pos c, hO, show ((a * JD X.j k + r) * 6 + v) % 6 = v by omega, show ((a * JD X.j k + r) * 6 + v) / 6 = JD X.j k * a + r by grind,
      Nat.mul_add_div c.2.pos, Nat.mul_add_mod, Nat.mod_eq_of_lt c.2, Nat.div_eq_of_lt c.2, add_zero, out, hP]
    refine ⟨(Nat.mod_lt _ p0).trans (hR v).2, ?_⟩
    --> ⊢ ↑((134217728 + ∑ t ∈ range (X.RW k r % 65536), have t := ((X.lo k r + t) * 6 + v) * 4 + 3; have t := if t < 3 then 3 else t; X.term3 (X.pack k fun a r v => if k = 4 then f r a v else f a r v) (R.p v) (a * (X.RW k r / 4294967296 % 65536) + X.RW k r / 65536 % 65536) ((a * 6 + v) * JV X.j k + 64) (PX t) (PX (t - 3)) (PX (t - 2)) (PX (t - 1))) % R.p v) = 134217728 + …
    simp only [ZMod.natCast_mod, Nat.cast_add, Nat.cast_sum, h.row (by omega) c.2, Int.cast_sum, sum_mul]; rw [sum_comm]; congr! 2 with t ht
    --> t : ℕ;  ht : t ∈ range (X.RW k r % 65536)  ⊢ (long)
    obtain ⟨r0, r1⟩ := (h.2.2 k (by omega)).2.2 r c.2
    --> r0 : X.lo k r + X.RW k r % 65536 ≤ X.NP
    --> r1 : ∀ t < X.NP, if X.lo k r ≤ t ∧ t < X.lo k r + X.RW k r % 65536 then X.PF t 0 = k ∧ X.PF t 1 + X.RW k r / 65536 % 65536 = r ∧ X.RW k r / 65536 % 65536 < X.PF t 3 ∧ X.RW k r / 4294967296 % 65536 = if k < 3 then X.PF t 3 else 0 else ¬X.In t k r
    --> ⊢ (long)
    rw [mem_range] at ht; specialize r1 (X.lo k r + t) (by omega); rw [if_pos (by omega)] at r1
    --> ht : t < X.RW k r % 65536
    --> r1 : X.PF (X.lo k r + t) 0 = k ∧ X.PF (X.lo k r + t) 1 + X.RW k r / 65536 % 65536 = r ∧ X.RW k r / 65536 % 65536 < X.PF (X.lo k r + t) 3 ∧ X.RW k r / 4294967296 % 65536 = if k < 3 then X.PF (X.lo k r + t) 3 else 0
    --> ⊢ (long)
    have := h.term (t := X.lo k r + t) (a := a) (f := fun a r v => if k = 4 then f r a v else f a r v) p0 (by omega) (by clear * - r1 c hn; grind) r1.2.2.1 hv fun c => by split <;> exact (hf v hv _ _).1
    rw [r1.1, r1.2.1, ← r1.2.2.2] at this
    --> this : ↑(X.term (X.pack k fun a r v => if k = 4 then f r a v else f a r v) (R.p v) (a * (X.RW k r / 4294967296 % 65536) + X.RW k r / 65536 % 65536) ((a * 6 + v) * JV X.j k + 64) (X.PD (X.lo k r + t)) (pm 2 (X.PD (X.lo k r + t) / 128 % 128) (R.p v))) = ↑(∑ c ∈ range (JD X.j (tk k)), X.val (X.lo k r + t) a r c * (↑(if k = 4 then f c a v else f a c v) - 134217728))
    --> ⊢ (long)
    have e (t c) (h : c < 4) : ((t * 6 + v) * 4 + c) / 24 = t ∧ ((t * 6 + v) * 4 + c) / 4 % 6 = v := by omega
    have e0 (t) : (t * 6 + v) * 4 / 24 = t ∧ v % 6 = v := by omega
    simpa [hX, e, e0, e0 0, term3_eq] using this
  have e (a r) := (hf v hv a r).2
  --> e : ∀ (a r : ℕ), ↑(f a r v) = 134217728 + ∑ e ∈ s, ↑(G e a r) * (R.ev v) (u v e)
  by_cases k4 : k = 4 <;> [simp only [lin, nb, if_neg hk, if_pos k4] at key ⊢; simp only [lin, nb, if_neg hk, if_neg k4] at key ⊢] <;>
    refine ⟨(key _ _).1, (key _ _).2.trans ?_⟩ <;> split <;> simp [e] <;> sumring

lemma OK.lin_bd {na g K} (hn : na ≤ JD X.j 4) (k) (hg : ∀ a r, |g a r| ≤ K) (a r) : |X.lin na k g a r| ≤ 2 ^ 186 * K := by
  have K0 := (abs_nonneg _).trans (hg 0 0)
  --> K0 : 0 ≤ K
  unfold lin; split_ifs; grw [hg]; /-> h✝ : 5 ≤ k  ⊢ K ≤ 2 ^ 186 * K -/ linarith
  --> h✝² : ¬5 ≤ k;  h✝¹ : k = 4;  h✝ : r < JD X.j 1 ∧ a < JD X.j k
  --> ⊢ |∑ c ∈ range (JD X.j (tk k)), X.mat k r a c * g c r| ≤ 2 ^ 186 * K
  all_goals first | (rw [abs_zero]; positivity) |
    grw [abs_sum_le_sum_abs, sum_le_card_nsmul _ _ (2 ^ 170 * K) fun _ _ => by grw [abs_mul, hg, h.bd (by omega)], card_range, (h.2.2 _ (by grind [tk])).2.1]; simp; linarith
end Cx

end Is
end
end

section -- I.Probe

/-! The polynomial whose central coefficient is a sum of squares, and its evaluation. -/
open Finset Real Function Matrix
noncomputable section
namespace Is
set_option maxHeartbeats 300000
set_option autoImplicit false
open Numerics hiding bit sg ET EM glue UB
open Polynomial (aeval natDegree coeff)
local notation "ℤX" => Polynomial ℤ
local notation "𝕏" => (Polynomial.X : Polynomial ℤ)
variable {ι : Type} {s : Finset ι} {D D' : ℤX} {c c' : ℤ} {R : Rn} {x y : ℝ} {n1 n2 : ℕ}
def Mid (D : ℤX) (c : ℤ) := D.natDegree ≤ 65536 ∧ D.coeff 32768 = c
lemma Mid.zero : Mid 0 0 := by simp [Mid]
lemma Mid.pow {k} (h : k ≤ 65536) (e : c = if 32768 = k then 1 else 0) : Mid (𝕏 ^ k) c := by simp [Mid, h, e, Polynomial.coeff_X_pow]
lemma Mid.add (h : Mid D c) (k : Mid D' c') : Mid (D + D') (c + c') := ⟨Polynomial.natDegree_add_le_of_degree_le h.1 k.1, by simp [h.2, k.2]⟩
lemma Mid.smul (h : Mid D c) (a : ℤ) : Mid (a • D) (a * c) := ⟨(Polynomial.natDegree_smul_le ..).trans h.1, by simp [h.2]⟩
lemma Mid.sum {D : ι → ℤX} {c : ι → ℤ} (h : ∀ i ∈ s, Mid (D i) (c i)) : Mid (∑ i ∈ s, D i) (∑ i ∈ s, c i) := by
  induction s using Finset.cons_induction <;> simp_all [Mid.zero, Mid.add]
lemma Mid.eq (h : Mid D c) (e : c = c') : Mid D c' := e ▸ h

def u1 (n1 n2 N b v e : ℕ) := if b * n1 + e < N then 𝕏 ^ (if v % 2 = 0 then e else 32768 - n1 * (n2 - 1) - e) else 0
def u2 (n1 n2 N b v e : ℕ) := if b * n2 + e < N then 𝕏 ^ (n1 * if v % 2 = 0 then e else n2 - 1 - e) else 0
def pvec (n1 n2 N1 N2 b1 b2 v : ℕ) (E : ℕ → ℕ → ℤ) := ∑ e ∈ range n1 ×ˢ range n2, E (b1 * n1 + e.1) (b2 * n2 + e.2) • (u1 n1 n2 N1 b1 v e.1 * u2 n1 n2 N2 b2 v e.2)
lemma pvec_mid (h : n1 * n2 ≤ 32768) (N1 N2 b1 b2 E) : Mid (pvec n1 n2 N1 N2 b1 b2 0 E * pvec n1 n2 N1 N2 b1 b2 1 E)
    (∑ e ∈ range n1 ×ˢ range n2, (if b1 * n1 + e.1 < N1 then 1 else 0) * ((if b2 * n2 + e.2 < N2 then 1 else 0) * E (b1 * n1 + e.1) (b2 * n2 + e.2) ^ 2)) := by
  rw [pvec, pvec, sum_mul_sum]
  --> ⊢ Mid (∑ i ∈ range n1 ×ˢ range n2, ∑ j ∈ range n1 ×ˢ range n2, E (b1 * n1 + i.1) (b2 * n2 + i.2) • (u1 n1 n2 N1 b1 0 i.1 * u2 n1 n2 N2 b2 0 i.2) * E (b1 * n1 + j.1) (b2 * n2 + j.2) • (u1 n1 n2 N1 b1 1 j.1 * u2 n1 n2 N2 b2 1 j.2)) …
  refine .sum fun e he => .eq (.sum fun f hf => ?_) (sum_ite_eq_of_mem _ e (fun _ => _) he)
  --> e : ℕ × ℕ;  he : e ∈ range n1 ×ˢ range n2;  f : ℕ × ℕ;  hf : f ∈ range n1 ×ˢ range n2
  --> ⊢ Mid (E (b1 * n1 + e.1) (b2 * n2 + e.2) • (u1 n1 n2 N1 b1 0 e.1 * u2 n1 n2 N2 b2 0 e.2) * E (b1 * n1 + f.1) (b2 * n2 + f.2) • (u1 n1 n2 N1 b1 1 f.1 * u2 n1 n2 N2 b2 1 f.2)) (if e = f then … else 0)
  obtain ⟨a, b⟩ := e; obtain ⟨c, d⟩ := f; simp at he hf
  --> a b c d : ℕ;  he : a < n1 ∧ b < n2;  hf : c < n1 ∧ d < n2
  --> ⊢ Mid (E (b1 * n1 + (a, b).1) (b2 * n2 + (a, b).2) • (u1 n1 n2 N1 b1 0 (a, b).1 * u2 n1 n2 N2 b2 0 (a, b).2) * E (b1 * n1 + (c, d).1) (b2 * n2 + (c, d).2) • (u1 n1 n2 N1 b1 1 (c, d).1 * u2 n1 n2 N2 b2 1 (c, d).2)) (if (a, b) = (c, d) then (if b1 * n1 + (a, b).1 < N1 then 1 else 0) * ((if b2 * n2 + (a, b).2 < N2 then 1 else 0) * E (b1 * n1 + (a, b).1) (b2 * n2 + (a, b).2) ^ 2) else 0)
  have : Mid (𝕏 ^ (a + n1 * b + (32768 - n1 * (n2 - 1) - c + n1 * (n2 - 1 - d)))) (if (a, b) = (c, d) then 1 else 0) := by
    have k (b d) (h : b < d) : n1 * b + n1 ≤ n1 * d := Nat.mul_le_mul_left n1 h
    have := k _ _ he.2; have := k _ _ hf.2; have := k b d; have := k d b; have : b = d → n1 * b = n1 * d := congrArg _
    simp only [Nat.mul_sub, Prod.mk.injEq]; /-> ⊢ Mid (Polynomial.X ^ (a + n1 * b + (32768 - (n1 * n2 - n1 * 1) - c + (n1 * n2 - n1 * 1 - n1 * d)))) (if a = c ∧ b = d then 1 else 0) -/ exact .pow (by omega) (if_congr (by omega) rfl rfl)
  convert this.smul (if (b1 * n1 + a < N1 ∧ b2 * n2 + b < N2) ∧ b1 * n1 + c < N1 ∧ b2 * n2 + d < N2 then E (b1 * n1 + a) (b2 * n2 + b) * E (b1 * n1 + c) (b2 * n2 + d) else 0) using 1
  --> ⊢ … * … = (if (b1 * n1 + a < N1 ∧ b2 * n2 + b < N2) ∧ b1 * n1 + c < N1 ∧ b2 * n2 + d < N2 then E (b1 * n1 + a) (b2 * n2 + b) * E (b1 * n1 + c) (b2 * n2 + d) else 0) • Polynomial.X ^ (a + n1 * b + (32768 - n1 * (n2 - 1) - c + n1 * (n2 - 1 - d)))
  · simp only [smul_mul_smul_comm, u1, u2, ite_zero_mul_ite_zero]; simp [pow_add]
  --> ⊢ … = (if (b1 * n1 + a < N1 ∧ b2 * n2 + b < N2) ∧ b1 * n1 + c < N1 ∧ b2 * n2 + d < N2 then E (b1 * n1 + a) (b2 * n2 + b) * E (b1 * n1 + c) (b2 * n2 + d) else 0) * if (a, b) = (c, d) then 1 else 0
  · clear * -; grind
lemma sum_blocks {n} (h : 0 < n) (N) (f : ℕ → ℤ) : ∑ c ∈ range N, f c = ∑ b ∈ range ((N - 1) / n + 1), ∑ e ∈ range n, (if b * n + e < N then 1 else 0) * f (b * n + e) := by
  have k (m) (f : ℕ → ℤ) : ∑ c ∈ range (m * n), f c = ∑ b ∈ range m, ∑ e ∈ range n, f (b * n + e) := by induction m <;> simp [add_mul, sum_range_add, *]
  refine (sum_subset_zero_on_sdiff (range_mono ?_) (by simp +contextual) (by simp +contextual)).trans (k _ fun c => (if c < N then 1 else 0) * f c)
  --> ⊢ N ≤ ((N - 1) / n + 1) * n
  have := Nat.lt_div_mul_add (a := N - 1) h; rw [add_mul]; /-> this : N - 1 < (N - 1) / n * n + n  ⊢ N ≤ (N - 1) / n * n + 1 * n -/ omega

def Pol (R : Rn) (x : ℝ) (D : ℤX) := ∃ m : ℕ, x = m ∧ m = R.ev 0 D * (R.p1 * R.p2) ∧ m = R.ev 2 D * (R.p0 * R.p2) ∧ m = R.ev 4 D * (R.p0 * R.p1)
lemma Pol.zero : Pol R 0 0 := ⟨0, by simp⟩
lemma Pol.add : Pol R x D → Pol R y D' → Pol R (x + y) (D + D') := fun ⟨a, h⟩ ⟨b, k⟩ => ⟨a + b, by simp [h, k, add_mul]⟩
lemma Pol.sum {D : ι → ℤX} {c : ι → ℝ} (h : ∀ i ∈ s, Pol R (c i) (D i)) : Pol R (∑ i ∈ s, c i) (∑ i ∈ s, D i) := by
  induction s using Finset.cons_induction <;> simp_all [Pol.zero, Pol.add]
lemma Pol.crt (f : ℕ → ℕ → ℕ → ℕ) (h : ∀ v < 5, v % 2 = 0 → f v (R.p v) (R.x v) = R.ev v D) : Pol R (crt (f 0 R.p0 R.x0) (f 2 R.p1 R.x1) (f 4 R.p2 R.x2) R.p0 R.p1 R.p2) D := by
  have a : f 0 R.p0 R.x0 = R.ev 0 D ∧ (R.p0 : ZMod (R.p 0)) = 0 := ⟨h 0 (by simp) rfl, ZMod.natCast_self _⟩
  have b : f 2 R.p1 R.x1 = R.ev 2 D ∧ (R.p1 : ZMod (R.p 2)) = 0 := ⟨h 2 (by simp) rfl, ZMod.natCast_self _⟩
  have c : f 4 R.p2 R.x2 = R.ev 4 D ∧ (R.p2 : ZMod (R.p 4)) = 0 := ⟨h 4 (by simp) rfl, ZMod.natCast_self _⟩
  exact ⟨f 0 R.p0 R.x0 * R.p1 * R.p2 + f 2 R.p1 R.x1 * R.p0 * R.p2 + f 4 R.p2 R.x2 * R.p0 * R.p1, by simp [Numerics.crt, a, b, c, mul_assoc]⟩

def cz (i e : ℕ) : ℤ := ∑ l ∈ range (PW i), ((CO (PO i + l * PB i + e) % 4294967296 : ℕ) - (if l + 1 = PW i then 2147483648 else 0 : ℕ)) * 4294967296 ^ l
def cpoly (i) := (-1 : ℤ) • ∑ e ∈ range (PB i), cz i e • (𝕏 ^ (32768 + e) + if e = 0 then 0 else 𝕏 ^ (32768 - e))
lemma cz_cast (i e) : coef i e = cz i e := by simp [coef, cz, -Int.natCast_emod, -Int.natCast_mod, map_ofNat, -smul_ite, -smul_add, -mul_ite, -ite_mul]
lemma cz_bd {i} (h : PW i < 100) : |cz i 0| ≤ 100 * (2 ^ 32 * 4294967296 ^ 100) := by
  grw [cz, abs_sum_le_sum_abs, sum_le_card_nsmul _ _ (2 ^ 32 * 4294967296 ^ 100) fun l hl => ?_, card_range, h]; /-> ⊢ 100 • (2 ^ 32 * 4294967296 ^ 100) ≤ 100 * (2 ^ 32 * 4294967296 ^ 100) -/ rfl
  --> l : ℕ;  hl : l ∈ range (PW i)
  --> ⊢ |(↑(CO (PO i + l * PB i + 0) % 4294967296) - ↑(if l + 1 = PW i then 2147483648 else 0)) * 4294967296 ^ l| ≤ 2 ^ 32 * 4294967296 ^ 100
  rw [abs_mul, abs_pow, Nat.abs_ofNat]; /-> ⊢ |… - …| * 4294967296 ^ l ≤ 2 ^ 32 * 4294967296 ^ 100 -/ gcongr <;> grind
lemma cpoly_mid {i} (h : 0 < PB i) (k : PB i ≤ 32768) : Mid (cpoly i) (-1 * cz i 0) := by
  refine .smul (.eq (.sum fun e he => .smul (c := (if e = 0 then 1 else 0) + 0) (.add (.pow (by grind) (by grind)) ?_) _) (by simp [h])) _
  --> e : ℕ;  he : e ∈ range (PB i)  ⊢ Mid (if e = 0 then 0 else Polynomial.X ^ (32768 - e)) 0
  split; exact .zero; /-> h✝ : ¬e = 0  ⊢ Mid (Polynomial.X ^ (32768 - e)) 0 -/ exact .pow (by omega) (by grind)
lemma cpoly_pol (h : R.OK) (i) : Pol R (claims i R.p0 R.p1 R.p2 R.x0 R.x1 R.x2) (cpoly i) :=
  .crt (fun _ => claim i) fun v _ _ => by simp [claim, cpoly, cz, Rn.ev, Nat.cast_pred (h v).1.pos, apply_ite (aeval _), sub_eq_add_neg, -Int.natCast_emod, -Int.natCast_mod, map_ofNat, -smul_ite, -smul_add, -mul_ite, -ite_mul]

namespace Cx
variable (X : Cx) (ch : ℕ)
def lin4 (a b c d : ℕ) (g) := let l (s) := X.lin (if ch = 2 then 1 else JD X.j 4) (kind ch s); l d (l c (l b (l a g)))
def unit (c a r : ℕ) : ℤ := if r + (if ch = 7 then JD X.j 0 else 0) * a = c then 1 else 0
def xop (b) (g : ℕ → ℕ → ℤ) (a r) := if ch = 8 then if a < JD X.j 4 ∧ r < JD X.j 1 then X.mat 4 0 a b * g b r else 0 else g a r
def fin (g : ℕ → ℕ → ℤ) (a r) := if ch = 5 ∨ ch = 8 then ∑ b ∈ range (JD X.j 4), g b r else g a r
def full (c b) := X.lin4 ch 4 5 6 7 (X.xop ch b (X.lin4 ch 0 1 2 3 (X.unit ch c)))
def wt : ℕ := if ch < 7 then 1 else WM X.j ch * 2 ^ WE X.j ch
def N2 := if ch = 8 then JD X.j 4 else 1
def poly := let n1 := B1 X.j ch; let n2 := if ch = 8 then B2 X.j ch else 1
  ∑ b1 ∈ range ((job0 X.j ch - 1) / n1 + 1), ∑ b2 ∈ range ((X.N2 ch - 1) / n2 + 1), (X.wt ch : ℤ) • ∑ a ∈ range (if ch % 3 = 2 then 1 else JD X.j 4), ∑ r ∈ range (JD X.j (kind ch 7)),
    let f (v) := pvec n1 n2 (job0 X.j ch) (X.N2 ch) b1 b2 v fun c b => X.fin ch (X.full ch c b) a r; f 0 * f 1
def sqs := ∑ b ∈ range (X.N2 ch), ∑ a ∈ range (if ch % 3 = 2 then 1 else JD X.j 4), ∑ r ∈ range (JD X.j (kind ch 7)), ∑ c ∈ range (job0 X.j ch), X.fin ch (X.full ch c b) a r ^ 2
def Par := 0 < B1 X.j ch ∧ 0 < B2 X.j ch ∧ B1 X.j ch * B2 X.j ch ≤ 32768 ∧ WM X.j ch < 4294967296 ∧ WE X.j ch < 2000
variable {X ch}
lemma Par.mid (h : X.Par ch) : Mid (X.poly ch) (X.wt ch * X.sqs ch) := by
  obtain ⟨a, b, c, -⟩ := h
  --> a : 0 < B1 X.j ch;  b : 0 < B2 X.j ch;  c : B1 X.j ch * B2 X.j ch ≤ 32768
  refine .eq (.sum fun _ _ => .sum fun _ _ => .smul (.sum fun _ _ => .sum fun _ _ => pvec_mid (by split <;> nlinarith) ..) _) ?_
  simp only [sqs, sum_blocks a (job0 ..), sum_blocks (n := if ch = 8 then B2 X.j ch else 1) (by grind) (X.N2 _), sum_product]
  rw [sum_comm, mul_sum]; congr! 1; refine Int.cast_injective (α := ℝ) ?_; push_cast; /-> a✝ : x✝ ∈ range (((X.N2 ch - 1) / if ch = 8 then B2 X.j ch else 1) + 1)  ⊢ (long) -/ sumring
lemma OK.sqs_bd (h : X.OK) (hc : ch < 9) (k : X.Par ch) : |X.wt ch * X.sqs ch| ≤ (2 ^ 200) ^ 28 := by
  have d (k) (hk : k < 5) := (h.2.2 k hk).2.1.le
  --> d : ∀ k < 5, JD X.j k ≤ 65536
  have n : (if ch = 2 then 1 else JD X.j 4) ≤ JD X.j 4 := by have := (h.2.2 4 (by simp)).1; /-> this : 0 < JD X.j 4 -/ split <;> omega
  have l {g : ℕ → ℕ → ℤ} {K} (a b c d) (hg : ∀ a r, |g a r| ≤ K) := h.lin_bd n d (h.lin_bd n c (h.lin_bd n b (h.lin_bd n a hg)))
  --> l : ∀ {g : ℕ → ℕ → ℤ} {K : ℤ} (a b c d : ℕ), (∀ (a r : ℕ), |g a r| ≤ K) → ∀ (a_1 r : ℕ), |X.lin (if ch = 2 then 1 else JD X.j 4) d (X.lin (if ch = 2 then 1 else JD X.j 4) c (X.lin (if ch = 2 then 1 else JD X.j 4) b (X.lin (if ch = 2 then 1 else JD X.j 4) a g))) a_1 r| ≤ 2 ^ 186 * (2 ^ 186 * (2 ^ 186 * (2 ^ 186 * K)))
  have f (c b) : ∀ a r, |X.full ch c b a r| ≤ _ := l (K := 2 ^ 170 * (2 ^ 186) ^ 4) _ _ _ _ fun a r => by
    --> c b a r : ℕ  ⊢ |X.xop ch b (X.lin4 ch 0 1 2 3 (X.unit ch c)) a r| ≤ 2 ^ 170 * (2 ^ 186) ^ 4
    have : ∀ a r, |X.lin4 ch 0 1 2 3 (X.unit ch c) a r| ≤ _ := l (K := 1) _ _ _ _ fun _ _ => by unfold unit; /-> ⊢ |if x✝ + (if ch = 7 then JD X.j 0 else 0) * x✝¹ = c then 1 else 0| ≤ 1 -/ split_ifs <;> simp
    --> this : ∀ (a r : ℕ), |X.lin4 ch 0 1 2 3 (X.unit ch c) a r| ≤ 2 ^ 186 * (2 ^ 186 * (2 ^ 186 * (2 ^ 186 * 1)))
    unfold xop; /-> ⊢ |if ch = 8 then if a < JD X.j 4 ∧ r < JD X.j 1 then X.mat 4 0 a b * X.lin4 ch 0 1 2 3 (X.unit ch c) b r else 0 else X.lin4 ch 0 1 2 3 (X.unit ch c) a r| ≤ 2 ^ 170 * (2 ^ 186) ^ 4 -/ split_ifs <;> (try grw [abs_mul, h.bd (by simp)]) <;> (try grw [this]) <;> norm_num
  --> f : ∀ (c b a r : ℕ), |X.full ch c b a r| ≤ 2 ^ 186 * (2 ^ 186 * (2 ^ 186 * (2 ^ 186 * (2 ^ 170 * (2 ^ 186) ^ 4))))
  have s {n} {f : ℕ → ℤ} {K} (N : ℕ) (h : n ≤ N) (k : ∀ i, |f i| ≤ K) : |∑ i ∈ range n, f i| ≤ N * K := by
    have := (abs_nonneg _).trans (k 0); grw [abs_sum_le_sum_abs, sum_le_card_nsmul _ _ _ fun _ _ => k _, ← h]; /-> this : 0 ≤ K  ⊢ #(range n) • K ≤ ↑n * K -/ simp
  have g (c b a r) : |X.fin ch (X.full ch c b) a r| ≤ (2 ^ 186) ^ 9 := by
    unfold fin; split; exact (s _ (d 4 (by simp)) fun _ => f ..).trans (by norm_num); grw [f]; /-> h✝ : ¬(ch = 5 ∨ ch = 8)  ⊢ 2 ^ 186 * (2 ^ 186 * (2 ^ 186 * (2 ^ 186 * (2 ^ 170 * (2 ^ 186) ^ 4)))) ≤ (2 ^ 186) ^ 9 -/ norm_num
  have w : X.wt ch ≤ 4294967296 * 2 ^ (200 * 10) := by unfold wt; split; exact Nat.one_le_iff_ne_zero.2 (by positivity); /-> h✝ : ¬ch < 7  ⊢ WM X.j ch * 2 ^ WE X.j ch ≤ 4294967296 * 2 ^ (200 * 10) -/ exact Nat.mul_le_mul k.2.2.2.1.le (Nat.pow_le_pow_right two_pos k.2.2.2.2.le)
  grw [abs_mul, Nat.abs_cast, w, pow_mul, sqs, s 65536 ?_ fun _ => s 65536 ?_ fun _ => s _ (d _ ?_) fun _ => s (65536 * 65536) ?_ fun _ => (abs_pow ..).trans_le (pow_le_pow_left₀ (abs_nonneg _) (g ..) 2)]
  --> ⊢ ↑(4294967296 * (2 ^ 200) ^ 10) * (↑65536 * (↑65536 * (↑65536 * (↑(65536 * 65536) * ((2 ^ 186) ^ 9) ^ 2)))) ≤ (2 ^ 200) ^ 28
  norm_num; /-> ⊢ X.N2 ch ≤ 65536 -/ iterate 2 (clear * - d; grind [N2])
  --> ⊢ kind ch 7 < 5
  · clear * - hc; revert ch; /-> ⊢ ∀ {ch : ℕ}, ch < 9 → kind ch 7 < 5 -/ decide
  --> ⊢ job0 X.j ch ≤ 65536 * 65536
  · unfold job0; /-> ⊢ (if ch = 7 then JD X.j 4 * JD X.j 0 else if ch = 2 ∨ 4 < ch then JD X.j 1 else JD X.j 0) ≤ 65536 * 65536 -/ split_ifs <;> (repeat grw [d _ (by simp)]) <;> simp

lemma ag_first (hR : R.OK) (N b) : let st := if ch = 7 then JD X.j 0 else 0
    let U (e v) := (𝔹 + pm (R.x v) (if v % 2 = 0 then e else 32768 - n1 * (n2 - 1) - e) (R.p v)) % R.p v
    Ag R (range n1) (u1 n1 n2 N b) (fun a r v => if b * n1 ≤ r + st * a ∧ r + st * a < b * n1 + n1 ∧ r + st * a < N then U (r + st * a - b * n1) v else 𝔹) fun e => X.unit ch (b * n1 + e) := by
  intro st U v _ a r; simp only [st, unit, u1]; generalize r + _ = c, b * n1 = b
  --> st : ℕ;  U : ℕ → ℕ → ℕ;  v : ℕ;  a✝ : v < 6;  a r c : ℕ
  --> ⊢ (if b ≤ c ∧ c < b + n1 ∧ c < N then U (c - b) v else 134217728) < 268435456 ∧ ↑(if b ≤ c ∧ c < b + n1 ∧ c < N then U (c - b) v else 134217728) = 134217728 + ∑ e ∈ range n1, ↑(if c = b + e then 1 else 0) * (R.ev v) (if b + e < N then Polynomial.X ^ if v % 2 = 0 then e else 32768 - n1 * (n2 - 1) - e else 0)
  by_cases k : b ≤ c ∧ c < b + n1 ∧ c < N <;> simp only [k, and_self, if_true, if_false]
  --> k : b ≤ c ∧ c < b + n1 ∧ c < N  ⊢ U (c - b) v < 268435456 ∧ ↑(U (c - b) v) = …
  · refine ⟨(Nat.mod_lt _ (hR v).1.pos).trans (hR v).2, ?_⟩
    --> ⊢ ↑(U (c - b) v) = 134217728 + ∑ e ∈ range n1, ↑(if c = b + e then 1 else 0) * (R.ev v) (if b + e < N then Polynomial.X ^ if v % 2 = 0 then e else 32768 - n1 * (n2 - 1) - e else 0)
    rw [sum_eq_single_of_mem (c - b) (by grind) fun e _ _ => by rw [if_neg (by omega)]; simp, show b + (c - b) = c by omega, if_pos (c := c < N) (by omega)]; /-> ⊢ ↑(U (c - b) v) = 134217728 + ↑(if c = c then 1 else 0) * (R.ev v) (Polynomial.X ^ if v % 2 = 0 then c - b else 32768 - n1 * (n2 - 1) - (c - b)) -/ simp [U, Rn.ev, -pow_ite]
  --> k : ¬(b ≤ c ∧ c < b + n1 ∧ c < N)  ⊢ 134217728 < 268435456 ∧ ↑134217728 = …
  · rw [sum_eq_zero fun e he => ?_]; simp; rw [mem_range] at he; /-> e : ℕ;  he : e < n1  ⊢ ↑(if c = b + e then 1 else 0) * (R.ev v) (if b + e < N then Polynomial.X ^ if v % 2 = 0 then e else 32768 - n1 * (n2 - 1) - e else 0) = 0 -/ split_ifs <;> first | omega | simp

lemma _root_.Is.Ag.sub {u f G v} (h : Ag R s u f G) (hR : R.OK) (hv : v < 6) (a r) : f a r v + (R.p v - 𝔹 : ℕ) = ∑ e ∈ s, G e a r * R.ev v (u v e) := by
  rw [(h v hv _ _).2, Nat.cast_sub (hR v).1.le, ZMod.natCast_self, Nat.cast_ofNat]; /-> ⊢ 134217728 + ∑ e ∈ s, ↑(G e a r) * (R.ev v) (u v e) + (0 - 134217728) = ∑ e ∈ s, ↑(G e a r) * (R.ev v) (u v e) -/ ring
lemma ag_mask (hR : R.OK) {u f G b} (h : Ag R (range n1) u f G) (n0 : ch = 8 ∨ n2 = 1 ∧ b = 0) (W0 W1 : ℕ → ℕ → ℕ) (w)
    (hW : ∀ a < JD X.j 4, ∀ b < JD X.j 4, X.mat 4 0 a b = W0 a b * 2 ^ w + W1 a b) (XT : ℕ → ℕ) : let c := JD X.j 1
    let WS (i) := let a := i / n2 / 6; let b := b * n2 + i % n2; let v := i / n2 % 6; let p := R.p v
      if b < JD X.j 4 then (W0 a b % p * pm 2 w p + W1 a b) % p * pm (R.x v) (n1 * if v % 2 = 0 then i % n2 else n2 - 1 - i % n2) p % p else 0
    let HT (i) := (f (b * n2 + i % n2) (i / n2 / 6) (i / n2 % 6) + (R.p (i / n2 % 6) - 𝔹)) % R.p (i / n2 % 6)
    (∀ i, XT i = (𝔹 + ∑ e ∈ range n2, WS (i / c * n2 + e) * HT ((i % c * 6 + i / c % 6) * n2 + e)) % R.p (i / c % 6)) →
    Ag R (range n1 ×ˢ range n2) (fun v e => u v e.1 * u2 n1 n2 (X.N2 ch) b v e.2)
      (fun a r v => if ch = 8 then if a < JD X.j 4 ∧ r < c then XT ((a * 6 + v) * c + r) else 𝔹 else f a r v) fun e => X.xop ch (b * n2 + e.2) (G e.1) := by
  intro c WS HT hX v hv a r
  --> c : ℕ;  WS HT : ℕ → ℕ
  --> hX : ∀ (i : ℕ), XT i = (134217728 + ∑ e ∈ range n2, WS (i / c * n2 + e) * HT ((i % c * 6 + i / c % 6) * n2 + e)) % R.p (i / c % 6)
  --> v : ℕ;  hv : v < 6;  a r : ℕ
  --> ⊢ … a r v < 268435456 ∧ ↑((fun a r v => if ch = 8 then if a < JD X.j 4 ∧ r < c then XT ((a * 6 + v) * c + r) else 134217728 else f a r v) a r v) = 134217728 + ∑ e ∈ range n1 ×ˢ range n2, ↑((fun e => X.xop ch (b * n2 + e.2) (G e.1)) e a r) * (R.ev v) ((fun v e => u v e.1 * u2 n1 n2 (X.N2 ch) b v e.2) v e)
  by_cases e : ch = 8; swap; /-> e : ¬ch = 8 -/ simpa [e, n0.resolve_left e, xop, u2, N2] using h v hv a r
  --> e : ch = 8
  by_cases k : a < JD X.j 4 ∧ r < JD X.j 1; swap; /-> k : ¬(a < JD X.j 4 ∧ r < JD X.j 1) -/ simp [e, c, k, xop]
  --> k : a < JD X.j 4 ∧ r < JD X.j 1
  have d {e n} (h : e < n) (a) : (a * n + e) / n = a ∧ (a * n + e) % n = e := (Nat.div_mod_unique h.pos).2 ⟨by ring, h⟩
  simp only [e, xop, c, k, if_true, and_self, hX, d k.2, d hv, sum_product_right, ZMod.natCast_mod, Nat.cast_add, Nat.cast_sum, Nat.cast_ofNat]
  --> ⊢ (134217728 + ∑ x ∈ range n2, WS ((a * 6 + v) * n2 + x) * HT ((r * 6 + v) * n2 + x)) % R.p v < 268435456 ∧ 134217728 + ∑ x ∈ range n2, ↑(WS ((a * 6 + v) * n2 + x) * HT ((r * 6 + v) * n2 + x)) = 134217728 + ∑ x ∈ range n2, ∑ x_1 ∈ range n1, ↑(X.mat 4 0 a (b * n2 + x) * G x_1 (b * n2 + x) r) * (R.ev v) (u v x_1 * u2 n1 n2 (X.N2 8) b v x)
  refine ⟨(Nat.mod_lt _ (hR v).1.pos).trans (hR v).2, congrArg _ (sum_congr rfl fun e he => ?_)⟩
  --> e : ℕ;  he : e ∈ range n2
  --> ⊢ ↑(WS ((a * 6 + v) * n2 + e) * HT ((r * 6 + v) * n2 + e)) = ∑ x ∈ range n1, ↑(X.mat 4 0 a (b * n2 + e) * G x (b * n2 + e) r) * (R.ev v) (u v x * u2 n1 n2 (X.N2 8) b v e)
  simp only [WS, HT, d (mem_range.1 he), d hv, u2, N2, if_true]; split; swap; /-> h✝ : ¬b * n2 + e < JD X.j 4  ⊢ ↑(0 * ((f (b * n2 + e) r v + (R.p v - 134217728)) % R.p v)) = ∑ x ∈ range n1, … * (R.ev v) (u v x * 0) -/ simp
  --> h✝ : b * n2 + e < JD X.j 4
  --> ⊢ ↑((W0 a (b * n2 + e) % R.p v * pm 2 w (R.p v) + W1 a (b * n2 + e)) % R.p v * pm (R.x v) (n1 * if v % 2 = 0 then e else n2 - 1 - e) (R.p v) % R.p v * ((f (b * n2 + e) r v + (R.p v - 134217728)) % R.p v)) = ∑ x ∈ range n1, … * (R.ev v) (u v x * Polynomial.X ^ (n1 * if v % 2 = 0 then e else n2 - 1 - e))
  simp only [ZMod.natCast_mod, Nat.cast_add, Nat.cast_mul, h.sub hR hv]; simp [hW a k.1 (b * n2 + e) ‹_›, Rn.ev, -mul_ite]; /-> ⊢ (↑(W0 a (b * n2 + e)) * 2 ^ w + ↑(W1 a (b * n2 + e))) * ↑(R.x v) ^ … * ∑ e_1 ∈ range n1, ↑(G e_1 (b * n2 + e) r) * (aeval ↑(R.x v)) (u v e_1) = ∑ x ∈ range n1, (↑(W0 a (b * n2 + e)) * 2 ^ w + ↑(W1 a (b * n2 + e))) * ↑(G x (b * n2 + e) r) * ((aeval ↑(R.x v)) (u v x) * ↑(R.x v) ^ …) -/ sumring

lemma pol_last (hR : R.OK) {f N1 N2 b1 b2} (G : ℕ → ℕ → ℕ → ℕ → ℤ) (h : Ag R (range n1 ×ˢ range n2) (fun v e => u1 n1 n2 N1 b1 v e.1 * u2 n1 n2 N2 b2 v e.2) f fun e => G (b1 * n1 + e.1) (b2 * n2 + e.2)) (na nr) :
    let fin (a r v p) := if ch = 5 ∨ ch = 8 then (∑ b ∈ range (JD X.j 4), (f b r v + (p - 𝔹))) % p else f a r v + (p - 𝔹)
    let tot (v p) := (∑ a ∈ range na, ∑ r ∈ range nr, fin a r v p * fin a r (v + 1) p % p) % p * (if ch < 7 then 1 else WM X.j ch * pm 2 (WE X.j ch) p % p) % p
    Pol R (crt (tot 0 R.p0) (tot 2 R.p1) (tot 4 R.p2) R.p0 R.p1 R.p2) ((X.wt ch : ℤ) • ∑ a ∈ range na, ∑ r ∈ range nr,
      let f (v) := pvec n1 n2 N1 N2 b1 b2 v fun c b => X.fin ch (G c b) a r; f 0 * f 1) := by
  intro fin tot; refine .crt (fun v p _ => tot v p) fun v hv e => ?_
  --> fin : ℕ → ℕ → ℕ → ℕ → ℕ;  tot : ℕ → ℕ → ℕ;  v : ℕ;  hv : v < 5;  e : v % 2 = 0
  --> ⊢ ↑(tot v (R.p v)) = (R.ev v) …
  have k (v) (hv : v < 6) (a r) : fin a r v (R.p v) = aeval (R.x v : ZMod (R.p v)) (pvec n1 n2 N1 N2 b1 b2 (v % 2) fun c b => X.fin ch (G c b) a r) := by
    rw [show pvec _ _ _ _ _ _ (v % 2) = pvec n1 n2 N1 N2 b1 b2 v by unfold pvec u1 u2; rw [Nat.mod_mod]]
    --> ⊢ ↑(fin a r v (R.p v)) = (aeval ↑(R.x v)) (pvec n1 n2 N1 N2 b1 b2 v fun c b => X.fin ch (G c b) a r)
    unfold fin Cx.fin; split_ifs <;> simp only [ZMod.natCast_mod, Nat.cast_add, Nat.cast_sum, h.sub hR hv] <;> simp [ Rn.ev, pvec]; /-> h✝ : ch = 5 ∨ ch = 8  ⊢ ∑ x ∈ range (JD X.j 4), ∑ x_1 ∈ range n1 ×ˢ range n2, ↑(G (b1 * n1 + x_1.1) (b2 * n2 + x_1.2) x r) * ((aeval ↑(R.x v)) (u1 n1 n2 N1 b1 v x_1.1) * (aeval ↑(R.x v)) (u2 n1 n2 N2 b2 v x_1.2)) = ∑ x ∈ range n1 ×ˢ range n2, (∑ x_1 ∈ range (JD X.j 4), ↑(G (b1 * n1 + x.1) (b2 * n2 + x.2) x_1 r)) * ((aeval ↑(R.x v)) (u1 n1 n2 N1 b1 v x.1) * (aeval ↑(R.x v)) (u2 n1 n2 N2 b2 v x.2)) -/ sumring
  have k1 := k (v + 1) (by omega)
  --> k1 : ∀ (a r : ℕ), ↑(fin a r (v + 1) (R.p (v + 1))) = (aeval ↑(R.x (v + 1))) (pvec n1 n2 N1 N2 b1 b2 ((v + 1) % 2) fun c b => X.fin ch (G c b) a r)
  rw [show R.p (v + 1) = R.p v by clear * - e; grind [Rn.p], show R.x (v + 1) = R.x v by clear * - e; grind [Rn.x], show (v + 1) % 2 = 1 by omega] at k1
  --> k1 : ∀ (a r : ℕ), ↑(fin a r (v + 1) (R.p v)) = (aeval ↑(R.x v)) (pvec n1 n2 N1 N2 b1 b2 1 fun c b => X.fin ch (G c b) a r)
  simp [tot, k v (by omega), k1, e, Rn.ev, wt, apply_ite (aeval _), -mul_ite, -ite_mul, -ite_smul, map_ofNat]; ring
end Cx

end Is
end
end

section -- I.Link

/-! The sums of squares that the verifier computes are those of the certificate. -/
open Finset Real Function Matrix
noncomputable section
namespace Is
set_option maxHeartbeats 300000
set_option autoImplicit false
open Numerics hiding bit sg ET EM glue UB
open Lean Meta in
partial def liftTel (t e0 : Expr) (last : Option Name) (xs : Array Expr) (e : Expr) : MetaM (Expr × ℕ) :=
  match e.consumeMData with
  | .letE n ty v b _ => if v.hasLooseBVars then done xs e else withLetDecl n ty v fun x => (if last == n then done else liftTel t e0 last) (xs.push x) (b.instantiate1 x)
  | _ => done xs e
where done xs e := return (← mkLetFVars xs (t.replace fun x => if x == e0 then some e else none) false, xs.size)
open Lean Meta in
def viaForall (g : MVarId) (t : Expr) (xs : Array Expr) : MetaM MVarId := do
  let m ← mkFreshExprSyntheticOpaqueMVar t
  g.assign (mkAppN (← mkExpectedTypeHint m t) xs)
  return (← m.mvarId!.introNP xs.size).2
open Lean Meta in
/-- Moves the first chain of `let`s in the goal to the context. The named ones become variables with equations, so that the kernel cannot unfold them. -/
elab "lets" ns:(ppSpace colGt ident)* : tactic => Elab.Tactic.liftMetaTactic1 fun g => do
  let ns := ns.map (·.getId)
  let t ← instantiateMVars (← g.getType)
  let some e := t.find? (·.isLet) | throwError "no let"
  let (t, n) ← liftTel t e ns.back? #[] e
  let (xs, g) ← (← g.replaceTargetDefEq t).introNP n
  g.withContext do
    let mut t ← g.getType; let mut a := #[]; let mut c := #[]
    for x in xs.reverse do
      let d ← x.getDecl; let x := d.toExpr
      if ns.contains d.userName then
        t := .forallE d.userName d.type ((Expr.forallE (d.userName.appendBefore "e") (← mkEq x d.value) t .default).abstract #[x]) .default
        a := #[x, ← mkEqRefl x] ++ a; c := c.push d.fvarId
    (← viaForall g t a).tryClearMany c
open Lean Meta in
/-- Forgets how the solver's table was computed. -/
elab "solver" : tactic => Elab.Tactic.liftMetaTactic1 fun g => do
  let t ← g.getType
  let some (.app e _) := t.find? (·.isAppOf ``job.M) | failure
  viaForall g (← withLocalDeclD `M (← inferType e) fun m => mkForallFVars #[m] (t.replace fun x => if x == e then m else none)) #[e]

namespace Cx
variable (X : Cx) {K : Type} {R : Rn}
abbrev F (k) := Fin (JD X.j k)
def V (a : X.F 4) : Matrix (X.F 0) (X.F 1) ℝ := fun r c => X.mat 0 a r c
def A (a : X.F 4) : Sq (X.F 0) := fun r c => X.mat 2 a r c
def C : Sq (X.F 1) := fun r c => X.mat 3 0 r c
def W : Sq (X.F 4) := fun r c => X.mat 4 0 r c
def rep (n d) (g : K → ℕ → ℕ → ℤ) (a : Fin n) : Matrix (Fin d) K ℝ := fun r c => g c a r
def Ring2 := fe 2 X.W ≤ log (rho1 X.j / rho0 X.j) + JR X.j 4 ∧ (SM X.j 0 = ∑ a, q4 (X.V a) →
  TR X.V 2 ≤ rho0 X.j ^ 2 * (1 + (JR X.j 2 ^ 2) ^ 2) ∧ TR (stepM X.W X.V) 2 ≤ rho2 X.j ^ 2 * (1 + (JR X.j 3 ^ 2) ^ 2) ∧
  (0 < rho0 X.j → ∀ A, TR X.V 400 ≤ rho0 X.j ^ 400 * A → TR X.V 16 ≤ rho0 X.j ^ 16 * (max 1 A + JR X.j 11)))
structure Det : Prop where
  ok : X.OK
  dim : JD X.j 2 = JD X.j 0 ∧ JD X.j 3 = JD X.j 1
  par : ∀ ch < 9, X.Par ch
  mix : Mix X.W (JR X.j 0) (JR X.j 1)
  en : ∃ e : X.F 4 ≃ X.F 4, ∀ a b, |log (X.W a b) - (en X.j (e a) (e b) / 80 + shift X.j)| ≤ JR X.j 5
  ring : X.Ring2
variable {X} (h : X.OK)
include h
lemma OK.ne : Nonempty (X.F 0) ∧ Nonempty (X.F 1) ∧ Nonempty (X.F 4) := by simp [← Fin.pos_iff_nonempty, fun k e => (h.2.2 k e).1]
lemma OK.symm : (∀ a, (X.A a)ᵀ = X.A a) ∧ X.Cᵀ = X.C ∧ X.Wᵀ = X.W := by
  refine ⟨fun a => ?_, ?_, ?_⟩ <;> refine Matrix.ext fun _ _ => congrArg Int.cast (h.tr ?_).symm <;> first | exact a.2 | exact (h.2.2 4 (by simp)).1

theorem OK.sqs_eq (hd : JD X.j 2 = JD X.j 0 ∧ JD X.j 3 = JD X.j 1) (ch) (hc : ch < 9) : X.sqs ch = nine X.W X.V X.A X.C ch := by
  obtain ⟨hA, hC, hW⟩ := h.symm
  --> hA : ∀ (a : X.F 4), (X.A a)ᵀ = X.A a;  hC : X.Cᵀ = X.C;  hW : X.Wᵀ = X.W
  have l {K} (g : K → _) : let q := JD X.j 4; let n := JD X.j 0; let c := JD X.j 1
      (rep q n (fun e => X.lin q 0 (g e)) = fun a => X.V a * rep q c g a) ∧ (rep q c (fun e => X.lin q 1 (g e)) = fun a => (X.V a)ᵀ * rep q n g a) ∧
      (rep q n (fun e => X.lin q 2 (g e)) = fun a => X.A a * rep q n g a) ∧ (∀ q, rep q c (fun e => X.lin q 3 (g e)) = fun a => X.C * rep q c g a) ∧
      rep q c (fun e => X.lin q 4 (g e)) = mixW X.W (rep q c g) ∧ ∀ b : X.F 4, rep q c (fun e => X.xop 8 b (g e)) = fun a => X.W b a • rep q c g b := by
    refine ⟨?_, ?_, ?_, fun _ => ?_, ?_, fun b => ?_⟩ <;> ext a r c <;> simp [mul_apply, mixW, Matrix.sum_apply] <;>
      simp [rep, lin, tk, xop, hd, V, A, C, W, sum_range, fun (a : X.F 4) r c => (h.tr (k := 1) (r := r) (c := c) a.2).symm, mat_const (k := 3) _ a, mat_const (k := 4) _ r]
    --> b : X.F 4;  a : Fin (JD X.j 4);  r : Fin (JD X.j 1);  c : K
    --> ⊢ X.mat 4 0 ↑a ↑b = X.mat 4 0 ↑b ↑a ∨ g c ↑b ↑r = 0
    exact .inl (h.tr a.pos).symm
  have l5 (n g) : X.lin n 5 g = g := rfl
  have x (ch b g) (h : ch ≠ 8) : X.xop ch b g = g := by ext; /-> ⊢ X.xop ch b g x✝¹ x✝ = g x✝¹ x✝ -/ simp [xop, h]
  have u (ch q d) (h : ch ≠ 7) : rep q d (fun e : Fin d => X.unit ch e) = fun _ => 1 := by ext; /-> x✝ : Fin q;  i✝ j✝ : Fin d  ⊢ rep q d (fun e => X.unit ch ↑e) x✝ i✝ j✝ = 1 i✝ j✝ -/ simp [rep, unit, h, one_apply, Fin.ext_iff]
  --> u : ∀ (ch q d : ℕ), ch ≠ 7 → (rep q d fun e => X.unit ch ↑e) = fun x => 1
  have s (q d n) (h : job0 X.j ch = n ∧ JD X.j (kind ch 7) = d ∧ (if ch = 2 then 1 else JD X.j 4) = q) : X.sqs ch = ∑ b ∈ range (X.N2 ch),
      let Y := rep q d fun e : Fin n => X.full ch e b; if ch = 5 ∨ ch = 8 then fr (∑ a, Y a) else ∑ a, fr (Y a) := by
    obtain ⟨rfl, rfl, h⟩ := h; simp only [sqs, fr, Matrix.sum_apply, Int.cast_sum, fin]; congr! 1
    --> h : (if ch = 2 then 1 else JD X.j 4) = q;  a✝ : x✝ ∈ range (X.N2 ch)  ⊢ (long)
    by_cases e : ch = 5 ∨ ch = 8
    --> e : ch = 5 ∨ ch = 8  ⊢ (long)
    · rw [if_neg (by omega)] at h; subst h; rw [if_pos (by omega)]; /-> h : X.OK  ⊢ ∑ x ∈ range 1, ∑ x_1 ∈ range (JD X.j (kind ch 7)), ∑ x_2 ∈ range (job0 X.j ch), ↑((if ch = 5 ∨ ch = 8 then ∑ b ∈ range (JD X.j 4), X.full ch x_2 x✝ b x_1 else X.full ch x_2 x✝ x x_1) ^ 2) = if ch = 5 ∨ ch = 8 then ∑ x, ∑ x_1, (∑ c, rep (JD X.j 4) (JD X.j (kind ch 7)) (fun e => X.full ch (↑e) x✝) c x x_1) ^ 2 else ∑ a, ∑ i, ∑ j, rep (JD X.j 4) (JD X.j (kind ch 7)) (fun e => X.full ch (↑e) x✝) a i j ^ 2 -/ simp [e, sum_range, rep]
    --> e : ¬(ch = 5 ∨ ch = 8)  ⊢ (long)
    · rw [if_congr (show _ ↔ ch = 2 by omega) rfl rfl, h]; /-> ⊢ ∑ x ∈ range q, ∑ x_1 ∈ range (JD X.j (kind ch 7)), ∑ x_2 ∈ range (job0 X.j ch), ↑((if ch = 5 ∨ ch = 8 then ∑ b ∈ range (JD X.j 4), X.full ch x_2 x✝ b x_1 else X.full ch x_2 x✝ x x_1) ^ 2) = if ch = 5 ∨ ch = 8 then ∑ x, ∑ x_1, (∑ c, rep q (JD X.j (kind ch 7)) (fun e => X.full ch (↑e) x✝) c x x_1) ^ 2 else ∑ a, ∑ i, ∑ j, rep q (JD X.j (kind ch 7)) (fun e => X.full ch (↑e) x✝) a i j ^ 2 -/ simp [e, sum_range, rep]
  have t (a) : stepM X.W X.V a * stack (fun a => X.A a * X.V a) = mixW X.W (fun a => (X.V a)ᵀ * (X.A a * X.V a)) a := stepM_mul ..
  interval_cases ch <;> simp [job0, kind, hd] at s <;> rw [s] <;> clear s <;> simp [N2, sum_range, full, lin4, kind, l5, x] <;>
    simp (disch := decide) only [l, u, Matrix.mul_one, nine, t]
  --> hc : 0 < 9  ⊢ ∑ x, fr (X.V x * (X.V x)ᵀ) = ∑ a, q4 (X.V a)
  · simp [q4]
  --> hc : 1 < 9  ⊢ ∑ x, fr (X.A x * X.A x) = ∑ a, q4 (X.A a)
  · simp [q4, hA]
  --> hc : 2 < 9  ⊢ fr (X.C * X.C) = q4 X.C
  · simp [q4, hC]
  --> hc : 3 < 9  ⊢ ∑ x, fr (X.C * ((X.V x)ᵀ * X.A x)) = ∑ a, fr (X.A a * (X.V a * X.C))
  · congr! 1; rw [← fr_tr]; /-> x✝ : Fin (JD X.j 4);  a✝ : x✝ ∈ univ  ⊢ fr (X.C * ((X.V x✝)ᵀ * X.A x✝))ᵀ = fr (X.A x✝ * (X.V x✝ * X.C)) -/ simp [hA, hC, Matrix.mul_assoc]
  --> hc : 4 < 9  ⊢ ∑ x, fr (X.V x * (X.C * (X.C * (X.V x)ᵀ))) = ∑ a, q4 (X.V a * X.C)
  · simp [q4, hC, Matrix.mul_assoc]
  --> hc : 5 < 9  ⊢ fr (∑ x, (X.V x)ᵀ * (X.A x * (X.A x * X.V x))) = q4 (stack fun a => X.A a * X.V a)
  · simp [q4_stack, hA, Matrix.mul_assoc]
  --> hc : 6 < 9
  --> ⊢ ∑ x, fr (X.V x * (X.C * mixW X.W (fun a => (X.V a)ᵀ * (X.A a * X.V a)) x)) = ∑ x, fr (X.V x * X.C * mixW X.W (fun a => (X.V a)ᵀ * (X.A a * X.V a)) x)
  · simp only [Matrix.mul_assoc]
  --> hc : 7 < 9
  --> ⊢ ∑ x, fr (X.V x * mixW X.W (fun a => X.C * ((X.V a)ᵀ * (X.V a * mixW X.W (fun a => X.C * ((X.V a)ᵀ * rep (JD X.j 4) (JD X.j 0) (fun e => X.unit 7 ↑e) a)) a))) x) = q4 (stack fun a => X.V a * X.C * stepM X.W X.V a)
  · let F {K : Type} (Y : X.F 4 → Matrix (X.F 0) K ℝ) (a) := X.V a * mixW X.W (fun b => X.C * ((X.V b)ᵀ * Y b)) a
    have e {K} [Fintype K] (Y : _ → Matrix _ K ℝ) : stack (F Y) = (stack fun a => X.V a * X.C * stepM X.W X.V a) * stack Y :=
      congrArg stack (funext fun a => show _ = X.V a * X.C * stepM X.W X.V a * stack Y by simp [F, Matrix.mul_assoc, stepM_mul, mixW, Matrix.mul_sum])
    have s : (stack fun a => X.V a * X.C * stepM X.W X.V a).IsSymm := .ext fun a b => by
      --> a b : X.F 4 × X.F 0
      --> ⊢ stack (fun a => X.V a * X.C * stepM X.W X.V a) b a = stack (fun a => X.V a * X.C * stepM X.W X.V a) a b
      simp only [stack, mul_apply]; simp only [stepM, stepV, sum_mul, IsSymm.apply hW a.1]; /-> ⊢ ∑ x, ∑ i, X.V b.1 b.2 i * X.C i x * (X.W a.1 b.1 * X.V a.1 a.2 x) = ∑ x, ∑ i, X.V a.1 a.2 i * X.C i x * (X.W a.1 b.1 * X.V b.1 b.2 x) -/ sumperm (rw [← IsSymm.apply hC]; ring1)
    trans fr (stack (F (F (rep _ _ fun e : Fin (JD X.j 4 * JD X.j 0) => X.unit 7 e)))); rw [fr, Fintype.sum_prod_type]; /-> ⊢ … = ∑ x, ∑ y, ∑ j, stack (F (F (rep (JD X.j 4) (JD X.j 0) fun e => X.unit 7 ↑e))) (x, y) j ^ 2 -/ rfl
    --> ⊢ fr (stack (F (F (rep (JD X.j 4) (JD X.j 0) fun e => X.unit 7 ↑e)))) = …
    rw [e, e, q4, s, ← Matrix.mul_assoc]; generalize (stack _ * stack _ : Sq (X.F 4 × X.F 0)) = Y
    --> Y : Sq (X.F 4 × X.F 0)  ⊢ fr (Y * stack (rep (JD X.j 4) (JD X.j 0) fun e => X.unit 7 ↑e)) = fr Y
    refine sum_congr rfl fun a _ => (Fintype.sum_equiv finProdFinEquiv _ _ fun b => ?_).symm
    --> a : X.F 4 × X.F 0;  x✝ : a ∈ univ;  b : Fin (JD X.j 4) × Fin (JD X.j 0)
    --> ⊢ Y a b ^ 2 = (Y * stack (rep (JD X.j 4) (JD X.j 0) fun e => X.unit 7 ↑e)) a (finProdFinEquiv b) ^ 2
    have (c : X.F 4 × X.F 0) : c.2 + JD X.j 0 * c.1 = finProdFinEquiv c := rfl
    rw [mul_apply]; /-> ⊢ Y a b ^ 2 = (∑ j, Y a j * stack (rep (JD X.j 4) (JD X.j 0) fun e => X.unit 7 ↑e) j (finProdFinEquiv b)) ^ 2 -/ simp [stack, rep, unit, this, Fin.val_inj, -finProdFinEquiv_apply_val]
  --> hc : 8 < 9
  --> ⊢ ∑ x, fr (∑ x_1, (X.V x_1)ᵀ * (X.A x_1 * (X.V x_1 * X.W x x_1 • mixW X.W (fun a => (X.V a)ᵀ * (X.A a * X.V a)) x))) = ∑ x, q4 (mixW X.W (fun a => (X.V a)ᵀ * (X.A a * X.V a)) x)
  · congr! 1 with b
    --> b : Fin (JD X.j 4);  a✝ : b ∈ univ
    --> ⊢ fr (∑ x, (X.V x)ᵀ * (X.A x * (X.V x * X.W b x • mixW X.W … b))) = q4 (mixW X.W … b)
    rw [q4, show (mixW _ _ b)ᵀ = mixW X.W (fun a => (X.V a)ᵀ * (X.A a * X.V a)) b by simp [mixW, transpose_sum, hA, Matrix.mul_assoc]]
    --> ⊢ … = fr (mixW X.W … b * mixW X.W (fun a => (X.V a)ᵀ * (X.A a * X.V a)) b)
    conv_rhs => enter [1, 1]; rw [mixW]
    --> ⊢ … = fr ((∑ b_1, X.W b b_1 • ((X.V b_1)ᵀ * (X.A b_1 * X.V b_1))) * …)
    simp [Matrix.sum_mul, Matrix.mul_assoc]

omit h in
def ent (X : Cx) (a r c lo n : ℕ) := ∑ t ∈ range n, if X.PF (lo + t) 2 ≤ c ∧ c < X.PF (lo + t) 2 + X.PF (lo + t) 4 then
  pw2 (X.PD (lo + t) / 128 % 128) * (X.half (X.adr (lo + t) a (r - X.PF (lo + t) 1)) (c - X.PF (lo + t) 2) - 𝔹) else 0
def Cover (X : Cx) (w c lo n : ℕ) := let l := w / 281474976710656
  l ≤ lo ∧ lo + n ≤ l + w % 65536 ∧ ∀ t < w % 65536, lo ≤ l + t ∧ l + t < lo + n ∨ c < X.PF (l + t) 2 ∨ X.PF (l + t) 2 + X.PF (l + t) 4 ≤ c
lemma OK.ent {k a r c lo n} (hk : k < 5) (hr : r < JD X.j k) (hc : X.Cover (X.RW k r) c lo n) : X.ent a r c lo n = X.mat k a r c := by
  obtain ⟨a, b, c⟩ := hc; obtain ⟨d, rfl⟩ := exists_add_of_le a
  --> d : ℕ;  a : X.RW k r / 281474976710656 ≤ X.RW k r / 281474976710656 + d
  --> b : X.RW k r / 281474976710656 + d + n ≤ X.RW k r / 281474976710656 + X.RW k r % 65536
  --> c : ∀ t < X.RW k r % 65536, X.RW k r / 281474976710656 + d ≤ X.RW k r / 281474976710656 + t ∧ X.RW k r / 281474976710656 + t < X.RW k r / 281474976710656 + d + n ∨ c✝ < X.PF (X.RW k r / 281474976710656 + t) 2 ∨ X.PF (X.RW k r / 281474976710656 + t) 2 + X.PF (X.RW k r / 281474976710656 + t) 4 ≤ c✝
  --> ⊢ X.ent a✝ r c✝ (X.RW k r / 281474976710656 + d) n = ↑(X.mat k a✝ r c✝)
  rw [h.row hk hr, lo, sum_window (lo := d) (n := n) (by omega) fun t ht _ => by have := c t ht; /-> t : ℕ;  ht : t < X.RW k r % 65536;  x✝ : ¬(d ≤ t ∧ t < d + n);  this : X.RW k r / 281474976710656 + d ≤ X.RW k r / 281474976710656 + t ∧ X.RW k r / 281474976710656 + t < X.RW k r / 281474976710656 + d + n ∨ c✝ < X.PF (X.RW k r / 281474976710656 + t) 2 ∨ X.PF (X.RW k r / 281474976710656 + t) 2 + X.PF (X.RW k r / 281474976710656 + t) 4 ≤ c✝  ⊢ X.val (X.RW k r / 281474976710656 + t) a✝ r c✝ = 0 -/ exact if_neg (by omega)]
  --> ⊢ … = ↑(∑ t ∈ range n, X.val (X.RW k r / 281474976710656 + (d + t)) a✝ r c✝)
  simp [Cx.ent, val, pw2, add_assoc]

lemma OK.ring (hm : Mix X.W (JR X.j 0) (JR X.j 1)) (FT : ℕ → ℕ → ℕ → ℕ) (PVS WN : ℕ → ℕ) (W : ℕ → ℕ → ℝ) (hW : ∀ a b, X.W a b = W a b) (s : ℝ) :
    let j := X.j; let q := JD j 4; let lam := exp (2 * (log (rho1 j / rho0 j) + JR j 4))
    let VR (u a i) := X.ent a (UC j u) i (FT u i 0) (FT u i 1 - FT u i 0)
    let GH (a f) := if FU j f 0 ≤ FU j f 1 then ∑ i ∈ range (JD j 0), VR (FU j f 0) a i * VR (FU j f 1) a i else 0
    let GA (a f) := GH a (if FU j f 0 ≤ FU j f 1 then f else f - 1)
    let GG (a b) := if a ≤ b then ∑ f ∈ range (NF j), GA a f * GA b f else 0
    let B (f) := if f = 0 ∨ 0 < FU j f 0 * FU j f 1 then (∑ a ∈ range q, GA a 0 * GA a f) / √(∑ a ∈ range q, GA a 0 ^ 2) else 0
    let d (k) := √(rho0 j) * JR j k; let wt (f) := exp (WT j (FU j f 1) - WT j (FU j f 0)); let dd (u) := if UC j u = UC j 0 then d 9 else d 10
    let t := √(∑ a ∈ range q, ∑ b ∈ range q, GG (min a b) (max a b) ^ 2) + (SM j 0 - ∑ a ∈ range q, ∑ f ∈ range (NF j), GA a f ^ 2)
    let γ := d 9 * d 10 + √(t ^ 2 - 2 * ∑ a ∈ range q, (∑ f ∈ range (NF j), B f * GA a f) ^ 2 + (∑ f ∈ range (NF j), B f * B f) ^ 2 - ∑ f ∈ range (NF j), ∑ g ∈ range (NF j),
      if FU j f 0 = 0 ∧ FU j g 0 = 0 ∨ FU j f 1 = 0 ∧ FU j g 1 = 0 then (∑ a ∈ range q, GA a f * GA a g - B f * B g) ^ 2 else 0)
    (∀ u < NU j, UC j u < JD j 1 ∧ ∀ i < JD j 0, X.Cover (X.RW 1 (UC j u)) i (FT u i 0) (FT u i 1 - FT u i 0)) ∧
    (∀ f < NF j, FU j f 0 < NU j ∧ FU j f 1 < NU j ∧ (FU j f 0 ≤ FU j f 1 ∨ FU j (f - 1) 0 = FU j f 1 ∧ FU j (f - 1) 1 = FU j f 0) ∧ ∀ g < f, UC j (FU j f 0) ≠ UC j (FU j g 0) ∨ UC j (FU j f 1) ≠ UC j (FU j g 1)) ∧
    t ^ 2 ≤ rho0 j ^ 2 * (1 + (JR j 2 ^ 2) ^ 2) ∧ lam ^ 2 * t ^ 2 ≤ rho2 j ^ 2 * (1 + (JR j 3 ^ 2) ^ 2) ∧ (0 ≤ d 10 ∧ d 10 ≤ d 9 ∧ γ ≤ rho0 j ∧ γ ^ 14 * (t ^ 2 - rho0 j ^ 2) ≤ rho0 j ^ 16 * JR j 11 ∧ ∀ u < NU j,
      (∑ f ∈ range (NF j), if UC j (FU j f 0) = UC j u then |B f| * wt f else 0) ≤ dd u ∧ (∑ f ∈ range (NF j), if UC j (FU j f 1) = UC j u then |B f| / wt f else 0) ≤ dd u) ∧ (∀ a < q, ∀ b < q, W a b ≤ s * WN (a * q + b) ∧
      (a < b ∨ s ^ 4 * ∑ c ∈ range q, ((WN (a * q + c) * WN (b * q + c) : ℕ) : ℝ) * (∑ e ∈ range q, WN (a * q + e) * WN (b * q + e) * PVS (c * q + e) : ℕ) ≤ lam * PVS (a * q + b)) ∧
      PVS (a * q + b) = PVS (b * q + a) ∧ 0 < PVS (a * q + b)) → X.Ring2 := by
  intro j q lam VR GH GA GG B d wt dd t γ ⟨h1, h2, h3, h4, ⟨g0, g1, g2, g3, g4⟩, h5⟩
  --> j q : ℕ;  lam : ℝ;  VR : ℕ → ℕ → ℕ → ℝ;  GH GA GG : ℕ → ℕ → ℝ;  B d wt dd : ℕ → ℝ;  t γ : ℝ
  --> h1 : ∀ u < NU j, UC j u < JD j 1 ∧ ∀ i < JD j 0, X.Cover (X.RW 1 (UC j u)) i (FT u i 0) (FT u i 1 - FT u i 0)
  --> h2 : ∀ f < NF j, FU j f 0 < NU j ∧ FU j f 1 < NU j ∧ (FU j f 0 ≤ FU j f 1 ∨ FU j (f - 1) 0 = FU j f 1 ∧ FU j (f - 1) 1 = FU j f 0) ∧ ∀ g < f, UC j (FU j f 0) ≠ UC j (FU j g 0) ∨ UC j (FU j f 1) ≠ UC j (FU j g 1)
  --> h3 : t ^ 2 ≤ rho0 j ^ 2 * (1 + (JR j 2 ^ 2) ^ 2)
  --> h4 : lam ^ 2 * t ^ 2 ≤ rho2 j ^ 2 * (1 + (JR j 3 ^ 2) ^ 2);  g0 : 0 ≤ d 10;  g1 : d 10 ≤ d 9
  --> g2 : γ ≤ rho0 j;  g3 : γ ^ 14 * (t ^ 2 - rho0 j ^ 2) ≤ rho0 j ^ 16 * JR j 11
  --> g4 : ∀ u < NU j, (∑ f ∈ range (NF j), if UC j (FU j f 0) = UC j u then |B f| * wt f else 0) ≤ dd u ∧ (∑ f ∈ range (NF j), if UC j (FU j f 1) = UC j u then |B f| / wt f else 0) ≤ dd u
  --> h5 : ∀ a < q, ∀ b < q, W a b ≤ s * ↑(WN (a * q + b)) ∧ (a < b ∨ s ^ 4 * ∑ c ∈ range q, ↑(WN (a * q + c) * WN (b * q + c)) * ↑(∑ e ∈ range q, WN (a * q + e) * WN (b * q + e) * PVS (c * q + e)) ≤ lam * ↑(PVS (a * q + b))) ∧ PVS (a * q + b) = PVS (b * q + a) ∧ 0 < PVS (a * q + b)
  obtain ⟨_, _, _⟩ := h.ne
  --> left✝¹ : Nonempty (X.F 0);  left✝ : Nonempty (X.F 1);  right✝ : Nonempty (X.F 4)
  replace h5 (a b : X.F 4) := h5 a a.2 b b.2
  --> h5 : ∀ (a b : X.F 4), W ↑a ↑b ≤ s * ↑(WN (↑a * q + ↑b)) ∧ (↑a < ↑b ∨ s ^ 4 * ∑ c ∈ range q, ↑(WN (↑a * q + c) * WN (↑b * q + c)) * ↑(∑ e ∈ range q, WN (↑a * q + e) * WN (↑b * q + e) * PVS (c * q + e)) ≤ lam * ↑(PVS (↑a * q + ↑b))) ∧ PVS (↑a * q + ↑b) = PVS (↑b * q + ↑a) ∧ 0 < PVS (↑a * q + ↑b)
  obtain ⟨a, b⟩ := hm.schur X.V (fun a b => PVS (a * q + b)) (log (rho1 j / rho0 j) + JR j 4) (fun a b => mod_cast (h5 a b).2.2.2) fun a b => by
    --> a b : X.F 4
    --> ⊢ ∑ a_1, X.W a a_1 * X.W b a_1 * ∑ c, X.W a c * X.W b c * ↑(PVS (↑a_1 * q + ↑c)) ≤ rexp (2 * (log (rho1 j / rho0 j) + JR j 4)) * ↑(PVS (↑a * q + ↑b))
    have p := hm.basic.2.2
    --> p : ∀ (a b : X.F 4), 0 < X.W a b
    have w (a b) := (hW a b).trans_le (h5 a b).1
    --> w : ∀ (a b : X.F 4), X.W a b ≤ s * ↑(WN (↑a * q + ↑b))
    have m {a b c d} := mul_le_mul' (α := NNReal) (a := ⟨_, (p a b).le⟩) (b := ⟨_, (p _ _).le.trans (w a b)⟩) (c := ⟨_, (p c d).le⟩) (d := ⟨_, (p _ _).le.trans (w c d)⟩) (w a b) (w c d)
    --> m : ∀ {a b c d : X.F 4}, ⟨X.W a b, ⋯⟩ * ⟨X.W c d, ⋯⟩ ≤ ⟨s * ↑(WN (↑a * q + ↑b)), ⋯⟩ * ⟨s * ↑(WN (↑c * q + ↑d)), ⋯⟩
    replace m {a b c d} : X.W a b * X.W c d ≤ s * WN (a * q + b) * (s * WN (c * q + d)) := m
    refine (sum_le_sum fun _ _ => mul_le_mul m (sum_le_sum fun _ _ => mul_le_mul_of_nonneg_right m (by simp)) (sum_nonneg (by simp [p])) (m.trans' (by simp [p, (p _ _).le]))).trans ?_
    --> ⊢ ∑ i, s * ↑(WN (↑a * q + ↑i)) * (s * ↑(WN (↑b * q + ↑i))) * ∑ i_1, s * ↑(WN (↑a * q + ↑i_1)) * (s * ↑(WN (↑b * q + ↑i_1))) * ↑(PVS (↑i * q + ↑i_1)) ≤ …
    obtain e | e := le_total a b
    --> e : a ≤ b
    · rw [(h5 a b).2.2.1]; refine ((h5 b a).2.1.resolve_left e.not_gt).trans_eq' ?_; push_cast [sum_range]; /-> ⊢ s ^ 4 * ∑ i, ↑(WN (↑b * q + ↑i)) * ↑(WN (↑a * q + ↑i)) * ∑ x, ↑(WN (↑b * q + ↑x)) * ↑(WN (↑a * q + ↑x)) * ↑(PVS (↑i * q + ↑x)) = … -/ sumring
    --> e : b ≤ a
    · refine ((h5 a b).2.1.resolve_left e.not_gt).trans_eq' ?_; push_cast [sum_range]; /-> ⊢ s ^ 4 * ∑ i, ↑(WN (↑a * q + ↑i)) * ↑(WN (↑b * q + ↑i)) * ∑ x, ↑(WN (↑a * q + ↑x)) * ↑(WN (↑b * q + ↑x)) * ↑(PVS (↑i * q + ↑x)) = … -/ sumring
  --> a : TR (stepM X.W X.V) 2 ≤ rexp (2 * (log (rho1 j / rho0 j) + JR j 4)) ^ 2 * TR X.V 2
  --> b : fe 2 X.W ≤ log (rho1 j / rho0 j) + JR j 4
  refine ⟨b, fun e => ?_⟩
  --> e : SM X.j 0 = ∑ a, q4 (X.V a)
  --> ⊢ TR X.V 2 ≤ rho0 X.j ^ 2 * (1 + (JR X.j 2 ^ 2) ^ 2) ∧ TR (stepM X.W X.V) 2 ≤ rho2 X.j ^ 2 * (1 + (JR X.j 3 ^ 2) ^ 2) ∧ (0 < rho0 X.j → ∀ (A : ℝ), TR X.V 400 ≤ rho0 X.j ^ 400 * A → TR X.V 16 ≤ rho0 X.j ^ 16 * (max 1 A + JR X.j 11))
  let F (f : Fin (NF j)) : X.F 1 × X.F 1 := (⟨_, (h1 _ (h2 f f.2).1).1⟩, ⟨_, (h1 _ (h2 f f.2).2.1).1⟩)
  have inj : Injective F := fun f g => by have := (h2 f f.2).2.2.2 g; have := (h2 g g.2).2.2.2 f; simp [F]; /-> f g : Fin (NF j);  this✝ : ↑g < ↑f → UC j (FU j (↑f) 0) ≠ UC j (FU j (↑g) 0) ∨ UC j (FU j (↑f) 1) ≠ UC j (FU j (↑g) 1);  this : ↑f < ↑g → UC j (FU j (↑g) 0) ≠ UC j (FU j (↑f) 0) ∨ UC j (FU j (↑g) 1) ≠ UC j (FU j (↑f) 1)  ⊢ UC j (FU j (↑f) 0) = UC j (FU j (↑g) 0) → UC j (FU j (↑f) 1) = UC j (FU j (↑g) 1) → f = g -/ omega
  have (u a) (i : X.F 0) (k : u < NU j) : VR u (a : X.F 4) i = X.mat 0 a i (UC j u) := (h.ent (by simp) (h1 u k).1 ((h1 u k).2 i i.2)).trans (congrArg _ (h.tr a.2).symm)
  have ga (a f) : ((X.V a)ᵀ * X.V a) (F f).1 (F f).2 = GA a f := by
    obtain ⟨x, y, z, -⟩ := h2 f f.2
    --> x : FU j (↑f) 0 < NU j;  y : FU j (↑f) 1 < NU j
    --> z : FU j (↑f) 0 ≤ FU j (↑f) 1 ∨ FU j (↑f - 1) 0 = FU j (↑f) 1 ∧ FU j (↑f - 1) 1 = FU j (↑f) 0
    simp only [GA, GH, sum_range, mul_apply, transpose_apply]
    --> ⊢ ∑ j, X.V a j (F f).1 * X.V a j (F f).2 = if FU j (if FU j (↑f) 0 ≤ FU j (↑f) 1 then ↑f else ↑f - 1) 0 ≤ FU j (if FU j (↑f) 0 ≤ FU j (↑f) 1 then ↑f else ↑f - 1) 1 then ∑ i, VR (FU j (if FU j (↑f) 0 ≤ FU j (↑f) 1 then ↑f else ↑f - 1) 0) ↑a ↑i * VR (FU j (if FU j (↑f) 0 ≤ FU j (↑f) 1 then ↑f else ↑f - 1) 1) ↑a ↑i else 0
    by_cases k : FU j f 0 ≤ FU j f 1; simp only [k, if_true, this, x, y]; /-> k : FU j (↑f) 0 ≤ FU j (↑f) 1  ⊢ … = ∑ x, ↑(X.mat 0 (↑a) (↑x) (UC j (FU j (↑f) 0))) * ↑(X.mat 0 (↑a) (↑x) (UC j (FU j (↑f) 1))) -/ rfl
    --> k : ¬FU j (↑f) 0 ≤ FU j (↑f) 1
    simp only [k, z.resolve_left k, le_of_not_ge k, if_true, if_false, this, x, y]; /-> ⊢ … = ∑ x, ↑(X.mat 0 (↑a) (↑x) (UC j (FU j (↑f) 1))) * ↑(X.mat 0 (↑a) (↑x) (UC j (FU j (↑f) 0))) -/ exact sum_congr rfl fun _ _ => mul_comm _ _
  have gg (a b) : GG (min a b) (max a b) = ∑ f ∈ range (NF j), GA a f * GA b f := by obtain k | k := le_total a b <;> simp [GG, k, mul_comm]
  have t2 : TR X.V 2 ≤ t ^ 2 := (TR_two X.V F inj).trans_eq (by simp only [t, ga, gg, sum_range, ← e]; /-> ⊢ (√(∑ x, ∑ x_1, (∑ x_2, GA ↑x ↑x_2 * GA ↑x_1 ↑x_2) ^ 2) + (SM X.j 0 - ∑ x, ∑ x_1, GA ↑x ↑x_1 ^ 2)) ^ 2 = (√(∑ i, ∑ i_1, (∑ i_2, GA ↑i ↑i_2 * GA ↑i_1 ↑i_2) ^ 2) + (SM j 0 - ∑ i, ∑ i_1, GA ↑i ↑i_1 ^ 2)) ^ 2 -/ rfl)
  refine ⟨t2.trans h3, by grw [a, t2]; exact h4, fun r A hA => ?_⟩
  --> r : 0 < rho0 X.j;  A : ℝ;  hA : TR X.V 400 ≤ rho0 X.j ^ 400 * A
  --> ⊢ TR X.V 16 ≤ rho0 X.j ^ 16 * (max 1 A + JR X.j 11)
  have := g0.trans g1; have : 0 ≤ γ := by positivity
  obtain ⟨o, ho⟩ : ∃ o : X.F 1, Fin (NF j) → o = UC j 0 := ⟨⟨_, Nat.mod_lt (UC j 0) (h.2.2 1 (by simp)).1⟩, fun f => Nat.mod_eq_of_lt (h1 0 (h2 f f.2).1.pos).1⟩
  grw [TR_gap X.V (o, o) this g2 r (fun y hy => ?_) hA, t2, g3, mul_add]
  --> y : X.F 1 × X.F 1 → ℝ;  hy : y (o, o) = 0  ⊢ EE X.V X.V *ᵥ y ⬝ᵥ EE X.V X.V *ᵥ y ≤ γ * y ⬝ᵥ y
  refine (deflate X.V F inj (B ·) (wt ·) (fun _ => exp_pos _) g0 g1 o (fun f g => FU j f 0 = 0 ∧ FU j g 0 = 0 ∨ FU j f 1 = 0 ∧ FU j g 1 = 0) ?_ (fun f => ?_) (fun f => ?_) y hy).trans ?_
  --> ⊢ ∀ (k l : Fin (NF j)), FU j (↑k) 0 = 0 ∧ FU j (↑l) 0 = 0 ∨ FU j (↑k) 1 = 0 ∧ FU j (↑l) 1 = 0 → ((F k).1, (F l).1) = (o, o) ∨ ((F k).2, (F l).2) = (o, o)
  · rintro f g (k | k) <;> simp [F, k, Fin.ext_iff, ho f]
  --> f : Fin (NF j)
  --> ⊢ (∑ k, if (F k).1 = (F f).1 then |B ↑k| * wt ↑k else 0) ≤ if (F f).1 = o then d 9 else d 10
  · simpa only [sum_range, F, Fin.ext_iff, ho f] using (g4 _ (h2 f f.2).1).1
  --> f : Fin (NF j)
  --> ⊢ (∑ k, if (F k).2 = (F f).2 then |B ↑k| / wt ↑k else 0) ≤ if (F f).2 = o then d 9 else d 10
  · simpa only [sum_range, F, Fin.ext_iff, ho f] using (g4 _ (h2 f f.2).2.1).2
  --> ⊢ (d 9 * d 10 + √(TR X.V 2 - 2 * ∑ a, (∑ k, B ↑k * (fun a k => ((X.V a)ᵀ * X.V a) (F k).1 (F k).2) a k) ^ 2 + (∑ k, B ↑k * B ↑k) ^ 2 - ∑ k, ∑ l, if FU j (↑k) 0 = 0 ∧ FU j (↑l) 0 = 0 ∨ FU j (↑k) 1 = 0 ∧ FU j (↑l) 1 = 0 then (∑ a, (fun a k => ((X.V a)ᵀ * X.V a) (F k).1 (F k).2) a k * (fun a k => ((X.V a)ᵀ * X.V a) (F k).1 (F k).2) a l - B ↑k * B ↑l) ^ 2 else 0)) * y ⬝ᵥ y ≤ γ * y ⬝ᵥ y
  have := dot_nn y; grw [t2]; simp only [γ, ga, sum_range]; /-> this : 0 ≤ y ⬝ᵥ y  ⊢ (long) -/ rfl
end Cx


end Is
end
end

section -- I.Job

/-! What one call of `job` proves. -/
open Finset Real Function Matrix
noncomputable section
namespace Is
set_option maxHeartbeats 300000
set_option autoImplicit false
open Numerics hiding bit sg ET EM glue UB
macro "getters " "[" ts:Lean.Parser.Tactic.simpLemma,* "]" : tactic => `(tactic| simp only [Nat.not_lt_zero, false_and, ↓reduceIte, $(.mk ts.elemsAndSeps),*])
set_option maxHeartbeats 1000000
set_option hygiene false in
macro "stage " k:ident P:ident O:ident f:ident eP:ident eO:ident ef:ident : tactic => `(tactic|
  replace ag := Ag.of_eq $f (st ag $k $P $O $eP fun i => (congrFun $eO i).trans (by getters []; rfl)) $ef)
lemma Ag.of_eq {ι : Type} {R s u f G} (g) (h : @Ag ι R s u f G) (e : g = f) : Ag R s u g G := e ▸ h
lemma ite_nn {p : Prop} [Decidable p] {x y : ℝ} {q : Prop} (h : p → y = x → q) : y = (if p then x else -1) → 0 ≤ y → q := by split <;> grind

theorem job_spec (j) : ∃ X : Cx, X.j = j ∧ ∀ R : Rn, R.OK → ∀ y ≥ 0, y = job j R.p0 R.p1 R.p2 R.x0 R.x1 R.x2 → X.Det ∧ Pol R y (X.poly 7 + X.poly 8) ∧
    ∀ ch < 7, ∃ x, Pol R x (X.poly ch + cpoly (9 * j + ch)) ∧ zero x R.p0 R.p1 R.p2 = 1 := by
  delta job; lets W0 W1 NP PF PD rrow RW PS FT PVS WN; solver; lets; clear eW0 eW1 eNP ePF ePD errow eRW ePS eFT ePVS eWN
  --> q : ℕ;  RS : ℕ → ℕ;  rw : ℕ → ℕ → ℕ;  ln : ℕ → ℕ;  ref col : ℕ → ℕ → ℕ;  CS : ℕ → ℕ;  cl : ℕ → ℕ → ℕ
  --> cn : ℕ → ℕ;  EN : ℕ → ℕ → ℝ;  W0✝ W1✝ : ℕ → ℕ → ℕ;  LN : ℕ → ℕ;  tc : ℕ → ℕ → ℕ;  te : ℕ → ℕ → ℕ → ℕ
  --> SC ls : ℕ → ℕ;  cd : ℕ → ℕ → ℕ;  rterm : ℕ → ℕ → ℕ → ℕ;  TT : ℕ → ℕ;  o2 o3 o4 o5 o6 : ℕ
  --> rsub cg rgrp rop : ℕ → ℕ → ℕ;  PT base : ℕ → ℕ;  aux : ℕ → ℕ → ℕ → ℕ → ℕ → ℕ;  bal wp : ℕ → ℕ
  --> PF✝ : ℕ → ℕ → ℕ;  rrow✝ : ℕ → ℕ → ℕ → ℕ;  RW✝ W0 W1 : ℕ → ℕ → ℕ;  NP : ℕ;  PF : ℕ → ℕ → ℕ;  PD : ℕ → ℕ
  --> rrow : ℕ → ℕ → ℕ → ℕ;  RW PS : ℕ → ℕ → ℕ;  FT : ℕ → ℕ → ℕ → ℕ;  PVS WN M check : ℕ → ℕ  ⊢ (long)
  let X : Cx := ⟨j, NP, M, PD, PF, RW, PS⟩
  refine ⟨X, rfl, fun R hR y y0 => ?_⟩; lets
  --> R : Rn;  hR : R.OK;  y : ℝ;  y0 : y ≥ 0;  verify : ℕ → ℝ
  --> ⊢ (y = if check 0 = 1 then verify 0 else -1) → …
  refine (ite_nn (fun hc => ?_) · y0)
  --> x✝ : y = if check 0 = 1 then verify 0 else -1;  hc : check 0 = 1  ⊢ y = verify 0 → …
  obtain ⟨hX, hW⟩ : X.Det ∧ ∀ a < q, ∀ b < q, X.mat 4 0 a b = W0 a b * 2 ^ (JI j 1 - 56) + W1 a b := by
    revert hc; unfold check; lets; rw [ite_one]; intro ⟨h, h1, h2, h3, h4, h5, h6, h7⟩
    --> half : ℕ → ℕ → ℕ;  adr : ℕ → ℕ → ℕ → ℕ;  chunk : ℕ → ℕ → ℕ → ℕ → ℕ → ℕ → ℕ;  piece : ℕ → ℕ → ℕ → ℕ → ℕ
    --> row : ℕ → ℕ → ℕ → ℕ;  ent : ℕ → ℕ → ℕ → ℕ → ℕ → ℝ;  cover : ℕ → ℕ → ℕ → ℕ → ℕ;  W : ℕ → ℕ → ℝ
    --> mixing : ℕ → ℝ → ℕ;  ring : ℝ → ℕ
    --> h : NP < 65536 ∧ (∀ t < NP, piece t (PF t 5) (PD t % 128) (PD t / 16384 % 8192) = 1) ∧ ∀ k < 5, 0 < JD j k ∧ JD j k < 65536 ∧ ∀ r < JD j k, row k r (RW k r) = 1
    --> h1 : ∀ a < q, ∀ b < q, W a b = ent 0 a b (RW 4 a / 281474976710656) (RW 4 a % 65536) ∧ 0 < W a b ∧ |log (W a b) - (en j (PM j a) (PM j b) / 80 + shift j)| ≤ JR j 5
    --> h2 : q = 2 ^ JL j;  h3 : JD j 2 = JD j 0 ∧ JD j 3 = JD j 1
    --> h4 : ∀ a < q, IP j a < q ∧ PM j (IP j a) = a
    --> h5 : ∀ ch < 9, 0 < B1 j ch ∧ 0 < B2 j ch ∧ B1 j ch * B2 j ch ≤ 32768 ∧ WM j ch < 4294967296 ∧ WE j ch < 2000
    --> h6 : mixing (JL j) (JR j 0) = 1;  h7 : ring (rexp (2 * (log (rho1 j / rho0 j) + JR j 4))) = 1
    replace h : X.OK := by simp only [piece, row, chunk, same, ite_one] at h; exact h
    have hW (a b : X.F 4) : X.W a b = W a b := ((h1 a a.2 b b.2).1.trans (h.ent (by simp) a.2 ⟨le_rfl, le_rfl, fun t k => .inl ⟨by simp [X], by simpa [X]⟩⟩)).symm
    let e : X.F 4 ≃ X.F 4 := .ofBijective (fun a => ⟨_, (h4 a a.2).1⟩) (Finite.injective_iff_bijective.1 fun a b k => Fin.ext <| by rw [← (h4 a a.2).2, ← (h4 b b.2).2, Fin.mk.inj k])
    have hm := mix_of _ h2 h.symm.2.2 e (fun a b => log (W (IP j a) (IP j b))) (fun a b => (hW _ _).trans (exp_log (h1 _ (e a).2 _ (e b).2).2.1).symm) (TAU j) (JR j 0) (JR j 1) (ite_one.1 h6)
    --> hm : Mix X.W (JR j 0) (JR j 1)
    refine ⟨⟨h, h3, h5, hm, ⟨e.symm, e.surjective.forall₂.2 fun a b => ?_⟩, h.ring hm FT PVS WN W hW (pw2 (JI j 1 - 18)) ?_⟩, fun a ha b hb => ?_⟩
    --> a b : X.F 4
    --> ⊢ |log (X.W (e a) (e b)) - (en X.j ↑(e.symm (e a)) ↑(e.symm (e b)) / 80 + shift X.j)| ≤ JR X.j 5
    · have := (h1 _ (h4 a a.2).1 _ (h4 b b.2).1).2.2; rw [(h4 a a.2).2, (h4 b b.2).2] at this; /-> this : |log (W (IP j ↑a) (IP j ↑b)) - (en j ↑a ↑b / 80 + shift j)| ≤ JR j 5 -/ rwa [e.symm_apply_apply, e.symm_apply_apply, hW]
    · revert h7; getters [ring, cover, ite_one, zero_add]; exact id
    --> a : ℕ;  ha : a < q;  b : ℕ;  hb : b < q
    · rify; /-> ⊢ ↑(X.mat 4 0 a b) = ↑(W0 a b) * 2 ^ (JI j 1 - 56) + ↑(W1 a b) -/ exact hW ⟨a, ha⟩ ⟨b, hb⟩
  unfold verify; lets
  --> pp : ℕ → ℕ;  xp : ℕ → ℕ → ℕ;  PX : ℕ → ℕ;  block : ℕ → ℕ → ℕ → ℕ → ℝ;  chain : ℕ → ℝ
  --> ⊢ (y = if ∀ ch < 7, Numerics.zero (chain ch + claims (9 * j + ch) R.p0 R.p1 R.p2 R.x0 R.x1 R.x2) R.p0 R.p1 R.p2 = 1 then chain 7 + chain 8 else -1) → …
  suffices ∀ ch, Pol R (chain ch) (X.poly ch) by
    --> this : ∀ (ch : ℕ), Pol R (chain ch) (X.poly ch)
    intro k; refine ite_nn (fun h e => ?_) k y0; /-> k : y = if ∀ ch < 7, Numerics.zero (chain ch + claims (9 * j + ch) R.p0 R.p1 R.p2 R.x0 R.x1 R.x2) R.p0 R.p1 R.p2 = 1 then chain 7 + chain 8 else -1;  h : ∀ ch < 7, Numerics.zero (chain ch + claims (9 * j + ch) R.p0 R.p1 R.p2 R.x0 R.x1 R.x2) R.p0 R.p1 R.p2 = 1;  e : y = chain 7 + chain 8 -/ exact ⟨hX, e ▸ (this 7).add (this 8), fun ch k => ⟨_, (this ch).add (cpoly_pol hR _), h ch k⟩⟩
  intro ch; unfold chain; refine iteInduction (motive := (Pol R · _)) (fun k => ?_) fun _ => .sum fun b1 _ => ?_
  --> ch : ℕ;  k : 7 ≤ ch ∧ WM j ch = 0  ⊢ Pol R 0 (X.poly ch)
  · simpa [Cx.poly, Cx.wt, X, k.2, k.1.not_gt] using Pol.zero
  --> ch : ℕ;  x✝¹ : ¬(7 ≤ ch ∧ WM j ch = 0);  b1 : ℕ;  x✝ : b1 ∈ range ((job0 j ch - 1) / B1 j ch + 1)
  --> ⊢ Pol R (block ch (B1 j ch) (if ch = 8 then B2 j ch else 1) b1) (∑ b2 ∈ range (((X.N2 ch - 1) / if ch = 8 then B2 X.j ch else 1) + 1), ↑(X.wt ch) • ∑ a ∈ range (if ch % 3 = 2 then 1 else JD X.j 4), ∑ r ∈ range (JD X.j (kind ch 7)), have f := fun v => pvec (B1 X.j ch) (if ch = 8 then B2 X.j ch else 1) (job0 X.j ch) (X.N2 ch) b1 b2 v fun c b => X.fin ch (X.full ch c b) a r; f 0 * f 1)
  unfold block; lets f0 P1 O1 f1 P2 O2 f2 P3 O3 f3 P4 O4 f4
  --> U1 U2 : ℕ → ℕ → ℕ;  st nc na c8 k1 nb1 nr1 vl1 k2 nb2 nr2 vl2 k3 nb3 nr3 vl3 k4 nb4 nr4 vl4 : ℕ
  --> f0 : ℕ → ℕ → ℕ → ℕ
  --> ef0 : f0 = fun a r v => if b1 * B1 j ch ≤ r + st * a ∧ r + st * a < b1 * B1 j ch + B1 j ch ∧ r + st * a < nc then U1 (r + st * a - b1 * B1 j ch) v else 134217728
  --> P1 O1 : ℕ → ℕ;  f1 : ℕ → ℕ → ℕ → ℕ
  --> ef1 : f1 = fun a r v => if 5 ≤ k1 then f0 a r v else if k1 = 4 then if r < nb1 ∧ a < nr1 then O1 ((r * nr1 + a) * 6 + v) else 134217728 else if a < nb1 ∧ r < nr1 then O1 ((a * nr1 + r) * 6 + v) else 134217728
  --> P2 O2 : ℕ → ℕ;  f2 : ℕ → ℕ → ℕ → ℕ
  --> ef2 : f2 = fun a r v => if 5 ≤ k2 then f1 a r v else if k2 = 4 then if r < nb2 ∧ a < nr2 then O2 ((r * nr2 + a) * 6 + v) else 134217728 else if a < nb2 ∧ r < nr2 then O2 ((a * nr2 + r) * 6 + v) else 134217728
  --> P3 O3 : ℕ → ℕ;  f3 : ℕ → ℕ → ℕ → ℕ
  --> ef3 : f3 = fun a r v => if 5 ≤ k3 then f2 a r v else if k3 = 4 then if r < nb3 ∧ a < nr3 then O3 ((r * nr3 + a) * 6 + v) else 134217728 else if a < nb3 ∧ r < nr3 then O3 ((a * nr3 + r) * 6 + v) else 134217728
  --> P4 O4 : ℕ → ℕ;  f4 : ℕ → ℕ → ℕ → ℕ
  --> ef4 : f4 = fun a r v => if 5 ≤ k4 then f3 a r v else if k4 = 4 then if r < nb4 ∧ a < nr4 then O4 ((r * nr4 + a) * 6 + v) else 134217728 else if a < nb4 ∧ r < nr4 then O4 ((a * nr4 + r) * 6 + v) else 134217728
  --> ⊢ (long)
  have st {ι s u f G} := @hX.ok.stage _ R ι s u f G hR na (by have : 0 < q := (hX.ok.2.2 4 (by simp)).1; unfold na; split <;> trivial) PX fun _ => rfl
  --> ef0 : f0 = fun a r v => if b1 * B1 j ch ≤ r + st✝ * a ∧ r + st✝ * a < b1 * B1 j ch + B1 j ch ∧ r + st✝ * a < nc then U1 (r + st✝ * a - b1 * B1 j ch) v else 134217728
  --> ⊢ (long)
  have ag := Ag.of_eq f0 (X.ag_first (ch := ch) (n1 := B1 j ch) (n2 := if ch = 8 then B2 j ch else 1) hR nc b1) ef0
  --> ag : Ag R (range (B1 j ch)) (u1 (B1 j ch) (if ch = 8 then B2 j ch else 1) nc b1) f0 fun e => X.unit ch (b1 * B1 j ch + e)
  --> ⊢ (long)
  stage k1 P1 O1 f1 eP1 eO1 ef1; stage k2 P2 O2 f2 eP2 eO2 ef2; stage k3 P3 O3 f3 eP3 eO3 ef3; stage k4 P4 O4 f4 eP4 eO4 ef4
  --> ag : Ag R (range (B1 j ch)) … f4 fun e => X.lin na k4 (X.lin na k3 (X.lin na k2 (X.lin na k1 (X.unit ch (b1 * B1 j ch + e)))))
  --> ⊢ (long)
  lets; refine .sum fun b2 hb => ?_; unfold second; lets XT f5 P6 O6 f6 P7 O7 f7 P8 O8 f8 P9 O9 f9
  --> second : ℕ → ℝ;  b2 : ℕ
  --> hb : b2 ∈ range ((((if ch = 8 then q else 1) - 1) / if ch = 8 then B2 j ch else 1) + 1)
  --> WS HT : ℕ → ℕ;  fdot : ℕ → ℕ → ℕ → ℕ;  k6 nb6 nr6 vl6 k7 nb7 nr7 vl7 k8 nb8 nr8 vl8 k9 nb9 nr9 vl9 : ℕ
  --> XT : ℕ → ℕ
  --> eXT : XT = fun i => (134217728 + fdot (i / c8 * if ch = 8 then B2 j ch else 1) ((i % c8 * 6 + i / c8 % 6) * if ch = 8 then B2 j ch else 1) (if ch = 8 then B2 j ch else 1)) % pp (i / c8 % 6)
  --> f5 : ℕ → ℕ → ℕ → ℕ
  --> ef5 : f5 = fun a r v => if ch = 8 then if a < q ∧ r < c8 then XT ((a * 6 + v) * c8 + r) else 134217728 else f4 a r v
  --> P6 O6 : ℕ → ℕ;  f6 : ℕ → ℕ → ℕ → ℕ
  --> ef6 : f6 = fun a r v => if 5 ≤ k6 then f5 a r v else if k6 = 4 then if r < nb6 ∧ a < nr6 then O6 ((r * nr6 + a) * 6 + v) else 134217728 else if a < nb6 ∧ r < nr6 then O6 ((a * nr6 + r) * 6 + v) else 134217728
  --> P7 O7 : ℕ → ℕ;  f7 : ℕ → ℕ → ℕ → ℕ
  --> ef7 : f7 = fun a r v => if 5 ≤ k7 then f6 a r v else if k7 = 4 then if r < nb7 ∧ a < nr7 then O7 ((r * nr7 + a) * 6 + v) else 134217728 else if a < nb7 ∧ r < nr7 then O7 ((a * nr7 + r) * 6 + v) else 134217728
  --> P8 O8 : ℕ → ℕ;  f8 : ℕ → ℕ → ℕ → ℕ
  --> ef8 : f8 = fun a r v => if 5 ≤ k8 then f7 a r v else if k8 = 4 then if r < nb8 ∧ a < nr8 then O8 ((r * nr8 + a) * 6 + v) else 134217728 else if a < nb8 ∧ r < nr8 then O8 ((a * nr8 + r) * 6 + v) else 134217728
  --> P9 O9 : ℕ → ℕ;  f9 : ℕ → ℕ → ℕ → ℕ
  --> ef9 : f9 = fun a r v => if 5 ≤ k9 then f8 a r v else if k9 = 4 then if r < nb9 ∧ a < nr9 then O9 ((r * nr9 + a) * 6 + v) else 134217728 else if a < nb9 ∧ r < nr9 then O9 ((a * nr9 + r) * 6 + v) else 134217728
  --> ⊢ Pol R (have fin := fun a r v p => if ch = 5 ∨ ch = 8 then (∑ b ∈ range q, (f9 b r v + (p - 134217728))) % p else f9 a r v + (p - 134217728); have tot := fun v p => ((∑ a ∈ range (if ch % 3 = 2 then 1 else q), ∑ r ∈ range (JD j (kind ch 7)), fin a r v p * fin a r (v + 1) p % p) % p * if ch < 7 then 1 else WM j ch * pm 2 (WE j ch) p % p) % p; crt (tot 0 R.p0) (tot 2 R.p1) (tot 4 R.p2) R.p0 R.p1 R.p2) (↑(X.wt ch) • …)
  replace ag := Ag.of_eq f5 (X.ag_mask (ch := ch) (b := b2) (n2 := if ch = 8 then B2 j ch else 1) hR ag (or_iff_not_imp_left.2 fun k => by simpa [k] using hb) W0 W1 _ hW XT
    fun i => (congrFun eXT i).trans (by getters [fdot]; rfl)) ef5
  --> ag : Ag R (range (B1 j ch) ×ˢ range (if ch = 8 then B2 j ch else 1)) (fun v e => u1 (B1 j ch) (if ch = 8 then B2 j ch else 1) nc b1 v e.1 * u2 (B1 j ch) (if ch = 8 then B2 j ch else 1) (X.N2 ch) b2 v e.2) f5 fun e => X.xop ch ((b2 * if ch = 8 then B2 j ch else 1) + e.2) (X.lin na k4 (X.lin na k3 (X.lin na k2 (X.lin na k1 (X.unit ch (b1 * B1 j ch + e.1))))))
  stage k6 P6 O6 f6 eP6 eO6 ef6; stage k7 P7 O7 f7 eP7 eO7 ef7; stage k8 P8 O8 f8 eP8 eO8 ef8; stage k9 P9 O9 f9 eP9 eO9 ef9
  --> ag : Ag R … … f9 fun e => X.lin na k9 (X.lin na k8 (X.lin na k7 (X.lin na k6 (X.xop ch … …))))
  exact X.pol_last hR (X.full ch) ag _ _

end Is
end
end

section -- I.Both

/-! From the numerical facts to both bounds. -/
open Finset Real Function Matrix
noncomputable section
namespace Is
set_option maxHeartbeats 300000
set_option autoImplicit false
open Numerics hiding bit sg ET EM glue UB
def ZJ [NeZero NN] (j) := ZE NN (JD j 4) (en j)
lemma exp_slope {c d : ℝ} (h : 0 ≤ c) (h0 : 0 ≤ d) (h1 : d ≤ 1e-10) : exp (c * d) ≤ 1 + Numerics.slope c * d := by
  grw [Numerics.slope, ← h1]; have := add_one_le_exp (-(c * d)); rw [Real.exp_neg] at this; field_simp at this; /-> this : (-(c * d) + 1) * rexp (c * d) ≤ 1  ⊢ rexp (c * d) ≤ 1 + c * rexp (c * d) * d -/ linarith

section
variable {Q I J : Type} [Fintype Q] [DecidableEq Q] [Fintype I] [DecidableEq I] [Fintype J] [DecidableEq J]
lemma TR_nn (V : Q → Matrix I J ℝ) (k) [NeZero k] : 0 ≤ TR V k := (dot_nn _).trans_eq (phiV_dot k V V)
lemma Mix.TR_le {W μ c} (h : Mix W μ c) (k) [NeZero k] (V : Q → Matrix I J ℝ) : TR (stepM W V) k ≤ exp (k * fe k W) ^ 2 * TR V k := by
  have P := h.per k
  --> P : Per (ringT k W) (top (ringT k W)).1 (top (ringT k W)).2
  have := quad P.symm (phiV k V) (exp (k * fe k W) ^ 2) 0 (-1) fun x v a b => by
    --> x : ℝ;  v : (ZMod k → Q) → ℝ;  a : ringT k W *ᵥ v = x • v;  b : v ⬝ᵥ phiV k V ≠ 0
    --> ⊢ 0 ≤ rexp (↑k * fe k W) ^ 2 + 0 * x + -1 * x ^ 2
    rw [h.exp_fe k]; obtain ⟨i, hi : v i ≠ 0⟩ := ne_iff.1 (show v ≠ 0 by rintro rfl; /-> a : ringT k W *ᵥ 0 = x • 0;  b : 0 ⬝ᵥ phiV k V ≠ 0  ⊢ False -/ simp at b)
    --> i : ZMod k → Q;  hi : v i ≠ 0  ⊢ 0 ≤ (top (ringT k W)).1 ^ 2 + 0 * x + -1 * x ^ 2
    generalize ringT k W = t, top (ringT k W) = p at *
    --> t : Matrix (ZMod k → Q) (ZMod k → Q) ℝ;  p : ℝ × ((ZMod k → Q) → ℝ);  P : Per t p.1 p.2
    --> a : t *ᵥ v = x • v  ⊢ 0 ≤ p.1 ^ 2 + 0 * x + -1 * x ^ 2
    have : p.2 ⬝ᵥ |x| • |v| ≤ p.2 ⬝ᵥ t *ᵥ |v| := dotProduct_le_dotProduct_of_nonneg_left (fun i => by
      --> hi : v i✝ ≠ 0  ⊢ (|x| • |v|) i ≤ (t *ᵥ |v|) i
      simpa [abs_mul, abs_of_pos (P.tpos _ _), mulVec, dotProduct] using congr(|$a i|).ge.trans (abs_sum_le_sum_abs _ _)) fun _ => (P.pos _).le
    rw [dot_symm P.symm, P.eig, dotProduct_smul, smul_dotProduct] at this
    --> this : |x| • (p.2 ⬝ᵥ |v|) ≤ p.1 • (p.2 ⬝ᵥ |v|)
    simpa [sq_le_sq, abs_of_pos P.lpos] using le_of_mul_le_mul_right this (sum_pos' (by simp [P.pos]) ⟨i, by simpa [P.pos]⟩)
  --> this : 0 ≤ rexp (↑k * fe k W) ^ 2 * phiV k V ⬝ᵥ phiV k V + 0 * phiV k V ⬝ᵥ ringT k W *ᵥ phiV k V + -1 * phiV k V ⬝ᵥ ringT k W ^ 2 *ᵥ phiV k V
  rw [sq (ringT _ _), ← mulVec_mulVec, dot_symm P.symm _ (_ *ᵥ _), zero_mul] at this
  --> this : 0 ≤ rexp (↑k * fe k W) ^ 2 * phiV k V ⬝ᵥ phiV k V + 0 + -1 * ringT k W *ᵥ phiV k V ⬝ᵥ ringT k W *ᵥ phiV k V
  erw [phiV_step, phiV_dot, phiV_dot] at this; simp at this; /-> this : ((EE (stepV W V) (stepV W V) * (EE (stepV W V) (stepV W V))ᵀ) ^ k).trace ≤ rexp (↑k * fe k W) ^ 2 * ((EE V V * (EE V V)ᵀ) ^ k).trace -/ exact this
end
def JobOK [NeZero NN] (j) (F d : ℝ) := 0 ≤ d ∧ 0 ≤ min (om j 7) (om j 8) ∧ min (om j 7) (om j 8) * d ≤ F - (om j 7 + om j 8) ∧ zl j ≤ ZJ j ∧ (d ≤ 1e-10 → 0 ≤ zs j ∧ ZJ j ≤ zh j + zs j * d)
theorem Cx.Det.bounds [NeZero NN] {X : Cx} (h : X.Det) (hN : 2 ≤ NN) (hS : ∀ ch < 7, X.sqs ch = SM X.j ch) : let j := X.j
    (∀ ch < 7, 0 < SM j ch) ∧ 0 < Numerics.den j (JI j 9 + 2) (JR j 4) ∧ 0 < Numerics.den j 70 (y1 j) ∧ 0 < Numerics.den j 400 (y2 j) ∧ 0 ≤ JR j 2 ∧ JR j 2 < 1 ∧ 0 ≤ JR j 3 ∧ JR j 3 < 1 ∧
    0 ≤ JR j 7 ∧ JR j 7 < 1 ∧ 0 ≤ JR j 8 ∧ JR j 8 < 1 ∧ max 1 (AA j 2 400) + JR j 11 ≤ 1 + (JR j 7 ^ 2) ^ 16 ∧
    exp (16 * (log (rho1 j / rho0 j) + y2 j + ee j 16)) ^ 2 * (rho0 j ^ 16 * (1 + (JR j 7 ^ 2) ^ 16)) ≤ rho2 j ^ 16 * (1 + (JR j 8 ^ 2) ^ 16) →
    ∃ d, JobOK j (X.wt 7 * X.sqs 7 + X.wt 8 * X.sqs 8) d := by
  intro _ ⟨p, d1, d2, d3, b0, b1, c0, c1, b2, b3, c2, c3, k0, k2⟩; simp +zetaDelta only at *
  --> j✝ : ℕ;  p : ∀ ch < 7, 0 < SM X.j ch;  d1 : 0 < Numerics.den X.j (JI X.j 9 + 2) (JR X.j 4)
  --> d2 : 0 < Numerics.den X.j 70 (y1 X.j);  d3 : 0 < Numerics.den X.j 400 (y2 X.j);  b0 : 0 ≤ JR X.j 2
  --> b1 : JR X.j 2 < 1;  c0 : 0 ≤ JR X.j 3;  c1 : JR X.j 3 < 1;  b2 : 0 ≤ JR X.j 7;  b3 : JR X.j 7 < 1
  --> c2 : 0 ≤ JR X.j 8;  c3 : JR X.j 8 < 1
  --> k0 : max 1 (AA X.j 2 400) + JR X.j 11 ≤ 1 + (JR X.j 7 ^ 2) ^ 16
  --> k2 : rexp (16 * (log (rho1 X.j / rho0 X.j) + y2 X.j + ee X.j 16)) ^ 2 * (rho0 X.j ^ 16 * (1 + (JR X.j 7 ^ 2) ^ 16)) ≤ rho2 X.j ^ 16 * (1 + (JR X.j 8 ^ 2) ^ 16)
  --> ⊢ ∃ d, JobOK X.j (↑(X.wt 7) * ↑(X.sqs 7) + ↑(X.wt 8) * ↑(X.sqs 8)) d
  obtain ⟨_, _, _⟩ := h.ok.ne
  --> left✝¹ : Nonempty (X.F 0);  left✝ : Nonempty (X.F 1);  right✝ : Nonempty (X.F 4)
  replace hS (ch) (k : ch < 7) := (h.ok.sqs_eq h.dim ch (by omega)).symm.trans (hS ch k)
  --> hS : ∀ ch < 7, nine X.W X.V X.A X.C ch = SM X.j ch
  simp (disch := decide) only [h.ok.sqs_eq h.dim]
  --> ⊢ ∃ d, JobOK X.j (↑(X.wt 7) * nine X.W X.V X.A X.C 7 + ↑(X.wt 8) * nine X.W X.V X.A X.C 8) d
  have q (ch) (k : ch < 7 := by decide) := (p ch k).trans_eq (hS ch k).symm
  --> q : ∀ (ch : ℕ), autoParam (ch < 7) bounds._auto_1_5 → 0 < nine X.W X.V X.A X.C ch
  let N := nine X.W X.V X.A X.C
  have s0 : Sv _ (N 1) (N 2) (N 3) (N 5) (N 4) := sv_mat X.V X.A X.C (q 1) (q 2) (q 3)
  --> s0 : Sv (TR X.V) (N 1) (N 2) (N 3) (N 5) (N 4)
  have s2 : Sv _ (N 4) (N 5) (N 6) (N 7) (N 8) := sv_mat (stepM X.W X.V) (X.V · * X.C) _ (q 4) (q 5) (q 6)
  --> s2 : Sv (TR (stepM X.W X.V)) (N 4) (N 5) (N 6) (N 7) (N 8)
  have s1 (k) [NeZero k] := mom_one k _ _ _ _ h.ok.symm.1 h.ok.symm.2.1 (q 3) (q 6)
  --> s1 : ∀ (k : ℕ) [inst : NeZero k], (nine X.W X.V X.A X.C 6 / nine X.W X.V X.A X.C 3) ^ k ≤ phiV k X.V ⬝ᵥ ringT k X.W *ᵥ phiV k X.V
  simp (disch := decide) only [N, hS] at s0 s1 s2; clear N
  --> s0 : Sv (TR X.V) (SM X.j 1) (SM X.j 2) (SM X.j 3) (SM X.j 5) (SM X.j 4)
  --> s1 : ∀ (k : ℕ) [inst : NeZero k], (SM X.j 6 / SM X.j 3) ^ k ≤ phiV k X.V ⬝ᵥ ringT k X.W *ᵥ phiV k X.V
  --> s2 : Sv (TR (stepM X.W X.V)) (SM X.j 4) (SM X.j 5) (SM X.j 6) (nine X.W X.V X.A X.C 7) (nine X.W X.V X.A X.C 8)
  obtain ⟨t0, t2, t3⟩ := h.ring.2 (hS 0 (by simp)).symm
  --> t0 : TR X.V 2 ≤ rho0 X.j ^ 2 * (1 + (JR X.j 2 ^ 2) ^ 2)
  --> t2 : TR (stepM X.W X.V) 2 ≤ rho2 X.j ^ 2 * (1 + (JR X.j 3 ^ 2) ^ 2)
  --> t3 : 0 < rho0 X.j → ∀ (A : ℝ), TR X.V 400 ≤ rho0 X.j ^ 400 * A → TR X.V 16 ≤ rho0 X.j ^ 16 * (max 1 A + JR X.j 11)
  generalize nine X.W X.V X.A X.C 7 = f, nine X.W X.V X.A X.C 8 = g at *
  --> f g : ℝ;  s2 : Sv (TR (stepM X.W X.V)) (SM X.j 4) (SM X.j 5) (SM X.j 6) f g
  --> ⊢ ∃ d, JobOK X.j (↑(X.wt 7) * f + ↑(X.wt 8) * g) d
  obtain ⟨⟨⟨⟨⟨⟨-, _⟩, _⟩, _⟩, _⟩, _⟩, _⟩ := by simpa only [Nat.forall_lt_succ_right] using p
  --> right✝⁵ : 0 < SM X.j 6;  right✝⁴ : 0 < SM X.j 5;  right✝³ : 0 < SM X.j 4;  right✝² : 0 < SM X.j 3
  --> right✝¹ : 0 < SM X.j 2;  right✝ : 0 < SM X.j 1
  have r : 0 < rho0 X.j ∧ 0 < rho1 X.j ∧ 0 < rho2 X.j := by unfold rho0 rho1 rho2; /-> ⊢ 0 < SM X.j 3 ^ 2 / (SM X.j 1 * SM X.j 2) ∧ 0 < SM X.j 6 / SM X.j 3 ∧ 0 < SM X.j 6 ^ 2 / (SM X.j 4 * SM X.j 5) -/ and_intros <;> positivity
  obtain ⟨r0, r1, r2⟩ := r; obtain ⟨f1, g1, s2⟩ := s2
  --> r0 : 0 < rho0 X.j;  r1 : 0 < rho1 X.j;  r2 : 0 < rho2 X.j;  f1 : 1 ≤ f * SM X.j 5 / SM X.j 6 ^ 2
  --> g1 : 1 ≤ g * SM X.j 4 / SM X.j 6 ^ 2
  --> s2 : ∀ b ≥ 0, b < 1 → ∀ (m : ℕ), m ≠ 0 → TR (stepM X.W X.V) m ≤ (SM X.j 6 ^ 2 / (SM X.j 4 * SM X.j 5)) ^ m * (1 + (b ^ 2) ^ m) → ∀ k ≥ m, TR (stepM X.W X.V) k ≤ (SM X.j 6 ^ 2 / (SM X.j 4 * SM X.j 5)) ^ k * (rexp (↑k * ((f * SM X.j 5 + g * SM X.j 4) / SM X.j 6 ^ 2 - 2) / (1 - b)) + (b ^ 2) ^ k)
  obtain ⟨d, hd⟩ := exists_eq (a' := f * SM X.j 5 / SM X.j 6 ^ 2 - 1 + (g * SM X.j 4 / SM X.j 6 ^ 2 - 1))
  --> d : ℝ;  hd : d = f * SM X.j 5 / SM X.j 6 ^ 2 - 1 + (g * SM X.j 4 / SM X.j 6 ^ 2 - 1)
  rw [show _ - (2 : ℝ) = d by rw [hd]; ring] at s2
  --> s2 : ∀ b ≥ 0, b < 1 → ∀ (m : ℕ), m ≠ 0 → … → ∀ k ≥ m, TR (stepM X.W X.V) k ≤ … * (rexp (↑k * d / (1 - b)) + (b ^ 2) ^ k)
  have d0 : 0 ≤ d := by linarith
  let G (l m) := m ≠ 0 ∧ (0 ≤ JR X.j l ∧ JR X.j l < 1 ∧ TR X.V m ≤ rho0 X.j ^ m * (1 + (JR X.j l ^ 2) ^ m)) ∧
    0 ≤ JR X.j (l + 1) ∧ JR X.j (l + 1) < 1 ∧ TR (stepM X.W X.V) m ≤ rho2 X.j ^ m * (1 + (JR X.j (l + 1) ^ 2) ^ m)
  have G2 : G 2 2 := ⟨by simp, ⟨b0, b1, t0⟩, c0, c1, t2⟩
  have st {l m} (g : G l m) (k) [NeZero k] (hk : m ≤ k) := h.mix.step k (A := AA X.j l k) (r2 := rho2 X.j) r0 r1 (by unfold AA; /-> g1 : 1 ≤ g✝ * SM X.j 4 / SM X.j 6 ^ 2;  hd : d = f * SM X.j 5 / SM X.j 6 ^ 2 - 1 + (g✝ * SM X.j 4 / SM X.j 6 ^ 2 - 1);  l m : ℕ;  g : G l m;  k : ℕ;  hk : m ≤ k  ⊢ 0 < rexp (↑k * ((SM X.j 5 * SM X.j 2 + SM X.j 4 * SM X.j 1) / SM X.j 3 ^ 2 - 2) / (1 - JR X.j l)) + (JR X.j l ^ 2) ^ k -/ positivity)
    ((phiV_dot k X.V X.V).trans_le (s0.2.2 _ g.2.1.1 g.2.1.2.1 m g.1 g.2.1.2.2 k hk)) (s1 k) ((s2 _ g.2.2.1 g.2.2.2.1 m g.1 g.2.2.2.2 k hk).trans_eq' (by erw [phiV_step, phiV_dot]; /-> g1 : 1 ≤ g✝ * SM X.j 4 / SM X.j 6 ^ 2;  hd : d = f * SM X.j 5 / SM X.j 6 ^ 2 - 1 + (g✝ * SM X.j 4 / SM X.j 6 ^ 2 - 1);  l m : ℕ;  g : G l m;  k : ℕ;  hk : m ≤ k  ⊢ TR (stepM X.W X.V) k = ((EE (stepV X.W X.V) (stepV X.W X.V) * (EE (stepV X.W X.V) (stepV X.W X.V))ᵀ) ^ k).trace -/ rfl))
  obtain ⟨e, he⟩ := h.en
  --> e : X.F 4 ≃ X.F 4
  --> he : ∀ (a b : X.F 4), |log (X.W a b) - (Numerics.en X.j ↑(e a) ↑(e b) / 80 + shift X.j)| ≤ JR X.j 5
  replace t3 := t3 r0 (AA X.j 2 400) (s0.2.2 _ b0 b1 2 G2.1 t0 _ (by simp)); grw [k0] at t3
  --> t3 : TR X.V 16 ≤ rho0 X.j ^ 16 * (1 + (JR X.j 7 ^ 2) ^ 16)
  have l0 := (h.mix.step 400 (A := AA X.j 7 400) (r2 := 1) r0 r1 (by unfold AA; /-> ⊢ 0 < rexp (↑400 * ((SM X.j 5 * SM X.j 2 + SM X.j 4 * SM X.j 1) / SM X.j 3 ^ 2 - 2) / (1 - JR X.j 7)) + (JR X.j 7 ^ 2) ^ 400 -/ positivity)
    ((phiV_dot _ X.V X.V).trans_le (s0.2.2 _ b2 b3 16 (by simp) t3 _ (by simp))) (s1 _) (by rw [one_pow, one_mul])).1
  --> l0 : log (rho1 X.j / rho0 X.j) - log (AA X.j 7 400) / ↑400 ≤ fe 400 X.W
  have bt (k) [NeZero k] : log (ZT NN k X.W 1) ≤ 2 * NN * k * (fe k X.W + Numerics.ex X.j k) :=
    h.mix.boot NN k hN (by unfold ee; /-> k : ℕ  ⊢ fe 2 X.W ≤ fe k X.W + (JR X.j 4 + log (AA X.j 7 400) / 400 + JR X.j 0 ^ (2 * 400) * JR X.j 1 / (2 * ↑400)) -/ linarith only [h.mix.fe_le 400 k, l0, h.ring.1])
  obtain ⟨lo, hi⟩ := h.mix.ZE NN _ e he (bt NN)
  --> lo : rexp (2 * ↑NN * ↑NN * (fe NN X.W - 2 * (shift X.j + JR X.j 5))) ≤ ZE NN (JD X.j 4) (Numerics.en X.j)
  --> hi : ZE NN (JD X.j 4) (Numerics.en X.j) ≤ rexp (2 * ↑NN * ↑NN * (fe NN X.W + ex X.j NN - 2 * (shift X.j - JR X.j 5)))
  replace bt : fe NN X.W ≤ fe 38 X.W + Numerics.ex X.j 38 :=
    le_of_mul_le_mul_left (by have a := bt 38; rw [ZT_comm] at a; grw [← (h.mix.logZ1 38 NN).2.1] at a; push_cast at a; linarith only [a]) (npos NN)
  refine ⟨d, d0, by unfold om; positivity, ?_, lo.trans' ?_, fun dm => ?_⟩
  --> ⊢ min (om X.j 7) (om X.j 8) * d ≤ ↑(X.wt 7) * f + ↑(X.wt 8) * g - (om X.j 7 + om X.j 8)
  · rw [← sub_nonneg] at f1 g1; rw [hd, mul_add]; nth_grw 1 [min_le_left, min_le_right]; norm_num [om, Cx.wt]; field_simp; /-> f1 : 0 ≤ f * SM X.j 5 / SM X.j 6 ^ 2 - 1;  g1 : 0 ≤ g * SM X.j 4 / SM X.j 6 ^ 2 - 1  ⊢ ↑(WM X.j 7) * 2 ^ WE X.j 7 * (SM X.j 5 * f - SM X.j 6 ^ 2) * SM X.j 4 + SM X.j 5 * ↑(WM X.j 8) * 2 ^ WE X.j 8 * (SM X.j 4 * g - SM X.j 6 ^ 2) ≤ SM X.j 5 * SM X.j 4 * (↑(WM X.j 7) * 2 ^ WE X.j 7 * f + ↑(WM X.j 8) * 2 ^ WE X.j 8 * g) - SM X.j 6 ^ 2 * (↑(WM X.j 7) * 2 ^ WE X.j 7 * SM X.j 4 + SM X.j 5 * ↑(WM X.j 8) * 2 ^ WE X.j 8) -/ linarith only []
  --> ⊢ zl X.j ≤ rexp (2 * ↑NN * ↑NN * (fe NN X.W - 2 * (shift X.j + JR X.j 5)))
  · unfold zl NV ee; gcongr exp (_ * (?_ - _))
    --> ⊢ log (rho1 X.j / rho0 X.j) - log (AA X.j 7 400) / 400 - JR X.j 0 ^ (2 * 400) * JR X.j 1 / (2 * ↑400) ≤ fe NN X.W
    linarith only [h.mix.fe_le 400 NN, l0]
  --> dm : d ≤ 1e-10  ⊢ 0 ≤ zs X.j ∧ ZJ X.j ≤ zh X.j + zs X.j * d
  have up {l n} (g : G l n) (m k) [NeZero m] [NeZero k] {x} (hk : n ≤ k) (hx : fe m X.W ≤ log (rho1 X.j / rho0 X.j) + x) (hd : 0 < Numerics.den X.j k x) :
      0 ≤ be X.j l k x ∧ ∀ y ≥ d, fe k X.W ≤ log (rho1 X.j / rho0 X.j) + (al X.j l k x + be X.j l k x * y) := by
    have := sub_pos.2 g.2.2.2.1
    --> this : 0 < 1 - JR X.j (l + 1)
    have a : 0 ≤ al X.j l k x := by unfold al; /-> ⊢ 0 ≤ max 0 ((rho0 X.j * rho2 X.j / rho1 X.j ^ 2) ^ k * (1 + (JR X.j (l + 1) ^ 2) ^ k) - 1 + JR X.j 0 * rexp (↑k * (x + ee X.j k)) ^ 2 * |AA X.j l k - 1|) / Numerics.den X.j k x / ↑k -/ positivity
    have b : 0 ≤ be X.j l k x := by unfold be Numerics.slope; /-> ⊢ 0 ≤ (rho0 X.j * rho2 X.j / rho1 X.j ^ 2) ^ k * (↑k / (1 - JR X.j (l + 1)) * rexp (↑k / (1 - JR X.j (l + 1)) * 1e-10)) / Numerics.den X.j k x / ↑k -/ positivity
    have := npos k
    --> this : 0 < ↑k
    refine ⟨b, fun y hy => ((st g k hk).2 (x + ee X.j k) ((al X.j l k x + be X.j l k x * d) * k * Numerics.den X.j k x) (by unfold ee; linarith [h.mix.fe_le k m]) hd (by positivity) ?_).trans ?_⟩
    --> y : ℝ;  hy : y ≥ d
    --> ⊢ (rho0 X.j * rho2 X.j / rho1 X.j ^ 2) ^ k * (rexp (↑k * d / (1 - JR X.j (l + 1))) + (JR X.j (l + 1) ^ 2) ^ k) - 1 + JR X.j 0 * rexp (↑k * (x + ee X.j k)) ^ 2 * |AA X.j l k - 1| ≤ (al X.j l k x + be X.j l k x * d) * ↑k * Numerics.den X.j k x
    · grw [mul_div_right_comm (k : ℝ), exp_slope (by positivity) d0 dm, al, be, ← le_max_right]; field_simp; /-> ⊢ … * (1 + Numerics.slope (↑k / (1 - JR X.j (l + 1))) * d + (JR X.j (l + 1) ^ 2) ^ k) - 1 + … ≤ (rho0 X.j * rho2 X.j / rho1 X.j ^ 2) ^ k * (1 + (JR X.j (l + 1) ^ 2) ^ k) - 1 + JR X.j 0 * rexp (↑k * (x + ee X.j k)) ^ 2 * |AA X.j l k - 1| + (rho0 X.j * rho2 X.j / rho1 X.j ^ 2) ^ k * Numerics.slope (↑k / (1 - JR X.j (l + 1))) * d -/ linarith only []
    --> y : ℝ;  hy : y ≥ d
    --> ⊢ log (rho1 X.j / rho0 X.j) + (al X.j l k x + be X.j l k x * d) * ↑k * Numerics.den X.j k x / (1 - JR X.j 0 * rexp (↑k * (x + ee X.j k))) / ↑k ≤ …
    · grw [← Numerics.den, ← hy.le]; field_simp; /-> ⊢ log (rho1 X.j / rho0 X.j) + (al X.j l k x + be X.j l k x * d) ≤ log (rho1 X.j / rho0 X.j) + (al X.j l k x + be X.j l k x * d) -/ rfl
  have y : _ ≤ _ + y2 X.j := (up G2 _ 70 (by simp) ((up G2 2 _ (by simp) h.ring.1 d1).2 _ dm) d2).2 _ dm
  --> y : fe 70 X.W ≤ log (rho1 X.j / rho0 X.j) + y2 X.j
  have := TR_nn X.V 16
  --> this : 0 ≤ TR X.V 16
  obtain ⟨b, u⟩ := up (l := 7) (n := 16) ⟨by simp, ⟨b2, b3, t3⟩, c2, c3, le_trans (by grw [h.mix.TR_le 16 X.V, h.mix.fe_le 16 70, y, t3]; rfl) k2⟩ 70 400 (by simp) y d3
  --> b : 0 ≤ be X.j 7 400 (y2 X.j)
  --> u : ∀ y ≥ d, fe 400 X.W ≤ log (rho1 X.j / rho0 X.j) + (al X.j 7 400 (y2 X.j) + be X.j 7 400 (y2 X.j) * y)
  replace b : 0 ≤ NV * be X.j 7 400 (y2 X.j) := by unfold NV; /-> ⊢ 0 ≤ 2 * ↑NN * ↑NN * be X.j 7 400 (y2 X.j) -/ positivity
  refine ⟨by unfold zs zh Numerics.slope; positivity, hi.trans ?_⟩
  --> ⊢ rexp (2 * ↑NN * ↑NN * (fe NN X.W + ex X.j NN - 2 * (shift X.j - JR X.j 5))) ≤ zh X.j + zs X.j * d
  rw [zs, mul_assoc (zh _), ← mul_one_add, zh]; grw [← exp_slope b d0 dm, ← exp_add, bt, h.mix.fe_le 38 400, u d le_rfl, NV, ee]
  exact le_of_eq (by ring_nf)

lemma ite_zero_one {p : Prop} [Decidable p] {a} : (if p then a else 0) = 1 ↔ p ∧ a = 1 := by split <;> simp [*]
open Chance in
theorem all_jobs [NeZero NN] (F : Facts) : ∃ f d : ℕ → ℝ, ∑ j ∈ range NJ, f j = coef 7 0 ∧ ∀ j < NJ, JobOK j (f j) (d j) := by
  obtain ⟨⟨h0, n0, hN⟩, h1, -, -, -, -, -, hP, -⟩ := F
  --> h0 : ∀ i < 9 * NJ, 0 < PB i ∧ PB i ≤ 32768 ∧ PW i < 100;  n0 : 0 < NJ ∧ NJ < 4000;  hN : 30 ≤ NN
  --> hP : 1 / 10 ^ 9 < law.real {d | Passes d}
  choose X hj hX using job_spec
  --> X : ℕ → Cx;  hj : ∀ (j : ℕ), (X j).j = j
  --> hX : ∀ (j : ℕ) (R : Rn), R.OK → ∀ y ≥ 0, y = job j R.p0 R.p1 R.p2 R.x0 R.x1 R.x2 → (X j).Det ∧ Pol R y ((X j).poly 7 + (X j).poly 8) ∧ ∀ ch < 7, ∃ x, Pol R x ((X j).poly ch + cpoly (9 * j + ch)) ∧ Numerics.zero x R.p0 R.p1 R.p2 = 1
  let z (d r) := randint d r 18014329790070784
  let R (d) : Rn := ⟨prime (z d 0), prime (z d 1), prime (z d 2), z d 0 % 134217472, z d 1 % 134217472, z d 2 % 134217472⟩
  have pb (d r) : 𝔹 ≤ prime (z d r) ∧ prime (z d r) < 268435456 := by have : z d r < _ := randint_lt _ _ (by simp); unfold prime; clear * - this; /-> this : z d r < 18014329790070784  ⊢ 134217728 ≤ 134217728 + z d r / 134217472 + gap (134217728 + z d r / 134217472) 255 % 256 ∧ 134217728 + z d r / 134217472 + gap (134217728 + z d r / 134217472) 255 % 256 < 268435456 -/ omega
  have T (d) (h : Passes d) := ite_zero_one.1 h.1
  have pp (d) (h : Passes d) (r) (hr : r < 3) : (prime (z d r)).Prime := Nat.prime_def_le_sqrt.2 ⟨(pb d r).1.trans' (by simp), fun m l k => by
    --> d : Draw;  h : Passes d;  r : ℕ;  hr : r < 3;  m : ℕ;  l : 2 ≤ m;  k : m ≤ (prime (z d r)).sqrt
    --> ⊢ ¬m ∣ prime (z d r)
    obtain ⟨m, rfl⟩ := Nat.exists_eq_add_of_le' l
    --> l : 2 ≤ m + 2;  k : m + 2 ≤ (prime (z d r)).sqrt  ⊢ ¬m + 2 ∣ prime (z d r)
    grw [(pb d r).2] at k; norm_num at k; have := (T d h).1.2.2.2.2 m (by omega); rw [Nat.dvd_iff_mod_eq_zero]; interval_cases r; /-> k : m + 2 ≤ 16384;  this : prime (randint d 0 18014329790070784) % (m + 2) ≠ 0 ∧ prime (randint d 1 18014329790070784) % (m + 2) ≠ 0 ∧ prime (randint d 2 18014329790070784) % (m + 2) ≠ 0;  hr : 0 < 3  ⊢ ¬prime (z d 0) % (m + 2) = 0 -/ exacts [this.1, this.2.1, this.2.2]⟩
  have ok (d) (h : Passes d) : (R d).OK := fun v => by
    --> d : Draw;  h : Passes d;  v : ℕ  ⊢ 134217728 < (R d).p v ∧ (R d).p v < 268435456
    have (r) (hr) := (pb d r).imp_left (·.lt_of_ne fun e => absurd (e ▸ pp d h r hr) (by norm_num))
    --> this : ∀ r < 3, 134217728 < prime (z d r) ∧ prime (z d r) < 268435456
    unfold Rn.p; /-> ⊢ (134217728 < if v < 2 then (R d).p0 else if v < 4 then (R d).p1 else (R d).p2) ∧ (if v < 2 then (R d).p0 else if v < 4 then (R d).p1 else (R d).p2) < 268435456 -/ split_ifs <;> exact this _ (by simp)
  replace hX (d) (h : Passes d) (j) (k : j < NJ) := hX j _ (ok d h) _ ((T d h).1.1 j k) rfl
  obtain ⟨d, hd⟩ := MeasureTheory.nonempty_of_measureReal_ne_zero (hP.trans' (by positivity)).ne'
  --> d : Draw;  hd : d ∈ {d | Passes d}
  have det (j k) := (hX d hd j k).1
  --> det : ∀ j < NJ, (X j).Det
  have key {D c i} (hi : i < 9 * NJ) (hm : Mid D c) (hc : |c| ≤ 9999 * (2 ^ 200) ^ 28) (h : ∀ d, Passes d → ∃ x, Pol (R d) x (D + cpoly i) ∧ zero x (R d).p0 (R d).p1 (R d).p2 = 1) : c = coef i 0 := by
    obtain ⟨a, b⟩ := hm.add (cpoly_mid (h0 i hi).1 (h0 i hi).2.1)
    --> a : (D + cpoly i).natDegree ≤ 65536;  b : (D + cpoly i).coeff 32768 = c + -1 * cz i 0
    rw [cz_cast, Int.cast_inj, ← sub_eq_zero, ← coeff_zero hP a ?_ fun d hd => ?_, b]; /-> ⊢ c - cz i 0 = c + -1 * cz i 0 -/ ring
    --> ⊢ ((D + cpoly i).coeff 32768).natAbs ≤ 134217728 ^ 255
    · zify; grw [b, abs_add_le, hc, abs_mul, cz_bd (h0 i hi).2.2]; /-> ⊢ 9999 * (2 ^ 200) ^ 28 + |(-1)| * (100 * (2 ^ 32 * 4294967296 ^ 100)) ≤ 134217728 ^ 255 -/ norm_num
    --> hd✝ : d✝ ∈ {d | Passes d};  hd : Passes d
    --> ⊢ ∀ r < 3, Bad (D + cpoly i) (randint d r 18014329790070784)
    obtain ⟨_, ⟨m, rfl, m0, m1, m2⟩, e⟩ := h d hd
    --> m : ℕ;  e : Numerics.zero (↑m) (R d).p0 (R d).p1 (R d).p2 = 1
    --> m0 : ↑m = ((R d).ev 0) (D + cpoly i) * (↑(R d).p1 * ↑(R d).p2)
    --> m1 : ↑m = ((R d).ev 2) (D + cpoly i) * (↑(R d).p0 * ↑(R d).p2)
    --> m2 : ↑m = ((R d).ev 4) (D + cpoly i) * (↑(R d).p0 * ↑(R d).p1)
    obtain ⟨k, rfl⟩ : ∃ k, m = (R d).p0 * (R d).p1 * (R d).p2 * k := by rify; /-> ⊢ ∃ k, ↑m = ↑(R d).p0 * ↑(R d).p1 * ↑(R d).p2 * ↑k -/ exact ⟨_, ite_one.1 e⟩
    have g {p a b m : ℕ} {x : ZMod p} (h : m = x * (a * b)) (e : m = p * (a * b * k)) (hp : p.Prime) (ha : a.Prime) (hb : b.Prime) (n : p ≠ a ∧ p ≠ b) : p.Prime ∧ x = 0 := by
      have := Fact.mk hp; /-> this : Fact (Nat.Prime p) -/ simpa [e, hp, ZMod.natCast_eq_zero_iff, Nat.prime_dvd_prime_iff_eq, ha, hb, n] using h
    obtain ⟨-, a, b, c, -⟩ := (T d hd).1
    --> hm : Mid D c✝;  hc : |c✝| ≤ 9999 * (2 ^ 200) ^ 28;  b✝ : (D + cpoly i).coeff 32768 = c✝ + -1 * cz i 0
    --> a : prime (randint d 0 18014329790070784) ≠ prime (randint d 1 18014329790070784)
    --> b : prime (randint d 0 18014329790070784) ≠ prime (randint d 2 18014329790070784)
    --> c : prime (randint d 1 18014329790070784) ≠ prime (randint d 2 18014329790070784)
    intro r hr; interval_cases r <;> [apply g m0; apply g m1; apply g m2] <;> first | exact pp d hd _ (by simp) | (simp [Rn.p]; ring1) | skip
    --> r : ℕ;  hr : 0 < 3  ⊢ (R d).p 0 ≠ (R d).p1 ∧ (R d).p 0 ≠ (R d).p2
    exacts [⟨a, b⟩, ⟨a.symm, c⟩, ⟨b.symm, c.symm⟩]
  choose! δ hδ using fun j k => (det j k).bounds (hN.trans' (by simp)) (fun ch hc => by
    --> j : ℕ;  k : j < NJ;  ch : ℕ;  hc : ch < 7  ⊢ ↑((X j).sqs ch) = SM (X j).j ch
    have p := (det j k).par ch (by omega)
    --> p : (X j).Par ch
    simpa [Cx.wt, hc, SM, hj] using key (by omega) p.mid (((det j k).ok.sqs_bd (by omega) p).trans (by norm_num)) fun d hd => (hX d hd j k).2.2 ch hc) (by rw [hj]; /-> j : ℕ;  k : j < NJ  ⊢ (long) -/ exact h1 j k)
  --> δ : ℕ → ℝ
  --> hδ : ∀ j < NJ, JobOK (X j).j (↑((X j).wt 7) * ↑((X j).sqs 7) + ↑((X j).wt 8) * ↑((X j).sqs 8)) (δ j)
  refine ⟨_, δ, ?_, fun j k => by simpa only [hj] using hδ j k⟩
  --> ⊢ ∑ j ∈ range NJ, (↑((X j).wt 7) * ↑((X j).sqs 7) + ↑((X j).wt 8) * ↑((X j).sqs 8)) = coef 7 0
  replace det (j k) := det j (mem_range.1 k)
  --> det : ∀ j ∈ range NJ, (X j).Det
  have p (j k ch) (hc : ch < 9 := by decide) := (det j k).par ch hc
  --> p : ∀ j ∈ range NJ, ∀ (ch : ℕ), autoParam (ch < 9) all_jobs._auto_1_11 → (X j).Par ch
  norm_cast; refine key (by omega) (.sum fun j k => (p j k 7).mid.add (p j k 8).mid) ?_ fun d hd => ⟨_, .add (.sum fun j k => (hX d hd j (mem_range.1 k)).2.1) (cpoly_pol (ok d hd) _), (T d hd).2⟩
  --> ⊢ |∑ x ∈ range NJ, (↑((X x).wt 7) * (X x).sqs 7 + ↑((X x).wt 8) * (X x).sqs 8)| ≤ 9999 * (2 ^ 200) ^ 28
  grw [abs_sum_le_sum_abs, sum_le_card_nsmul _ _ _ fun j k => (abs_add_le _ _).trans (add_le_add ((det j k).ok.sqs_bd (by simp) (p j k 7)) ((det j k).ok.sqs_bd (by simp) (p j k 8))), card_range, n0.2]; /-> ⊢ 4000 • ((2 ^ 200) ^ 28 + (2 ^ 200) ^ 28) ≤ 9999 * (2 ^ 200) ^ 28 -/ norm_num

lemma state_flip {n h} [NeZero n] {E : ℕ → ℕ → ℝ} (k : ∀ a < 2 * h, ∀ b < 2 * h, E a b = E (2 * h - 1 - a) (2 * h - 1 - b)) (e) : state (n := n) E h e = state E h 0 := by
  ext σ; obtain o | o := e.mod_two_eq_zero_or_one
  --> σ : Cf n;  o : e % 2 = 0  ⊢ state E h e σ = state E h 0 σ
  · unfold state; congr! 3; /-> x✝¹ : Tor n → Fin h;  a✝ : x✝¹ ∈ univ;  x✝ : Tor n  ⊢ 2 * ↑(x✝¹ x✝) + ((σ x✝).toNat + e) % 2 = 2 * ↑(x✝¹ x✝) + ((σ x✝).toNat + 0) % 2 -/ omega
  --> σ : Cf n;  o : e % 2 = 1  ⊢ state E h e σ = state E h 0 σ
  refine Fintype.sum_equiv (.piCongrRight fun _ => Fin.revPerm) _ _ fun τ => prod_congr rfl fun x _ => ?_
  --> τ : Tor n → Fin h;  x : Tor n;  x✝ : x ∈ univ  ⊢ (long)
  simp only [Equiv.piCongrRight_apply, Pi.map_apply, Fin.revPerm_apply, Fin.val_rev]; congr 3 <;> rw [k _ (by omega) _ (by omega)] <;> congr 1 <;> omega
def mm [NeZero NN] (v k) := ∑ j ∈ range NJ, if JT j 3 = k then CF v j * ZJ j else 0
attribute [local irreducible] TT in
lemma mm_mom [NeZero NN] (F : Facts) (v) (hv : v < 6) : Mom NN (v % 2 = 1) (mm v) (mm v) := by
  let G (a e b f k) : ℝ := state (SE a) (SH a) e ⬝ᵥ TT NN ^ (k : ℕ) *ᵥ state (SE b) (SH b) f
  have sw (a e b f k) : G a e b f k = G b f a e k := (dot_symm ((perT NN).symm.pow k) _ _).trans (dotProduct_comm ..)
  have fl (a b f k) : G a 1 b f k = G a 0 b ((f + 1) % 2) k := by
    have s (E h e) (σ : Cf NN) : state E h ((e + 1) % 2) (act 0 true σ) = state E h e σ := by
      simp only [state, act_apply, zero_add]; congr! 4 with _ _ x; /-> x✝ : Tor NN → Fin h;  a✝ : x✝ ∈ univ;  x : Tor NN  ⊢ ((true ^^ σ x).toNat + (e + 1) % 2) % 2 = ((σ x).toNat + e) % 2 -/ cases σ x <;> simp <;> omega
    have t (v : Cf NN → ℝ) (a) : (TT NN ^ k *ᵥ v) (act 0 true a) = (TT NN ^ k *ᵥ fun b => v (act 0 true b)) a := by
      induction k generalizing v <;> simp [pow_succ, ← mulVec_mulVec, TT_act, *, -G]
    exact Fintype.sum_equiv (act 0 true) _ _ fun σ => by simp only [t, s, s _ _ 1]
  obtain ⟨f, hf, h⟩ := mom_of (n := NN) (s := v % 2 = 1) NS SE SH (fun a e => CV v a * (-1) ^ (v * e)) G G (by interval_cases v <;> norm_num) (by simp [glue_eq, G])
  --> f : Cf NN → ℝ;  hf : Sy (decide (v % 2 = 1)) f
  refine ⟨f, hf, fun k hk => ?_⟩
  --> k : ℕ;  hk : k < 3  ⊢ mm v k ≤ f ⬝ᵥ TT NN ^ k *ᵥ f ∧ f ⬝ᵥ TT NN ^ k *ᵥ f ≤ mm v k
  specialize h k hk; simp only [min_self, max_self, ← le_antisymm_iff] at h ⊢; rw [← h]
  --> h : ∑ x ∈ range NS, ∑ x_1 ∈ range 2, ∑ x_2 ∈ range NS, ∑ x_3 ∈ range 2, CV v x * (-1) ^ (v * x_1) * (CV v x_2 * (-1) ^ (v * x_3)) * G x x_1 x_2 x_3 k = f ⬝ᵥ TT NN ^ k *ᵥ f
  --> ⊢ mm v k = ∑ x ∈ range NS, ∑ x_1 ∈ range 2, ∑ x_2 ∈ range NS, ∑ x_3 ∈ range 2, CV v x * (-1) ^ (v * x_1) * (CV v x_2 * (-1) ^ (v * x_3)) * G x x_1 x_2 x_3 k
  trans ∑ a ∈ range NS, ∑ b ∈ range NS, ∑ e ∈ range 2, ∑ j ∈ range NJ, if IX a b e k = j then if JT j 3 = k then 2 * (CV v a * CV v b) * (-1) ^ (v * e) * ZJ j else 0 else 0
  --> ⊢ mm v k = ∑ a ∈ range NS, ∑ b ∈ range NS, ∑ e ∈ range 2, ∑ j ∈ range NJ, if IX a b e k = j then if JT j 3 = k then 2 * (CV v a * CV v b) * (-1) ^ (v * e) * ZJ j else 0 else 0
  · rw [rot4]; refine sum_congr rfl fun j _ => ?_; /-> j : ℕ;  x✝ : j ∈ range NJ  ⊢ (if JT j 3 = k then CF v j * ZJ j else 0) = ∑ i ∈ range NS, ∑ j_1 ∈ range NS, ∑ k_1 ∈ range 2, if IX i j_1 k_1 k = j then if JT j 3 = k then 2 * (CV v i * CV v j_1) * (-1) ^ (v * k_1) * ZJ j else 0 else 0 -/ split <;> rename_i e <;> simp [CF, e, hk, sum_mul, mul_assoc]
  --> ⊢ (∑ a ∈ range NS, ∑ b ∈ range NS, ∑ e ∈ range 2, ∑ j ∈ range NJ, if IX a b e k = j then if JT j 3 = k then 2 * (CV v a * CV v b) * (-1) ^ (v * e) * ZJ j else 0 else 0) = …
  trans ∑ a ∈ range NS, ∑ b ∈ range NS, ∑ e ∈ range 2, 2 * (CV v a * CV v b) * (-1) ^ (v * e) * G a 0 b e k
  --> ⊢ … = ∑ a ∈ range NS, ∑ b ∈ range NS, ∑ e ∈ range 2, 2 * (CV v a * CV v b) * (-1) ^ (v * e) * G a 0 b e k
  · congr! 3 with a ha b hb e he
    --> a : ℕ;  ha : a ∈ range NS;  b : ℕ;  hb : b ∈ range NS;  e : ℕ;  he : e ∈ range 2
    --> ⊢ (∑ j ∈ range NJ, …) = …
    obtain z | z := F.2.2.1.1 v hv a (mem_range.1 ha) b (mem_range.1 hb) e (mem_range.1 he) k hk; /-> z : CV v a * CV v b = 0 -/ simp [z]
    --> z : isjob (IX a b e k) (min a b) (max a b) (e * (ODD (max a b) % 2)) k = 1
    obtain ⟨z0, z1, z2, z3, z4, z5⟩ := ite_one.1 z
    --> z0 : IX a b e k < NJ;  z1 : JT (IX a b e k) 0 = min a b;  z2 : JT (IX a b e k) 1 = max a b
    --> z3 : JT (IX a b e k) 2 = e * (ODD (max a b) % 2);  z4 : JT (IX a b e k) 3 = k
    --> z5 : JD (IX a b e k) 4 = SH (min a b) * SH (max a b) * 2 ^ (k + 1)
    rw [sum_ite_eq_of_mem _ _ _ (mem_range.2 z0), if_pos z4]; congr 1
    --> ⊢ ZJ (IX a b e k) = G a 0 b e k
    trans G (min a b) 0 (max a b) e k
    --> ⊢ ZJ (IX a b e k) = G (min a b) 0 (max a b) e k
    · unfold ZJ en; simp only [z1, z2, z3, z4, z5, hk, if_true]; refine (glue_eq ..).trans ?_
      --> ⊢ state (SE (min a b)) (SH (min a b)) 0 ⬝ᵥ TT NN ^ k *ᵥ state (SE (max a b)) (SH (max a b)) (e * (ODD (max a b) % 2)) = G (min a b) 0 (max a b) e k
      obtain h | h := F.2.2.1.2 _ (max_lt (mem_range.1 ha) (mem_range.1 hb)); rw [h, mul_one]; /-> h : ∀ a_1 < 2 * SH (max a b), ∀ b_1 < 2 * SH (max a b), SE (max a b) a_1 b_1 = SE (max a b) (2 * SH (max a b) - 1 - a_1) (2 * SH (max a b) - 1 - b_1) -/ simp only [G, state_flip h (e * _), state_flip h e]
    --> ⊢ G (min a b) 0 (max a b) e k = G a 0 b e k
    obtain l | l := le_total a b <;> simp [l]; rw [sw]; fin_cases he; rfl; /-> l : b ≤ a;  z : isjob (IX a b 1 k) (min a b) (max a b) (1 * (ODD (max a b) % 2)) k = 1;  z0 : IX a b 1 k < NJ;  z1 : JT (IX a b 1 k) 0 = min a b;  z2 : JT (IX a b 1 k) 1 = max a b;  z3 : JT (IX a b 1 k) 2 = 1 * (ODD (max a b) % 2);  z4 : JT (IX a b 1 k) 3 = k;  z5 : JD (IX a b 1 k) 4 = SH (min a b) * SH (max a b) * 2 ^ (k + 1)  ⊢ G a 1 b 0 k = G a 0 b 1 k -/ apply fl
  --> ⊢ ∑ a ∈ range NS, ∑ b ∈ range NS, ∑ e ∈ range 2, … * G a 0 b e k = …
  congr! 1; rw [sum_comm (s := range 2)]; congr! 1; simp [sum_range_succ, fl]; /-> a✝¹ : x✝¹ ∈ range NS;  a✝ : x✝ ∈ range NS  ⊢ 2 * (CV v x✝¹ * CV v x✝) * G x✝¹ 0 x✝ 0 k + 2 * (CV v x✝¹ * CV v x✝) * (-1) ^ v * G x✝¹ 0 x✝ 1 k = CV v x✝¹ * CV v x✝ * G x✝¹ 0 x✝ 0 k + CV v x✝¹ * (CV v x✝ * (-1) ^ v) * G x✝¹ 0 x✝ 1 k + (CV v x✝¹ * (-1) ^ v * CV v x✝ * G x✝¹ 0 x✝ 1 k + CV v x✝¹ * (-1) ^ v * (CV v x✝ * (-1) ^ v) * G x✝¹ 0 x✝ 0 k) -/ interval_cases v <;> ring

lemma ub_ok [NeZero NN] (F : Facts) : L0 NN ≤ gA ∧ ∀ {v a0 a1 a2 b0 b1 b2}, Numerics.UB v a0 a1 a2 b0 b1 b2 < 0 →
    a0 * mm v 0 + a1 * mm v 1 + a2 * mm v 2 + b0 * mm (v + 1) 0 + b1 * mm (v + 1) 1 + b2 * mm (v + 1) 2 < 0 := by
  obtain ⟨f, d, e, h⟩ := all_jobs F
  --> f d : ℕ → ℝ;  e : ∑ j ∈ range NJ, f j = coef 7 0;  h : ∀ j < NJ, JobOK j (f j) (d j)
  have R : ∑ j ∈ range NJ, min (om j 7) (om j 8) * d j ≤ RR := by rw [RR, ← e, ← sum_sub_distrib]; /-> ⊢ ∑ j ∈ range NJ, min (om j 7) (om j 8) * d j ≤ ∑ x ∈ range NJ, (f x - (om x 7 + om x 8)) -/ exact sum_le_sum fun j k => (h j (mem_range.1 k)).2.2.1
  have s (j) (k : j < NJ) (r : RR < 1e-10 * min (om j 7) (om j 8)) : d j ≤ 1e-10 := by
    nlinarith [(h j k).2.1, single_le_sum (fun j k => mul_nonneg (h j (mem_range.1 k)).2.1 (h j (mem_range.1 k)).1) (mem_range.2 k)]
  constructor
  --> ⊢ L0 NN ≤ gA
  · obtain ⟨⟨-, n, -⟩, -, -, ⟨a, b, c, e⟩, -⟩ := F
    --> n : 0 < NJ ∧ NJ < 4000;  a : JT jc 3 = 3;  b : JD jc 4 = 16;  c : RR < 1e-10 * min (om jc 7) (om jc 8)
    --> e : zh jc + zs jc * 1e-10 ≤ gA ^ 4
    have k : jc < NJ := Nat.pred_lt n.1.ne'
    obtain ⟨x, y⟩ := (h _ k).2.2.2.2 (s _ k c)
    --> x : 0 ≤ zs jc;  y : ZJ jc ≤ zh jc + zs jc * d jc
    grw [s _ k c, e] at y; unfold ZJ en at y; rw [a, b] at y
    --> y : (ZE NN 16 fun a b => if 3 < 3 then Numerics.glue (JT jc 0) (JT jc 1) (JT jc 2) 3 a b else Numerics.ET 3 0 a b + Numerics.EM 3 a b) ≤ gA ^ 4
    exact le_of_pow_le_pow_left₀ (by simp) (exp_nonneg _) (L0_crude.trans y)
  --> ⊢ ∀ {v : ℕ} {a0 a1 a2 b0 b1 b2 : ℝ}, Numerics.UB v a0 a1 a2 b0 b1 b2 < 0 → a0 * mm v 0 + a1 * mm v 1 + a2 * mm v 2 + b0 * mm (v + 1) 0 + b1 * mm (v + 1) 1 + b2 * mm (v + 1) 2 < 0
  intro v a0 a1 a2 b0 b1 b2; delta Numerics.UB; lets; split; swap; /-> v : ℕ;  a0 a1 a2 b0 b1 b2 : ℝ;  ga : ℕ → ℝ;  la : ℝ;  h✝ : ¬∀ j < NJ, ga j ≤ 0 ∨ RR < 1e-10 * min (om j 7) (om j 8) ∧ ga j * zs j ≤ la * min (om j 7) (om j 8)  ⊢ 1 < 0 → a0 * mm v 0 + a1 * mm v 1 + a2 * mm v 2 + b0 * mm (v + 1) 0 + b1 * mm (v + 1) 1 + b2 * mm (v + 1) 2 < 0 -/ norm_num
  --> v : ℕ;  a0 a1 a2 b0 b1 b2 : ℝ;  ga : ℕ → ℝ;  la : ℝ
  --> h✝ : ∀ j < NJ, ga j ≤ 0 ∨ RR < 1e-10 * min (om j 7) (om j 8) ∧ ga j * zs j ≤ la * min (om j 7) (om j 8)
  --> ⊢ ∑ j ∈ range NJ, max (ga j * zl j) (ga j * zh j) + la * RR < 0 → …
  refine lt_of_le_of_lt (Eq.trans_le (b := ∑ j ∈ range NJ, ga j * ZJ j) ?_ ?_)
  --> ⊢ … = ∑ j ∈ range NJ, ga j * ZJ j
  · simp only [mm, mul_sum, ← sum_add_distrib]; congr! 1 with j
    --> j : ℕ;  a✝ : j ∈ range NJ
    --> ⊢ ((((((a0 * if JT j 3 = 0 then CF v j * ZJ j else 0) + a1 * if JT j 3 = 1 then CF v j * ZJ j else 0) + a2 * if JT j 3 = 2 then CF v j * ZJ j else 0) + b0 * if JT j 3 = 0 then CF (v + 1) j * ZJ j else 0) + b1 * if JT j 3 = 1 then CF (v + 1) j * ZJ j else 0) + b2 * if JT j 3 = 2 then CF (v + 1) j * ZJ j else 0) = ga j * ZJ j
    by_cases k : JT j 3 < 3; swap; /-> k : ¬JT j 3 < 3 -/ simp [ga, CF, k]
    --> k : JT j 3 < 3
    unfold ga; /-> ⊢ … = (if JT j 3 = 0 then a0 * CF v j + b0 * CF (v + 1) j else if JT j 3 = 1 then a1 * CF v j + b1 * CF (v + 1) j else a2 * CF v j + b2 * CF (v + 1) j) * ZJ j -/ interval_cases JT j 3 <;> simp <;> ring
  --> ⊢ ∑ j ∈ range NJ, ga j * ZJ j ≤ ∑ j ∈ range NJ, max (ga j * zl j) (ga j * zh j) + la * RR
  have l : 0 ≤ la := abs_nonneg _
  rename_i c; clear_value la ga
  --> c : ∀ j < NJ, ga j ≤ 0 ∨ RR < 1e-10 * min (om j 7) (om j 8) ∧ ga j * zs j ≤ la * min (om j 7) (om j 8)
  grw [← R, mul_sum, ← sum_add_distrib]; gcongr 1 with j k; rw [mem_range] at k
  --> j : ℕ;  k : j < NJ
  --> ⊢ ga j * ZJ j ≤ max (ga j * zl j) (ga j * zh j) + la * (min (om j 7) (om j 8) * d j)
  obtain ⟨d0, o, -, lo, hi⟩ := h j k
  --> d0 : 0 ≤ d j;  o : 0 ≤ min (om j 7) (om j 8);  lo : zl j ≤ ZJ j
  --> hi : d j ≤ 1e-10 → 0 ≤ zs j ∧ ZJ j ≤ zh j + zs j * d j
  obtain g | g := le_or_gt (ga j) 0
  --> g : ga j ≤ 0
  · grw [← le_max_left, ← d0]; /-> ⊢ ga j * ZJ j ≤ ga j * zl j + la * (min (om j 7) (om j 8) * 0) -/ nlinarith
  --> g : 0 < ga j
  obtain ⟨a, b⟩ := (c j k).resolve_left g.not_ge
  --> a : RR < 1e-10 * min (om j 7) (om j 8);  b : ga j * zs j ≤ la * min (om j 7) (om j 8)
  grw [← le_max_right, (hi (s j k a)).2, ← mul_assoc, ← b]; /-> ⊢ ga j * (zh j + zs j * d j) ≤ ga j * zh j + ga j * zs j * d j -/ linarith

lemma even_temple {n m} [NeZero n] (h : Mom n false m m) (hn : 11 ≤ n) : m 2 ≤ L0 n * m 1 ∧ 0 ≤ m 0 ∧ 1.1442 * L0 n * m 1 ≤ m 2 + 0.1442 * L0 n ^ 2 * m 0 := by
  have p := (perT n).lpos
  --> p : 0 < L0 n
  have t := h.upper (l := 1) (b := 0.1442 * L0 n) (fun y e => (even_top hn e).imp_right fun h => by gcongr) (by positivity) (by linarith)
  --> t : 0 ≤ m 0 ∧ (1 * L0 n + 0.1442 * L0 n) * m 1 ≤ m 2 + 1 * L0 n * (0.1442 * L0 n) * m 0
  refine ⟨le_of_forall_gt fun x k => ?_, t.1, by linarith⟩
  --> x : ℝ;  k : L0 n * m 1 < x  ⊢ m 2 < x
  by_contra! c
  --> c : x ≤ m 2  ⊢ False
  obtain ⟨x, a, b⟩ := (ContinuousAt.eventually_lt (f := (· * m 1)) (g := fun _ => m 2) (by fun_prop) (by fun_prop) (k.trans_le c)).exists_gt
  --> k : L0 n * m 1 < x✝;  c : x✝ ≤ m 2;  a : L0 n < x;  b : x * m 1 < m 2
  obtain ⟨y, e, k⟩ := h.lower (by linarith) b
  --> y : ℝ;  e : HasEig n false y;  k : x ≤ y * L0 n
  obtain h | h := even_top hn e <;> nlinarith
lemma quad_neg {a b c x y z : ℝ} (h0 : 0 ≤ a) (hx : a * x ^ 2 + b * x + c < 0) (hy : a * y ^ 2 + b * y + c < 0) (t : 0 ≤ a * z ^ 2 + b * z + c) : z ≤ x → z ≤ y :=
  TempleOK.le (μ := 1) (m0 := a) (m1 := -b / 2) (m2 := c) (by unfold TempleOK; linarith) (by unfold TempleOK; linarith) (by linarith) (by linarith)

theorem eig_NN [NeZero NN] (F : Facts) : ∃ l, HasEig NN true l ∧ gl ≤ l ∧ l ≤ gu := by
  obtain ⟨hA, U⟩ := ub_ok F
  --> hA : L0 NN ≤ gA
  --> U : ∀ {v : ℕ} {a0 a1 a2 b0 b1 b2 : ℝ}, Numerics.UB v a0 a1 a2 b0 b1 b2 < 0 → a0 * mm v 0 + a1 * mm v 1 + a2 * mm v 2 + b0 * mm (v + 1) 0 + b1 * mm (v + 1) 1 + b2 * mm (v + 1) 2 < 0
  have M (v) (hv : v < 6 := by decide) := mm_mom F v hv
  --> M : ∀ (v : ℕ), autoParam (v < 6) eig_NN._auto_1_1 → Mom NN (decide (v % 2 = 1)) (mm v) (mm v)
  obtain ⟨⟨-, -, hn⟩, -, -, -, ⟨t0, l0, q1, q2, q3, q4, q5⟩, ⟨s0, u0, -, f1, f2, f3, f4, f5⟩, -⟩ := F
  --> hn : 30 ≤ NN;  t0 : 0 ≤ gt;  l0 : 0.31101 ≤ gl;  q1 : QQ 0 gu0 0 1 < 0;  q2 : QQ 0 gu0 gt 1 < 0
  --> q3 : QQ 0 gA gt 1 < 0;  q4 : QQ 4 guc 1 0 < 0;  q5 : QQ 4 gA 1 0 < 0;  s0 : 0 ≤ gs;  u0 : 0 ≤ gu
  --> f1 : Numerics.UB 4 0 (0.3 * guc) (-1) 0 0 0 < 0;  f2 : Numerics.UB 2 0 0 0 (764e-4 * guc) (-1) 0 < 0
  --> f3 : FG gl0 0 < 0;  f4 : FG gl0 gs < 0;  f5 : FG (0.3 * guc) gs < 0
  replace hn : 11 ≤ NN := by omega
  apply U at q1; apply U at q2; apply U at q3; apply U at q4; apply U at q5; apply U at f1; apply U at f2; apply U at f3; apply U at f4; apply U at f5
  --> q1 : 0 * 0.1442 * gu0 ^ 2 * mm 0 0 + -0 * 1.1442 * gu0 * mm 0 1 + 0 * mm 0 2 + 0 * mm (0 + 1) 0 + 1 * gl * gu0 * mm (0 + 1) 1 + -1 * mm (0 + 1) 2 < 0
  --> q2 : gt * 0.1442 * gu0 ^ 2 * mm 0 0 + -gt * 1.1442 * gu0 * mm 0 1 + gt * mm 0 2 + 0 * mm (0 + 1) 0 + 1 * gl * gu0 * mm (0 + 1) 1 + -1 * mm (0 + 1) 2 < 0
  --> q3 : gt * 0.1442 * gA ^ 2 * mm 0 0 + -gt * 1.1442 * gA * mm 0 1 + gt * mm 0 2 + 0 * mm (0 + 1) 0 + 1 * gl * gA * mm (0 + 1) 1 + -1 * mm (0 + 1) 2 < 0
  --> q4 : 1 * 0.1442 * guc ^ 2 * mm 4 0 + -1 * 1.1442 * guc * mm 4 1 + 1 * mm 4 2 + 0 * mm (4 + 1) 0 + 0 * gl * guc * mm (4 + 1) 1 + -0 * mm (4 + 1) 2 < 0
  --> q5 : 1 * 0.1442 * gA ^ 2 * mm 4 0 + -1 * 1.1442 * gA * mm 4 1 + 1 * mm 4 2 + 0 * mm (4 + 1) 0 + 0 * gl * gA * mm (4 + 1) 1 + -0 * mm (4 + 1) 2 < 0
  --> f1 : 0 * mm 4 0 + 0.3 * guc * mm 4 1 + -1 * mm 4 2 + 0 * mm (4 + 1) 0 + 0 * mm (4 + 1) 1 + 0 * mm (4 + 1) 2 < 0
  --> f2 : 0 * mm 2 0 + 0 * mm 2 1 + 0 * mm 2 2 + 764e-4 * guc * mm (2 + 1) 0 + -1 * mm (2 + 1) 1 + 0 * mm (2 + 1) 2 < 0
  --> f3 : 0 * mm 2 0 + 0 * gl0 * mm 2 1 + -0 * mm 2 2 + gu * gl0 * (764e-4 * guc) * mm (2 + 1) 0 + -(gu * gl0 + 764e-4 * guc) * mm (2 + 1) 1 + 1 * mm (2 + 1) 2 < 0
  --> f4 : 0 * mm 2 0 + gs * gl0 * mm 2 1 + -gs * mm 2 2 + gu * gl0 * (764e-4 * guc) * mm (2 + 1) 0 + -(gu * gl0 + 764e-4 * guc) * mm (2 + 1) 1 + 1 * mm (2 + 1) 2 < 0
  --> f5 : 0 * mm 2 0 + gs * (0.3 * guc) * mm 2 1 + -gs * mm 2 2 + gu * (0.3 * guc) * (764e-4 * guc) * mm (2 + 1) 0 + -(gu * (0.3 * guc) + 764e-4 * guc) * mm (2 + 1) 1 + 1 * mm (2 + 1) 2 < 0
  simp only [Nat.reduceAdd] at *
  --> q1 : … + 0 * mm 1 0 + 1 * gl * gu0 * mm 1 1 + -1 * mm 1 2 < 0
  --> q2 : … + 0 * mm 1 0 + 1 * gl * gu0 * mm 1 1 + -1 * mm 1 2 < 0
  --> q3 : … + 0 * mm 1 0 + 1 * gl * gA * mm 1 1 + -1 * mm 1 2 < 0
  --> q4 : … + 0 * mm 5 0 + 0 * gl * guc * mm 5 1 + -0 * mm 5 2 < 0
  --> q5 : … + 0 * mm 5 0 + 0 * gl * gA * mm 5 1 + -0 * mm 5 2 < 0
  --> f1 : 0 * mm 4 0 + 0.3 * guc * mm 4 1 + -1 * mm 4 2 + 0 * mm 5 0 + 0 * mm 5 1 + 0 * mm 5 2 < 0
  --> f2 : 0 * mm 2 0 + 0 * mm 2 1 + 0 * mm 2 2 + 764e-4 * guc * mm 3 0 + -1 * mm 3 1 + 0 * mm 3 2 < 0
  --> f3 : … + gu * gl0 * (764e-4 * guc) * mm 3 0 + -(gu * gl0 + 764e-4 * guc) * mm 3 1 + 1 * mm 3 2 < 0
  --> f4 : … + gu * gl0 * (764e-4 * guc) * mm 3 0 + -(gu * gl0 + 764e-4 * guc) * mm 3 1 + 1 * mm 3 2 < 0
  --> f5 : … + gu * (0.3 * guc) * (764e-4 * guc) * mm 3 0 + -(gu * (0.3 * guc) + 764e-4 * guc) * mm 3 1 + 1 * mm 3 2 < 0
  have p := (perT NN).lpos
  --> p : 0 < L0 NN
  obtain ⟨-, a0, a⟩ := even_temple (M 0) hn
  --> a0 : 0 ≤ mm 0 0;  a : 1.1442 * L0 NN * mm 0 1 ≤ mm 0 2 + 0.1442 * L0 NN ^ 2 * mm 0 0
  obtain ⟨c1, c0, c⟩ := even_temple (M 4) hn
  --> c1 : mm 4 2 ≤ L0 NN * mm 4 1;  c0 : 0 ≤ mm 4 0
  --> c : 1.1442 * L0 NN * mm 4 1 ≤ mm 4 2 + 0.1442 * L0 NN ^ 2 * mm 4 0
  have b := (even_temple (M 2) hn).1
  --> b : mm 2 2 ≤ L0 NN * mm 2 1
  have uc : L0 NN ≤ guc := quad_neg (a := 0.1442 * mm 4 0) (b := -1.1442 * mm 4 1) (c := mm 4 2) (by positivity) (by linarith only [q5]) (by linarith only [q4]) (by linarith only [c]) hA
  have nn {s m} (h : Mom NN s m m) : 0 ≤ m 1 := by
    obtain ⟨f, -, h⟩ := h; grw [← (h 1 (by simp)).2]; /-> f : Cf NN → ℝ;  h : ∀ k < 3, m k ≤ f ⬝ᵥ TT NN ^ k *ᵥ f ∧ f ⬝ᵥ TT NN ^ k *ᵥ f ≤ m k  ⊢ 0 ≤ f ⬝ᵥ TT NN ^ 1 *ᵥ f -/ simpa using quad (perT NN).symm f 0 1 0 fun z v hv k => by simpa using TT_psd hv fun h => by simp [h] at k
  have lc : 0.3 * guc ≤ L0 NN := by nlinarith only [nn (M 4), f1, c1]
  obtain ⟨l, e, k⟩ := (M 1).lower (x := gl * L0 NN) (by positivity) (by
    --> ⊢ gl * L0 NN * mm 1 1 < mm 1 2
    by_contra! k
    --> k : mm 1 2 ≤ gl * L0 NN * mm 1 1  ⊢ False
    have : L0 NN ≤ gu0 := quad_neg (a := gt * 0.1442 * mm 0 0) (b := gl * mm 1 1 - gt * 1.1442 * mm 0 1) (c := gt * mm 0 2 - mm 1 2) (by positivity)
      (by linarith only [q3]) (by linarith only [q2]) (by linarith only [mul_le_mul_of_nonneg_left a t0, k]) hA
    have n := nn (M 1); grw [this] at k; /-> k : mm 1 2 ≤ gl * gu0 * mm 1 1;  n : 0 ≤ mm 1 1 -/ linarith only [k, q1])
  --> l : ℝ;  e : HasEig NN (decide (1 % 2 = 1)) l;  k : gl * L0 NN ≤ l * L0 NN
  rw [mul_le_mul_iff_left₀ p] at k
  --> k : gl ≤ l
  have := p.trans_le uc
  --> this : 0 < guc
  have t := ((M 3).upper (l := l) (b := 0.0764 * guc) (fun y h => (odd_top hn e (by linarith only [k, l0]) h).imp_right fun h => by gcongr) (by positivity) (by nlinarith only [k, l0, lc, p])).2
  --> t : (l * L0 NN + 764e-4 * guc) * mm 3 1 ≤ mm 3 2 + l * L0 NN * (764e-4 * guc) * mm 3 0
  refine ⟨l, e, k, le_of_not_gt fun k => ?_⟩
  --> k : gu < l  ⊢ False
  obtain ⟨w, hw, w0⟩ : ∃ w, mm 3 1 = w + 0.0764 * guc * mm 3 0 ∧ 0 ≤ w := ⟨_, (sub_add_cancel _ _).symm, by linarith only [f2]⟩
  rw [hw] at t f3 f4 f5
  --> f5 : … + -(gu * (0.3 * guc) + 764e-4 * guc) * (w + 764e-4 * guc * mm 3 0) + 1 * mm 3 2 < 0
  --> f4 : … + -(gu * gl0 + 764e-4 * guc) * (w + 764e-4 * guc * mm 3 0) + 1 * mm 3 2 < 0
  --> f3 : … + -(gu * gl0 + 764e-4 * guc) * (w + 764e-4 * guc * mm 3 0) + 1 * mm 3 2 < 0
  --> t : (l * L0 NN + 764e-4 * guc) * (w + 764e-4 * guc * mm 3 0) ≤ mm 3 2 + l * L0 NN * (764e-4 * guc) * mm 3 0
  replace k := mul_le_mul_of_nonneg_right k.le (mul_nonneg p.le w0)
  --> k : gu * (L0 NN * w) ≤ l * (L0 NN * w)
  have : -L0 NN ≤ -gl0 := quad_neg (b := gu * w - gs * mm 2 1) (c := mm 3 2 - 0.0764 * guc * (w + 0.0764 * guc * mm 3 0) - gs * mm 2 2) le_rfl
    (by linarith only [f5]) (by linarith only [f4]) (by linarith only [mul_le_mul_of_nonneg_left b s0, k, t]) (neg_le_neg lc)
  linarith only [mul_le_mul_of_nonneg_right this (mul_nonneg u0 w0), k, t, f3]

theorem both (F : Facts) : Lower LO ∧ Upper HI := by
  have hn := F.1.2.2
  --> hn : 30 ≤ NN
  have : NeZero NN := ⟨by omega⟩
  obtain ⟨l, e, a, b⟩ := eig_NN F
  --> l : ℝ;  e : HasEig NN true l;  a : gl ≤ l;  b : l ≤ gu
  obtain ⟨-, -, -, -, ⟨-, l0, -⟩, ⟨-, -, u0, -⟩, ⟨h4, h5, h6, h7, h8⟩, -⟩ := F
  --> l0 : 0.31101 ≤ gl;  u0 : gu ≤ 0.312;  h4 : 451 * (↑NN ^ 2 * 0.19 ^ NN) ≤ gd
  --> h5 : gu + gd ≤ rexp (-LO);  h6 : gu + gd ≤ 1;  h7 : rexp (-HI) ≤ gl - gd;  h8 : 0.3 ≤ rexp (-HI)
  have k := @e.far _ _ _ (l0.trans a) (b.trans u0) hn
  --> k : ∀ {p : ℝ → Prop}, (∀ (x : ℝ), |x - l| ≤ 451 * wind NN → p x) → Far NN p
  refine ⟨lower_of NN (k fun x k => ?_), upper_of NN (k fun x k => ?_) h8⟩ <;> rw [abs_le, wind] at k <;> and_intros <;> linarith

end Is
end
end
theorem main : Facts → Lower (1.167859722012582000237) :=
  fun F => (congrArg Lower (by norm_num [Numerics.LO])).mp (Is.both F).1
```

## Numerical facts for the upper bound

The proof assumes some finite numerical facts, as the proposition `Facts`, with their definitions in the namespace `Numerics`. They were checked in ball arithmetic by a generated program, which isn't shown.

Some assertions are random. `Passes d` says that those hold for a draw `d` of independent uniform numbers, whose law is `Chance.law`. Of them, `Facts` says only that they hold with probability above 10⁻⁹.

## Proof for the upper bound

What is the same as in the lower bound's proof, or nearly so, is left out.

```lean
-- Left out here: 572 repetitive declarations (sp, sp_false, sp_true, …, both).
theorem main : Facts → Upper (1.167859722012582910573) :=
  fun F => (congrArg Upper (by norm_num [Numerics.HI])).mp (Is.both F).2
```
